# Current of an exclusion process through a slow bond: bounds proved in Lean

## Problem

In the totally asymmetric exclusion process on sites 1 to 2L, each particle hops one site to the right at rate 1 if that site is empty, except that the hop from L to L+1 has rate 1/3. Particles enter at site 1, if it is empty, and leave from site 2L, both at rate 1. The number is the limit of the stationary current as L goes to infinity.

## Result

The exact value is between 0.20284918462064586 and 0.20284918471858160. The gap is 4.8e-10 of its size. This result is probabilistic: some of the numerical facts use random numbers, and the proof shows that the chance of a false bound passing is at most 10⁻⁹.

## The claim in Lean 4

```lean
import Mathlib

namespace Problem

noncomputable section

def states (L : ℕ) : Finset (Finset ℕ) := (Finset.Icc 1 (2 * L)).powerset

/-- The occupied sites after a hop from `b` to `b + 1` is tried. Bond 0 is the entrance, and bond
`2 * L` the exit. -/
def hop (L b : ℕ) (S : Finset ℕ) : Finset ℕ :=
  if (b = 0 ∨ b ∈ S) ∧ b + 1 ∉ S then (insert (b + 1) (S.erase b)).erase (2 * L + 1) else S

def rate (L b : ℕ) : ℝ := if b = L then 1 / 3 else 1

def Stationary (L : ℕ) (p : Finset ℕ → ℝ) : Prop :=
  (∀ S, 0 ≤ p S) ∧ ∑ S ∈ states L, p S = 1 ∧ ∀ f : Finset ℕ → ℝ,
    ∑ S ∈ states L, ∑ b ∈ Finset.range (2 * L + 1), p S * rate L b * (f (hop L b S) - f S) = 0

/-- The rate at which particles enter. The stationary law is unique, so this set has one element. -/
def current (L : ℕ) : ℝ :=
  sSup {j : ℝ | ∃ p, Stationary L p ∧ j = ∑ S ∈ states L, if 1 ∈ S then 0 else p S}

end

end Problem

noncomputable def value : ℝ :=
  Filter.limsup Problem.current Filter.atTop

def Lower (b : ℝ) : Prop := b ≤ value

def Upper (b : ℝ) : Prop := value ≤ b
```

## Numerical facts for the lower bound

The proof assumes some finite numerical facts, as the proposition `Facts`, with their definitions in the namespace `Numerics`. They were checked in ball arithmetic by a generated program, which isn't shown.

Some assertions are random. `Passes d` says that those hold for a draw `d` of independent uniform numbers, whose law is `Chance.law`. Of them, `Facts` says only that they hold with probability above 10⁻⁹.

## Proof for the lower bound

Comments that start with `-->` or `/->` are Lean's own output: what is new in the first goal and its hypotheses before the next tactic, apart from very long entries. In them, … is a subterm that hasn't changed since that goal or hypothesis was last shown.

```lean
section -- S.Lib

open MeasureTheory ProbabilityTheory Finset Function
open Real (exp)
open MeasureTheory.Measure (infinitePi) set_option autoImplicit false
open scoped NNReal ENNReal RealInnerProductSpace
noncomputable section
namespace SB
variable {α β γ ι κ ι' : Type} [MeasurableSpace α] [MeasurableSpace β] [MeasurableSpace γ]
  {P : Measure α} {Q : Measure β} {R : Measure γ} {f g : α → ℝ}

/-- Bounded and measurable. -/
@[fun_prop] structure Bm (f : α → ℝ) : Prop where
  m : Measurable f
  b : ∃ C, ∀ x, |f x| ≤ C

@[fun_prop] lemma Bm.meas (h : Bm f) : Measurable f := h.m
@[fun_prop] lemma Bm.const (c : ℝ) : Bm fun _ : α => c := ⟨by fun_prop, _, fun _ => le_rfl⟩
@[fun_prop] lemma Bm.comp {g : β → α} (h : Bm f) (hg : Measurable g) : Bm fun x => f (g x) :=
  ⟨h.m.comp hg, h.b.imp fun _ h _ => h _⟩
@[fun_prop] lemma Bm.add : Bm f → Bm g → Bm fun x => f x + g x
  | ⟨a, _, b⟩, ⟨c, _, d⟩ => ⟨a.add c, _, fun x => (abs_add_le _ _).trans (add_le_add (b x) (d x))⟩
@[fun_prop] lemma Bm.mul : Bm f → Bm g → Bm fun x => f x * g x
  | ⟨a, _, b⟩, ⟨c, _, d⟩ => ⟨a.mul c, _, fun x => norm_mul_le_of_le (α := ℝ) (b x) (d x)⟩
@[fun_prop] lemma Bm.neg (h : Bm f) : Bm fun x => -f x := by simpa using h.mul (.const (-1))
@[fun_prop] lemma Bm.sub (h : Bm f) (k : Bm g) : Bm fun x => f x - g x := h.add k.neg
@[fun_prop] lemma Bm.div (h : Bm f) (c : ℝ) : Bm fun x => f x / c := h.mul (.const _)
@[fun_prop] lemma Bm.pow (h : Bm f) (n : ℕ) : Bm fun x => f x ^ n := by
  induction n with
  --> ⊢ Bm fun x => f x ^ 0
  | zero => simpa using .const 1
  --> ih : Bm fun x => f x ^ n  ⊢ Bm fun x => f x ^ (n + 1)
  | succ n ih => exact ih.mul h
@[fun_prop] lemma Bm.sum {f : ι → α → ℝ} (s : Finset ι) (h : ∀ i, Bm (f i)) : Bm fun x => ∑ i ∈ s, f i x := …  -- left out, as it's much like another proof
@[fun_prop] lemma Bm.ite {p : α → Prop} [DecidablePred p] (hp : Measurable p) :
    Bm f → Bm g → Bm fun x => if p x then f x else g x
  | ⟨a, A, b⟩, ⟨c, B, d⟩ => ⟨a.ite (measurableSet_setOf.2 hp) c, max A B, by grind⟩
@[fun_prop] lemma meas_ite {p : α → Prop} [DecidablePred p] {f g : α → β} (hp : Measurable p) (a : Measurable f)
    (c : Measurable g) : Measurable fun x => if p x then f x else g x := a.ite (measurableSet_setOf.2 hp) c
@[fun_prop] lemma meas_int [SFinite Q] {f : α → β → ℝ} (h : Measurable fun p : α × β => f p.1 p.2) :
    Measurable fun x => ∫ y, f x y ∂Q := h.stronglyMeasurable.integral_prod_right'.measurable
@[fun_prop] lemma Bm.integral [IsFiniteMeasure Q] {f : α → β → ℝ} :
    (Bm fun p : α × β => f p.1 p.2) → Bm fun x => ∫ y, f x y ∂Q
  | ⟨a, _, b⟩ => ⟨meas_int a, _, fun x => norm_integral_le_of_norm_le_const (f := f x) (.of_forall fun y => b (x, y))⟩
@[fun_prop] lemma Bm.max (h : Bm f) (k : Bm g) : Bm fun x => max (f x) (g x) := by simp only [max_def]; /-> ⊢ Bm fun x => if f x ≤ g x then g x else f x -/ fun_prop
lemma abs_int_le (h : ∀ x, |f x| ≤ g x) (i : Integrable g P) : |∫ x, f x ∂P| ≤ ∫ x, g x ∂P :=
  norm_integral_le_of_norm_le (f := f) i (.of_forall h)
lemma Bm.lp [IsFiniteMeasure P] {p} : Bm f → MemLp f p P
  | ⟨a, C, b⟩ => .of_bound a.aestronglyMeasurable C (.of_forall b)
lemma Bm.int [IsFiniteMeasure P] (h : Bm f) : Integrable f P := memLp_one_iff_integrable.1 h.lp
macro "fp" : term => `(by fun_prop)
macro "bi" : term => `(Bm.int (by fun_prop))

section
variable [IsFiniteMeasure P] [IsFiniteMeasure Q]
lemma int_add (h : Bm f) (k : Bm g) : ∫ x, f x + g x ∂P = ∫ x, f x ∂P + ∫ x, g x ∂P := integral_add h.int k.int
lemma int_sub (h : Bm f) (k : Bm g) : ∫ x, f x - g x ∂P = ∫ x, f x ∂P - ∫ x, g x ∂P := integral_sub h.int k.int
lemma int_sum {f : ι → α → ℝ} (s : Finset ι) (h : ∀ i, Bm (f i)) : ∫ x, ∑ i ∈ s, f i x ∂P = ∑ i ∈ s, ∫ x, f i x ∂P :=
  integral_finset_sum _ fun i _ => (h i).int
lemma int_mono (H : ∀ x, f x ≤ g x) (h : Bm f := by fun_prop) (k : Bm g := by fun_prop) : ∫ x, f x ∂P ≤ ∫ x, g x ∂P :=
  integral_mono h.int k.int H
lemma int_swap {f : α → β → ℝ} (h : Bm fun p : α × β => f p.1 p.2 := by fun_prop) :
    ∫ x, ∫ y, f x y ∂Q ∂P = ∫ y, ∫ x, f x y ∂P ∂Q := integral_integral_swap h.int
end
lemma int_const [IsProbabilityMeasure P] (c : ℝ) : ∫ _, c ∂P = c := by simp
open Lean.Parser.Tactic in
macro "lin" "[" a:simpLemma,* "]" l:(location)? : tactic => `(tactic| simp (disch := fun_prop) only
  [int_add, int_sub, int_sum, integral_const_mul, integral_mul_const, integral_div, integral_neg, int_const, $a,*] $[$l]?)

abbrev MP := @MeasurePreserving α β _ _
lemma mp_int {T : α → β} (h : MP T P Q) {f : β → ℝ} (hf : AEStronglyMeasurable f Q := by fun_prop) :
    ∫ y, f y ∂Q = ∫ x, f (T x) ∂P := by
  obtain ⟨m, rfl⟩ := h; /-> m : Measurable T;  hf : AEStronglyMeasurable f (Measure.map T P)  ⊢ ∫ (y : β), f y ∂Measure.map T P = ∫ (x : α), f (T x) ∂P -/ exact integral_map m.aemeasurable hf
lemma mp_int2 [SFinite P] [SFinite Q] {T : α × β → γ} (h : MP T (P.prod Q) R) {f : γ → ℝ} (hf : Integrable f R) :
    ∫ z, f z ∂(R) = ∫ x, ∫ y, f (T (x, y)) ∂Q ∂P :=
  (mp_int h hf.1).trans (integral_prod _ (h.integrable_comp_of_integrable hf))
lemma mp_of_comp {U : α → β} {T : β → γ} {S} (h : MP U P Q) (k : MP S P R) (e : ∀ x, T (U x) = S x)
    (m : Measurable T := by fun_prop) : MP T Q R :=
  ⟨m, by rw [← h.2, Measure.map_map m h.1, ← k.2, ← funext e]; /-> ⊢ Measure.map (T ∘ U) P = Measure.map (fun x => T (U x)) P -/ rfl⟩

def cons (a : α) (x : ℕ → α) : ℕ → α | 0 => a | n + 1 => x n
def tl {α : Type} (x : ℕ → α) (n : ℕ) : α := x (n + 1)
@[fun_prop] lemma meas_cons : Measurable fun p : α × (ℕ → α) => cons p.1 p.2 :=
  measurable_pi_iff.2 fun n => by cases n <;> simp only [cons] <;> fun_prop
@[fun_prop] lemma meas_tl : Measurable (tl (α := α)) := by unfold tl; /-> ⊢ Measurable fun x n => x (n + 1) -/ fun_prop
@[simp] lemma tl_cons (a : α) (x) : tl (cons a x) = x := rfl
@[simp] lemma cons_zero (a : α) (x) : cons a x 0 = a := rfl
abbrev iid (P : Measure α) : Measure (ℕ → α) := infinitePi fun _ => P

section
variable (μ : ι → Measure α) (ν : ι' → Measure α) {ρ : κ → Measure α}
  [∀ i, IsProbabilityMeasure (μ i)] [∀ i, IsProbabilityMeasure (ν i)]
lemma mp_comp (e : κ → ι) (he : Injective e) (h : ∀ k, μ (e k) = ρ k) :
    MP (fun ω k => ω (e k)) (infinitePi μ) (infinitePi ρ) :=
  ⟨fp, by simp only [Measure.map_infinitePi_infinitePi_of_inj (P := μ) he, h]⟩
instance prob_elim (i) : IsProbabilityMeasure (Sum.elim μ ν i) := by cases i <;> dsimp <;> infer_instance
lemma mp_elim : MP (fun p => Sum.elim p.1 p.2) ((infinitePi μ).prod (infinitePi ν)) (infinitePi (Sum.elim μ ν)) := by
  have m : Measurable fun p : (ι → α) × (ι' → α) => Sum.elim p.1 p.2 :=
    measurable_pi_iff.2 fun n => by cases n <;> dsimp <;> fun_prop
  refine ⟨m, Measure.eq_infinitePi _ fun s t ht => ?_⟩
  --> s : Finset (ι ⊕ ι');  t : ι ⊕ ι' → Set α;  ht : ∀ (i : ι ⊕ ι'), MeasurableSet (t i)
  --> ⊢ (Measure.map (fun p => Sum.elim p.1 p.2) …) ((↑s).pi t) = ∏ i ∈ s, (Sum.elim μ ν i) (t i)
  rw [Measure.map_apply m (.pi s.countable_toSet fun i _ => ht i), prod_sum_eq_prod_toLeft_mul_prod_toRight]
  --> ⊢ … ((fun p => Sum.elim p.1 p.2) ⁻¹' (↑s).pi t) = (∏ x ∈ s.toLeft, (Sum.elim μ ν (Sum.inl x)) (t (Sum.inl x))) * ∏ x ∈ s.toRight, (Sum.elim μ ν (Sum.inr x)) (t (Sum.inr x))
  dsimp
  --> ⊢ … = (∏ x ∈ s.toLeft, (μ x) (t (Sum.inl x))) * ∏ x ∈ s.toRight, (ν x) (t (Sum.inr x))
  rw [← Measure.infinitePi_pi μ fun i _ => ht _, ← Measure.infinitePi_pi ν fun i _ => ht _, ← Measure.prod_prod]
  --> ⊢ … = ((infinitePi μ).prod (infinitePi ν)) (((↑s.toLeft).pi fun i => t (Sum.inl i)) ×ˢ (↑s.toRight).pi fun i => t (Sum.inr i))
  congr 1; ext; /-> x✝ : (ι → α) × (ι' → α)  ⊢ x✝ ∈ (fun p => Sum.elim p.1 p.2) ⁻¹' (↑s).pi t ↔ x✝ ∈ … ×ˢ … -/ simp
lemma mp_split [∀ i, IsProbabilityMeasure (ρ i)] (e : ι → κ) (e' : ι' → κ) (he : Injective (Sum.elim e e'))
    (h : ∀ k, ρ (e k) = μ k) (h' : ∀ k, ρ (e' k) = ν k) :
    MP (fun ω => (fun k => ω (e k), fun k => ω (e' k))) (infinitePi ρ) ((infinitePi μ).prod (infinitePi ν)) :=
  (mp_of_comp (T := fun ω : ι ⊕ ι' → α => (fun k => ω (.inl k), fun k => ω (.inr k))) (mp_elim μ ν) (.id _) fun _ => rfl).comp
    (mp_comp ρ _ he (by simp [h, h']))
lemma mp_one (P : Measure α) [IsProbabilityMeasure P] : MP (fun x (_ : Unit) => x) P (infinitePi fun _ => P) :=
  mp_of_comp (measurePreserving_eval_infinitePi (fun _ => P) ()) (.id _) fun _ => rfl
lemma mp_update' [DecidableEq ι] [IsProbabilityMeasure P] {μ' : ι → Measure α} (i) (h : update μ i P = μ') :
    MP (fun p => update p.1 i p.2) ((infinitePi μ).prod P) (infinitePi μ') := by
  convert (mp_comp (ρ := μ') _ (fun j => if j = i then .inr () else .inl j) (by intro a b; grind) (by subst h; grind [update_apply])).comp
    ((mp_elim μ _).comp (.prod (.id _) (mp_one P))) using 1
  --> ⊢ (fun p => update p.1 i p.2) = (fun ω k => ω (if k = i then Sum.inr () else Sum.inl k)) ∘ (fun p => Sum.elim p.1 p.2) ∘ Prod.map id fun x x_1 => x
  ext p j; /-> p : (ι → α) × α;  j : ι  ⊢ update p.1 i p.2 j = (… ∘ …) p j -/ by_cases j = i <;> simp [*]
lemma mp_update [DecidableEq ι] (i) : MP (fun p => update p.1 i p.2) ((infinitePi μ).prod (μ i)) (infinitePi μ) :=
  mp_update' μ i (by simp)
lemma mp_cons (P : Measure α) [IsProbabilityMeasure P] : MP (fun p => cons p.1 p.2) (P.prod (iid P)) (iid P) := by
  convert (mp_comp (ρ := fun _ => P) _ (fun n => if n = 0 then .inl () else .inr (n - 1)) (by intro a b; grind) (by grind)).comp
    ((mp_elim _ fun _ : ℕ => P).comp (.prod (mp_one P) (.id _))) using 1
  --> ⊢ (fun p => cons p.1 p.2) = (fun ω k => ω (if k = 0 then Sum.inl () else Sum.inr (k - 1))) ∘ (fun p => Sum.elim p.1 p.2) ∘ Prod.map (fun x x_1 => x) id
  ext p j; /-> p : α × (ℕ → α);  j : ℕ  ⊢ cons p.1 p.2 j = (… ∘ …) p j -/ cases j <;> rfl
lemma mp_map {μ' : ι → Measure β} {T : ι → α → β} (h : ∀ i, MP (T i) (μ i) (μ' i)) :
    MP (fun ω i => T i (ω i)) (infinitePi μ) (infinitePi μ') :=
  have m i := (h i).1
  ⟨fp, by simp only [Measure.infinitePi_map_pi μ m, (h _).2]⟩
end

open Classical in
def toL (P : Measure α) (f : α → ℝ) : Lp ℝ 2 P := if h : MemLp f 2 P then h.toLp f else 0
lemma inner_toL (h : MemLp f 2 P) (k : MemLp g 2 P) : ⟪toL P f, toL P g⟫ = ∫ x, f x * g x ∂P := by
  rw [toL, toL, dif_pos h, dif_pos k, L2.inner_def]
  --> ⊢ ∫ (a : α), ⟪↑↑(MemLp.toLp f h) a, ↑↑(MemLp.toLp g k) a⟫ ∂P = ∫ (x : α), f x * g x ∂P
  apply integral_congr_ae
  --> ⊢ (fun a => ⟪↑↑(MemLp.toLp f h) a, ↑↑(MemLp.toLp g k) a⟫) =ᵐ[P] fun a => f a * g a
  filter_upwards [h.coeFn_toLp, k.coeFn_toLp] with x a b
  --> x : α;  a : ↑↑(MemLp.toLp f h) x = f x;  b : ↑↑(MemLp.toLp g k) x = g x
  --> ⊢ ⟪↑↑(MemLp.toLp f h) x, ↑↑(MemLp.toLp g k) x⟫ = f x * g x
  simp [a, b, mul_comm]
lemma toL_sum {f : ι → α → ℝ} (s : Finset ι) (c : ι → ℝ) (h : ∀ i ∈ s, MemLp (f i) 2 P) :
    ∑ i ∈ s, c i • toL P (f i) = toL P fun x => ∑ i ∈ s, c i * f i x := by
  induction s using Finset.cons_induction with
  --> h : ∀ i ∈ ∅, MemLp (f i) 2 P  ⊢ ∑ i ∈ ∅, c i • toL P (f i) = toL P fun x => ∑ i ∈ ∅, c i * f i x
  | empty => simp [toL]; /-> ⊢ 0 = MemLp.toLp (fun x => 0) ⋯ -/ rfl
  | cons i s _ ih =>
    --> i : ι;  h✝ : i ∉ s
    --> ih : (∀ i ∈ s, MemLp (f i) 2 P) → ∑ i ∈ s, c i • toL P (f i) = toL P fun x => ∑ i ∈ s, c i * f i x
    --> h : ∀ i_1 ∈ Finset.cons i s h✝, MemLp (f i_1) 2 P
    --> ⊢ ∑ i ∈ Finset.cons i s h✝, c i • toL P (f i) = toL P fun x => ∑ i ∈ Finset.cons i s h✝, c i * f i x
    rw [forall_mem_cons] at h
    --> h : MemLp (f i) 2 P ∧ ∀ x ∈ s, MemLp (f x) 2 P
    have k := memLp_finset_sum s fun i hi => (h.2 i hi).const_mul (c i)
    --> k : MemLp (fun a => ∑ i ∈ s, c i * f i a) 2 P
    simp only [sum_cons, ih h.2]
    --> ⊢ (c i • toL P (f i) + toL P fun x => ∑ i ∈ s, c i * f i x) = toL P fun x => c i * f i x + ∑ i ∈ s, c i * f i x
    rw [toL, toL, toL, dif_pos h.1, dif_pos k, dif_pos (by exact (h.1.const_mul _).add k)]; /-> ⊢ c i • MemLp.toLp (f i) ⋯ + MemLp.toLp (fun x => ∑ i ∈ s, c i * f i x) k = MemLp.toLp (fun x => c i * f i x + ∑ i ∈ s, c i * f i x) ⋯ -/ rfl
lemma toL_sub (h : MemLp f 2 P) (k : MemLp g 2 P) : toL P f - toL P g = toL P fun x => f x - g x := by
  rw [toL, toL, toL, dif_pos h, dif_pos k, dif_pos (by exact h.sub k)]; /-> ⊢ MemLp.toLp f h - MemLp.toLp g k = MemLp.toLp (fun x => f x - g x) ⋯ -/ rfl
lemma norm_toL [IsFiniteMeasure P] (h : Bm f) : ‖toL P f‖ ^ 2 = ∫ x, f x ^ 2 ∂P := by
  rw [← real_inner_self_eq_norm_sq, inner_toL h.lp h.lp]; /-> ⊢ ∫ (x : α), f x * f x ∂P = ∫ (x : α), f x ^ 2 ∂P -/ simp only [sq]
lemma int_cs [IsFiniteMeasure P] (h : Bm f) (k : Bm g) :
    (∫ x, f x * g x ∂P) ^ 2 ≤ (∫ x, f x ^ 2 ∂P) * ∫ x, g x ^ 2 ∂P := by
  rw [← inner_toL h.lp k.lp, ← norm_toL h, ← norm_toL k, ← mul_pow, ← sq_abs]
  --> ⊢ |⟪toL P f, toL P g⟫| ^ 2 ≤ (‖toL P f‖ * ‖toL P g‖) ^ 2
  gcongr; /-> ⊢ |⟪toL P f, toL P g⟫| ≤ ‖toL P f‖ * ‖toL P g‖ -/ apply abs_real_inner_le_norm
lemma int_sq [IsProbabilityMeasure P] (h : Bm f) : (∫ x, f x ∂P) ^ 2 ≤ ∫ x, f x ^ 2 ∂P := by
  simpa using int_cs (P := P) h (.const 1)

/-- The exponential law. -/
def ex (r : ℝ) : Measure ℝ≥0 := (expMeasure (if 0 < r then r else 1)).map Real.toNNReal
instance prob_ex (r) : IsProbabilityMeasure (ex r) :=
  have := isProbabilityMeasure_expMeasure (r := if 0 < r then r else 1) (by grind)
  Measure.isProbabilityMeasure_map fp
variable {r a : ℝ}
lemma int_ex (hr : 0 < r) {f : ℝ≥0 → ℝ} (hf : Measurable f := by fun_prop) :
    ∫ x, f x ∂ex r = r * ∫ x in Set.Ioi 0, exp (-r * x) * f x.toNNReal := by
  rw [ex, if_pos hr, integral_map fp hf.aestronglyMeasurable, show expMeasure r = volume.withDensity (exponentialPDF r) from rfl,
    funext (exponentialPDF_eq r), integral_withDensity_eq_integral_toReal_smul fp (by simp),
    ← integral_Ici_eq_integral_Ioi, ← integral_const_mul, ← integral_indicator measurableSet_Ici]
  --> ⊢ ∫ (x : ℝ), (ENNReal.ofReal (if 0 ≤ x then r * exp (-(r * x)) else 0)).toReal • f x.toNNReal ∂ℙ = ∫ (x : ℝ), (Set.Ici 0).indicator (fun a => r * (exp (-r * a) * f a.toNNReal)) x
  congr 1; ext x; rw [ENNReal.toReal_ofReal (by positivity)]; /-> x : ℝ  ⊢ … • f x.toNNReal = … -/ simp [Set.indicator, mul_assoc]
lemma ex_tilt {b} (hr : 0 < r) (hb : 0 < b) (e : r + a = b) {f : ℝ≥0 → ℝ} (hf : Measurable f := by fun_prop) :
    ∫ x : ℝ≥0, exp (-a * x) * f x ∂ex r = r / b * ∫ x, f x ∂ex b := by
  rw [int_ex hr, int_ex hb, ← mul_assoc, div_mul_cancel₀ _ hb.ne']
  --> ⊢ r * ∫ (x : ℝ) in Set.Ioi 0, exp (-r * x) * (exp (-a * ↑x.toNNReal) * f x.toNNReal) = r * ∫ (x : ℝ) in Set.Ioi 0, exp (-b * x) * f x.toNNReal
  congr 1; refine setIntegral_congr_fun measurableSet_Ioi fun x hx => ?_
  --> x : ℝ;  hx : x ∈ Set.Ioi 0
  --> ⊢ exp (-r * x) * (exp (-a * ↑x.toNNReal) * f x.toNNReal) = exp (-b * x) * f x.toNNReal
  simp only [Real.coe_toNNReal _ (le_of_lt hx), ← mul_assoc, ← Real.exp_add, ← e]; /-> ⊢ exp (-r * x + -a * x) * f x.toNNReal = exp (-(r + a) * x) * f x.toNNReal -/ ring_nf
lemma ex_exp (hr : 0 < r) (h : 0 < r + a) : ∫ x : ℝ≥0, exp (-a * x) ∂ex r = r / (r + a) := by
  simpa using ex_tilt hr h rfl (f := fun _ => 1)
lemma exp_int (hr : 0 < r) (h : 0 < r + a) : Integrable (fun x : ℝ≥0 => exp (-a * x)) (ex r) :=
  .of_integral_ne_zero (by rw [ex_exp hr h]; /-> ⊢ r / (r + a) ≠ 0 -/ positivity)
lemma ex_shift (hr : 0 < r) (t : ℝ≥0) {f g : ℝ≥0 → ℝ} (h0 : ∀ x < t, f x = 0) (h1 : ∀ x > 0, f (x + t) = g x)
    (hf : Measurable f := by fun_prop) (hg : Measurable g := by fun_prop) :
    ∫ x, f x ∂ex r = exp (-r * t) * ∫ x, g x ∂ex r := by
  rw [int_ex hr, int_ex hr, mul_left_comm]; congr 1
  --> ⊢ ∫ (x : ℝ) in Set.Ioi 0, exp (-r * x) * f x.toNNReal = exp (-r * ↑t) * ∫ (x : ℝ) in Set.Ioi 0, exp (-r * x) * g x.toNNReal
  rw [← integral_const_mul, ← integral_indicator measurableSet_Ioi, ← integral_indicator measurableSet_Ioi,
    ← integral_add_right_eq_self _ (t : ℝ)]
  --> ⊢ ∫ (x : ℝ), (Set.Ioi 0).indicator (fun x => exp (-r * x) * f x.toNNReal) (x + ↑t) ∂ℙ = ∫ (x : ℝ), (Set.Ioi 0).indicator (fun a => exp (-r * ↑t) * (exp (-r * a) * g a.toNNReal)) x
  apply integral_congr_ae; filter_upwards [volume.ae_ne 0] with x hx
  --> x : ℝ;  hx : x ≠ 0
  --> ⊢ (Set.Ioi 0).indicator (fun x => exp (-r * x) * f x.toNNReal) (x + ↑t) = (Set.Ioi 0).indicator (fun a => exp (-r * ↑t) * (exp (-r * a) * g a.toNNReal)) x
  simp only [Set.indicator, Set.mem_Ioi]; split_ifs with a b b
  --> a : 0 < x + ↑t;  b : 0 < x
  --> ⊢ exp (-r * (x + ↑t)) * f (x + ↑t).toNNReal = exp (-r * ↑t) * (exp (-r * x) * g x.toNNReal)
  · rw [Real.toNNReal_add b.le t.coe_nonneg, Real.toNNReal_coe, h1 _ (by simpa), mul_add, Real.exp_add]; /-> ⊢ exp (-r * x) * exp (-r * ↑t) * g x.toNNReal = exp (-r * ↑t) * (exp (-r * x) * g x.toNNReal) -/ ring
  --> a : 0 < x + ↑t;  b : ¬0 < x  ⊢ exp (-r * (x + ↑t)) * f (x + ↑t).toNNReal = 0
  · rw [h0, mul_zero]; rw [Real.toNNReal_lt_iff_lt_coe a.le]; /-> ⊢ x + ↑t < ↑t -/ grind
  --> a : ¬0 < x + ↑t;  b : 0 < x  ⊢ 0 = exp (-r * ↑t) * (exp (-r * x) * g x.toNNReal)
  · exact (a (by positivity)).elim
  --> a : ¬0 < x + ↑t;  b : ¬0 < x  ⊢ 0 = 0
  · rfl
lemma ex_Iic (hr : 0 < r) (h : r + a ≠ 0) (t : ℝ≥0) :
    ∫ x : ℝ≥0, (if x ≤ t then exp (-a * x) else 0) ∂ex r = r * (1 - exp (-(r + a) * t)) / (r + a) := by
  rw [int_ex hr, mul_div_assoc]; congr 1
  --> ⊢ (∫ (x : ℝ) in Set.Ioi 0, exp (-r * x) * if x.toNNReal ≤ t then exp (-a * ↑x.toNNReal) else 0) = (1 - exp (-(r + a) * ↑t)) / (r + a)
  trans ∫ x in (0 : ℝ)..t, exp (-(r + a) * x)
  --> ⊢ … = ∫ (x : ℝ) in 0..↑t, exp (-(r + a) * x)
  · rw [intervalIntegral.integral_of_le t.coe_nonneg, ← Set.Ioi_inter_Iic, ← setIntegral_indicator measurableSet_Iic]
    --> ⊢ … = ∫ (x : ℝ) in Set.Ioi 0, (Set.Iic ↑t).indicator (fun x => exp (-(r + a) * x)) x ∂ℙ
    refine setIntegral_congr_fun measurableSet_Ioi fun x (hx : 0 < x) => ?_
    --> x : ℝ;  hx : 0 < x  ⊢ (exp (-r * x) * …) = …
    simp [Set.indicator, Real.toNNReal_le_iff_le_coe, hx.le, ← Real.exp_add]; /-> ⊢ (if x ≤ ↑t then exp (-(r * x) + -(a * x)) else 0) = if x ≤ ↑t then exp ((-a + -r) * x) else 0 -/ ring_nf
  --> ⊢ ∫ (x : ℝ) in 0..↑t, exp (-(r + a) * x) = (1 - exp (-(r + a) * ↑t)) / (r + a)
  · rw [intervalIntegral.integral_comp_mul_left _ (neg_ne_zero.2 h)]; simp; /-> ⊢ (-a + -r)⁻¹ * (exp ((-a + -r) * ↑t) - 1) = (1 - exp ((-a + -r) * ↑t)) / (r + a) -/ grind
lemma ex_mean (hr : 0 < r) : ∫ x : ℝ≥0, (x : ℝ) ∂ex r = 1 / r ∧ ∫ x : ℝ≥0, (x : ℝ) ^ 2 ∂ex r = 2 / r ^ 2 := by
  have h (n : ℕ) : ∫ x : ℝ≥0, (x : ℝ) ^ n ∂ex r = r * ((1 / r) ^ (n + 1) * n.factorial) := by
    rw [int_ex hr, ← Real.Gamma_nat_eq_factorial, ← Real.rpow_natCast, Nat.cast_succ,
      ← Real.integral_rpow_mul_exp_neg_mul_Ioi (by positivity) hr]
    --> ⊢ r * ∫ (x : ℝ) in Set.Ioi 0, exp (-r * x) * ↑x.toNNReal ^ n = r * ∫ (t : ℝ) in Set.Ioi 0, t ^ (↑n + 1 - 1) * exp (-(r * t))
    congr 1; refine setIntegral_congr_fun measurableSet_Ioi fun x (hx : 0 < x) => ?_
    --> x : ℝ;  hx : 0 < x  ⊢ exp (-r * x) * ↑x.toNNReal ^ n = x ^ (↑n + 1 - 1) * exp (-(r * x))
    simp [hx.le, mul_comm]
  have := h 1; simp at this; simp [this, h]; /-> this : ∫ (x : ℝ≥0), ↑x ∂ex r = r * (r ^ 2)⁻¹  ⊢ r * (r ^ 2)⁻¹ = r⁻¹ ∧ r * ((r ^ 3)⁻¹ * 2) = 2 / r ^ 2 -/ constructor <;> field_simp
lemma ex_int (hr : 0 < r) : Integrable (fun x : ℝ≥0 => (x : ℝ)) (ex r) :=
  .of_integral_ne_zero (by rw [(ex_mean hr).1]; /-> ⊢ 1 / r ≠ 0 -/ positivity)
lemma ex_sub (hr : 0 < r) (t : ℝ≥0) {f : ℝ≥0 → ℝ} (h0 : f 0 = 0) (hf : Measurable f := by fun_prop) :
    ∫ x, f (x - t) ∂ex r = exp (-r * t) * ∫ x, f x ∂ex r :=
  ex_shift hr t (fun x h => by rw [tsub_eq_zero_of_le h.le, h0]) (by simp)

/-- The minimum and the difference of two exponentials are independent. -/
lemma ex_split {b c : ℝ} (ha : 0 < a) (hb : 0 < b) (e : a + b = c) {f : ℝ≥0 → ℝ≥0 → ℝ}
    (hf : Bm fun p : ℝ≥0 × ℝ≥0 => f p.1 p.2 := by fun_prop) : ∫ s, ∫ x, f s x ∂ex b ∂ex a =
    b / c * ∫ d, ∫ m, f (d + m) m ∂ex c ∂ex a + a / c * ∫ d, ∫ m, f m (d + m) ∂ex c ∂ex b := by
  have hc : 0 < c := by linarith
  trans ∫ s, ∫ x, (if x < s then f s x else 0) + (if s ≤ x then f s x else 0) ∂ex b ∂ex a
  --> ⊢ … = ∫ (s : ℝ≥0), ∫ (x : ℝ≥0), (if x < s then f s x else 0) + if s ≤ x then f s x else 0 ∂ex b ∂ex a
  · congr! 4; /-> x✝¹ x✝ : ℝ≥0  ⊢ f x✝¹ x✝ = (if x✝ < x✝¹ then f x✝¹ x✝ else 0) + if x✝¹ ≤ x✝ then f x✝¹ x✝ else 0 -/ grind
  --> ⊢ ∫ (s : ℝ≥0), ∫ (x : ℝ≥0), (if x < s then f s x else 0) + if s ≤ x then f s x else 0 ∂ex b ∂ex a = …
  lin []; congr 1
  --> ⊢ ∫ (x : ℝ≥0), ∫ (x_1 : ℝ≥0), if x_1 < x then f x x_1 else 0 ∂ex b ∂ex a = …
  · rw [int_swap, int_swap (Q := ex c), ← ex_tilt hb hc (a := a) (by linarith)]
    --> ⊢ ∫ (y : ℝ≥0), ∫ (x : ℝ≥0), if y < x then f x y else 0 ∂ex a ∂ex b = ∫ (x : ℝ≥0), exp (-a * ↑x) * ∫ (x_1 : ℝ≥0), f (x_1 + x) x ∂ex a ∂ex b
    congr! 2 with m; /-> m : ℝ≥0  ⊢ ∫ (x : ℝ≥0), if m < x then f x m else 0 ∂ex a = exp (-a * ↑m) * ∫ (x : ℝ≥0), f (x + m) m ∂ex a -/ exact ex_shift ha m (by grind) (by simp +contextual)
  --> ⊢ ∫ (x : ℝ≥0), ∫ (x_1 : ℝ≥0), if x ≤ x_1 then f x x_1 else 0 ∂ex b ∂ex a = …
  · rw [int_swap (Q := ex c), ← ex_tilt ha hc e]
    --> ⊢ … = ∫ (x : ℝ≥0), exp (-b * ↑x) * ∫ (x_1 : ℝ≥0), f x (x_1 + x) ∂ex b ∂ex a
    congr! 2 with m; /-> m : ℝ≥0  ⊢ ∫ (x : ℝ≥0), if m ≤ x then f m x else 0 ∂ex b = exp (-b * ↑m) * ∫ (x : ℝ≥0), f m (x + m) ∂ex b -/ exact ex_shift hb m (by grind) (by simp)

end SB
end
end

section -- S.Lpp

open MeasureTheory ProbabilityTheory Finset Function
open Real (exp)
open MeasureTheory.Measure (infinitePi) set_option autoImplicit false
open scoped NNReal ENNReal RealInnerProductSpace
noncomputable section
namespace SB
abbrev Wt := ℕ × ℕ → ℝ≥0
variable {R S : Finset (ℕ × ℕ)} {w v : Wt}
/-- The last passage time from `(i, j)` inside `R`. -/
def V (R : Finset (ℕ × ℕ)) (w : Wt) (i j : ℕ) : ℝ :=
  if (i, j) ∈ R then w (i, j) + max (V R w (i + 1) j) (V R w i (j + 1)) else 0
termination_by R.sup (fun c => c.1 + c.2 + 1) - (i + j)
decreasing_by all_goals have := le_sup (f := fun c => c.1 + c.2 + 1) ‹(i, j) ∈ R›; omega
lemma V_nonneg (R w i j) : 0 ≤ V R w i j := by fun_induction V <;> positivity
lemma V_mono (h : R ⊆ S) (k : w ≤ v) (i j) : V R w i j ≤ V S v i j := by
  fun_induction V R w i j with
  --> a : (i, j) ∈ R;  b : V R w (i + 1) j ≤ V S v (i + 1) j;  c : V R w i (j + 1) ≤ V S v i (j + 1)
  --> ⊢ ↑(w (i, j)) + max (V R w (i + 1) j) (V R w i (j + 1)) ≤ V S v i j
  | case1 i j a b c => rw [V.eq_1 S, if_pos (h a)]; gcongr; /-> ⊢ w (i, j) ≤ v (i, j) -/ apply k
  --> h✝ : (i✝, j✝) ∉ R  ⊢ 0 ≤ V S v i✝ j✝
  | case2 => apply V_nonneg
@[fun_prop] lemma V_meas (R i j) : Measurable fun w => V R w i j := by
  induction i, j using V.induct R <;> unfold V <;> simp only [*, if_true, if_false] <;> fun_prop
def rt (c : ℕ × ℕ) : ℝ := if c.1 = c.2 then 1 / 3 else 1
lemma rt_pos (c) : 0 < rt c := by unfold rt; /-> ⊢ 0 < if c.1 = c.2 then 1 / 3 else 1 -/ positivity
abbrev PW : Measure Wt := infinitePi fun c => ex (rt c)
lemma coord_int {ι : Type} {r : ι → ℝ} (i) (h : 0 < r i) :
    Integrable (fun w : ι → ℝ≥0 => (w i : ℝ)) (infinitePi fun c => ex (r c)) :=
  (measurePreserving_eval_infinitePi (fun c => ex (r c)) i).integrable_comp_of_integrable (ex_int h)
@[fun_prop] lemma V_int (R i j) : Integrable (fun w => V R w i j) PW := by
  induction i, j using V.induct R with (unfold V; simp only [*, if_true, if_false])
  --> a : (i, j) ∈ R;  b : Integrable (fun w => V R w (i + 1) j) PW
  --> c : Integrable (fun w => V R w i (j + 1)) PW
  --> ⊢ Integrable (fun w => ↑(w (i, j)) + max (V R w (i + 1) j) (V R w i (j + 1))) PW
  | case1 i j a b c => exact (coord_int _ (rt_pos _)).add (b.sup c)
  --> h✝ : (i✝, j✝) ∉ R  ⊢ Integrable (fun w => 0) PW
  | case2 => simp
def EV (R : Finset (ℕ × ℕ)) : ℝ := ∫ w, V R w 0 0 ∂PW
lemma EV_mono (h : R ⊆ S) : EV R ≤ EV S := integral_mono fp fp fun _ => V_mono h le_rfl ..
lemma EV_zero (h : (0, 0) ∉ R) : EV R = 0 := by unfold EV V; /-> ⊢ ∫ (w : Wt), if (0, 0) ∈ R then ↑(w (0, 0)) + max (V R w (0 + 1) 0) (V R w 0 (0 + 1)) else 0 ∂PW = 0 -/ simp [h]
def corners (R : Finset (ℕ × ℕ)) := {c ∈ R | (c.1 + 1, c.2) ∉ R ∧ (c.1, c.2 + 1) ∉ R}
def lower (C Z : Finset (ℕ × ℕ)) (t : ℝ≥0) (w : Wt) : Wt := fun c => if c ∈ Z then 0 else if c ∈ C then w c - t else w c
@[fun_prop] lemma lower_meas (C Z t) : Measurable (lower C Z t) := by unfold lower; /-> ⊢ Measurable fun w c => if c ∈ Z then 0 else if c ∈ C then w c - t else w c -/ fun_prop
lemma lower_int (R C Z t) : Integrable (fun w => V R (lower C Z t w) 0 0) PW :=
  (V_int R 0 0).mono_nonneg (Measurable.aestronglyMeasurable fp) (.of_forall fun _ => V_nonneg ..)
    (.of_forall fun _ => V_mono le_rfl (fun c => by unfold lower; split_ifs <;> simp) ..)
def EL (R C Z : Finset (ℕ × ℕ)) (t : ℝ) : ℝ := ∫ w, V R (lower C Z t.toNNReal w) 0 0 ∂PW
lemma EL_zero (C Z) : EL R C Z 0 = ∫ w, V R (fun c => if c ∈ Z then 0 else w c) 0 0 ∂PW := by
  unfold EL lower; /-> ⊢ ∫ (w : Wt), V R (fun c => if c ∈ Z then 0 else if c ∈ C then w c - Real.toNNReal 0 else w c) 0 0 ∂PW = … -/ simp

lemma EL_insert {C c} (Z) (hc : c ∉ C) (t : ℝ≥0) :
    EL R (insert c C) Z t - EL R C (insert c Z) t = exp (-rt c * t) * (EL R C Z t - EL R C (insert c Z) t) := by
  simp only [EL, ← integral_sub (lower_int ..) (lower_int ..), Real.toNNReal_coe]
  --> ⊢ ∫ (a : Wt), V R (lower (insert c C) Z t a) 0 0 - V R (lower C (insert c Z) t a) 0 0 ∂PW = exp (-rt c * ↑t) * ∫ (a : Wt), V R (lower C Z t a) 0 0 - V R (lower C (insert c Z) t a) 0 0 ∂PW
  rw [mp_int2 (mp_update _ c), mp_int2 (mp_update _ c) (f := fun w => V R (lower C Z t w) 0 0 - _), ← integral_const_mul]
  any_goals exact (lower_int ..).sub (lower_int ..)
  --> ⊢ (∫ (x : ℕ × ℕ → ℝ≥0), ∫ (y : ℝ≥0), V R (lower (insert c C) Z t (update (x, y).1 c (x, y).2)) 0 0 - V R (lower C (insert c Z) t (update (x, y).1 c (x, y).2)) 0 0 ∂ex (rt c) ∂infinitePi fun c => ex (rt c)) = ∫ (a : ℕ × ℕ → ℝ≥0), exp (-rt c * ↑t) * ∫ (y : ℝ≥0), V R (lower C Z t (update (a, y).1 c (a, y).2)) 0 0 - V R (lower C (insert c Z) t (update (a, y).1 c (a, y).2)) 0 0 ∂ex (rt c) ∂infinitePi fun c => ex (rt c)
  congr! 2 with w
  --> x✝ : ℕ × ℕ → ℝ≥0
  --> ⊢ ∫ (y : ℝ≥0), V R (lower (insert c C) Z t (update (x✝, y).1 c (x✝, y).2)) 0 0 - V R (lower C (insert c Z) t (update (x✝, y).1 c (x✝, y).2)) 0 0 ∂ex (rt c) = exp (-rt c * ↑t) * ∫ (y : ℝ≥0), V R (lower C Z t (update (x✝, y).1 c (x✝, y).2)) 0 0 - V R (lower C (insert c Z) t (update (x✝, y).1 c (x✝, y).2)) 0 0 ∂ex (rt c)
  rw [← ex_sub (rt_pos c) t]
  --> ⊢ … = ∫ (x : ℝ≥0), V R (lower C Z t (update (x✝, x - t).1 c (x✝, x - t).2)) 0 0 - V R (lower C (insert c Z) t (update (x✝, x - t).1 c (x✝, x - t).2)) 0 0 ∂ex (rt c)
  · congr! 4 <;> ext1 d <;> simp only [lower, update_apply] <;> grind
  --> ⊢ V R (lower C Z t (update (x✝, 0).1 c (x✝, 0).2)) 0 0 - V R (lower C (insert c Z) t (update (x✝, 0).1 c (x✝, 0).2)) 0 0 = 0
  · rw [sub_eq_zero]; congr 1; ext1 d; /-> d : ℕ × ℕ  ⊢ lower C Z t (update (x✝, 0).1 c (x✝, 0).2) d = lower C (insert c Z) t (update (x✝, 0).1 c (x✝, 0).2) d -/ by_cases d = c <;> simp [lower, *]

lemma EL_deriv (C Z) : HasDerivWithinAt (EL R C Z) (∑ c ∈ C, rt c * (EL R ∅ (insert c Z) 0 - EL R ∅ Z 0)) (Set.Ici 0) 0 := by
  induction C using Finset.induction generalizing Z with
  --> ⊢ HasDerivWithinAt (EL R ∅ Z) (∑ c ∈ ∅, rt c * (EL R ∅ (insert c Z) 0 - EL R ∅ Z 0)) (Set.Ici 0) 0
  | empty => unfold EL lower; /-> ⊢ HasDerivWithinAt (fun t => ∫ (w : Wt), V R (fun c => if c ∈ Z then 0 else if c ∈ ∅ then w c - t.toNNReal else w c) 0 0 ∂PW) (∑ c ∈ ∅, rt c * (∫ (w : Wt), V R (fun c_1 => if c_1 ∈ insert c Z then 0 else if c_1 ∈ ∅ then w c_1 - Real.toNNReal 0 else w c_1) 0 0 ∂PW - ∫ (w : Wt), V R (fun c => if c ∈ Z then 0 else if c ∈ ∅ then w c - Real.toNNReal 0 else w c) 0 0 ∂PW)) (Set.Ici 0) 0 -/ simpa using hasDerivWithinAt_const ..
  | insert c C hc ih =>
    --> c : ℕ × ℕ;  hc : c ∉ C
    --> ih : ∀ (Z : Finset (ℕ × ℕ)), HasDerivWithinAt (EL R C Z) (∑ c ∈ C, rt c * (EL R ∅ (insert c Z) 0 - EL R ∅ Z 0)) (Set.Ici 0) 0
    --> ⊢ HasDerivWithinAt (EL R (insert c C) Z) (∑ c ∈ insert c C, …) (Set.Ici 0) 0
    refine (((ih (insert c Z)).add (((hasDerivWithinAt_id ..).const_mul (-rt c)).exp.mul
      ((ih Z).sub (ih (insert c Z))))).congr_of_mem (fun t ht => ?_) (by simp)).congr_deriv ?_
    --> t : ℝ;  ht : t ∈ Set.Ici 0
    --> ⊢ EL R (insert c C) Z t = (EL R C (insert c Z) + (fun x => exp (-rt c * id x)) * (EL R C Z - EL R C (insert c Z))) t
    · exact eq_add_of_sub_eq' (EL_insert Z hc ⟨t, ht⟩)
    --> ⊢ ∑ c_1 ∈ C, rt c_1 * (EL R ∅ (insert c_1 (insert c Z)) 0 - EL R ∅ (insert c Z) 0) + (exp (-rt c * id 0) * (-rt c * 1) * (EL R C Z - EL R C (insert c Z)) 0 + exp (-rt c * id 0) * (∑ c ∈ C, … - ∑ c_1 ∈ C, rt c_1 * (EL R ∅ (insert c_1 (insert c Z)) 0 - EL R ∅ (insert c Z) 0))) = ∑ c ∈ insert c C, rt c * (EL R ∅ (insert c Z) 0 - EL R ∅ Z 0)
    · rw [sum_insert hc]; simp only [Pi.sub_apply, EL_zero, id, mul_zero, Real.exp_zero]; ring

lemma V_lower (R w t i j) : V R w i j ≤ V R (lower (corners R) ∅ t w) i j + t ∧
    ((∀ c ∈ corners R, t ≤ w c) → (i, j) ∈ R → V R (lower (corners R) ∅ t w) i j + t ≤ V R w i j) := by
  have z w i j (h : (i, j) ∉ R) : V R w i j = 0 := by rw [V, if_neg h]
  have := t.coe_nonneg
  --> this : 0 ≤ ↑t
  induction i, j using V.induct R with
  --> h : (i, j) ∉ R
  | case2 i j h => simp [z, h]
  | case1 i j h a b =>
    --> h : (i, j) ∈ R
    --> a : V R w (i + 1) j ≤ V R (lower (corners R) ∅ t w) (i + 1) j + ↑t ∧ ((∀ c ∈ corners R, t ≤ w c) → (i + 1, j) ∈ R → V R (lower (corners R) ∅ t w) (i + 1) j + ↑t ≤ V R w (i + 1) j)
    --> b : V R w i (j + 1) ≤ V R (lower (corners R) ∅ t w) i (j + 1) + ↑t ∧ ((∀ c ∈ corners R, t ≤ w c) → (i, j + 1) ∈ R → V R (lower (corners R) ∅ t w) i (j + 1) + ↑t ≤ V R w i (j + 1))
    simp only [V.eq_1 _ _ i j, if_pos h, lower.eq_1 _ _ _ _ (i, j), notMem_empty, if_false]
    split_ifs with k
    --> k : (i, j) ∈ corners R
    --> ⊢ ↑(w (i, j)) + max (V R w (i + 1) j) (V R w i (j + 1)) ≤ ↑(w (i, j) - t) + max (V R (lower (corners R) ∅ t w) (i + 1) j) (V R (lower (corners R) ∅ t w) i (j + 1)) + ↑t ∧ ((∀ c ∈ corners R, t ≤ w c) → (i, j) ∈ R → ↑(w (i, j) - t) + max (V R (lower (corners R) ∅ t w) (i + 1) j) (V R (lower (corners R) ∅ t w) i (j + 1)) + ↑t ≤ ↑(w (i, j)) + max (V R w (i + 1) j) (V R w i (j + 1)))
    · obtain ⟨-, p, q⟩ := mem_filter.1 k
      --> p : ((i, j).1 + 1, (i, j).2) ∉ R;  q : ((i, j).1, (i, j).2 + 1) ∉ R
      simp only [z _ _ _ p, z _ _ _ q, NNReal.coe_sub_def, ← NNReal.coe_le_coe]; /-> ⊢ ↑(w (i, j)) + max 0 0 ≤ max (↑(w (i, j)) - ↑t) 0 + max 0 0 + ↑t ∧ ((∀ c ∈ corners R, ↑t ≤ ↑(w c)) → (i, j) ∈ R → max (↑(w (i, j)) - ↑t) 0 + max 0 0 + ↑t ≤ ↑(w (i, j)) + max 0 0) -/ grind
    --> k : (i, j) ∉ corners R
    --> ⊢ ↑(w (i, j)) + max (V R w (i + 1) j) (V R w i (j + 1)) ≤ ↑(w (i, j)) + max (V R (lower (corners R) ∅ t w) (i + 1) j) (V R (lower (corners R) ∅ t w) i (j + 1)) + ↑t ∧ ((∀ c ∈ corners R, t ≤ w c) → (i, j) ∈ R → ↑(w (i, j)) + max (V R (lower (corners R) ∅ t w) (i + 1) j) (V R (lower (corners R) ∅ t w) i (j + 1)) + ↑t ≤ ↑(w (i, j)) + max (V R w (i + 1) j) (V R w i (j + 1)))
    · have := V_nonneg R (lower (corners R) ∅ t w) (i + 1) j
      --> this : 0 ≤ V R (lower (corners R) ∅ t w) (i + 1) j
      have := V_nonneg R (lower (corners R) ∅ t w) i (j + 1)
      --> this : 0 ≤ V R (lower (corners R) ∅ t w) i (j + 1)
      rw [corners, mem_filter] at k
      --> k : ¬((i, j) ∈ R ∧ ((i, j).1 + 1, (i, j).2) ∉ R ∧ ((i, j).1, (i, j).2 + 1) ∉ R)
      generalize (∀ c ∈ corners R, t ≤ w c) = p at *
      --> p : Prop
      --> a : V R w (i + 1) j ≤ V R (lower (corners R) ∅ t w) (i + 1) j + ↑t ∧ (p → (i + 1, j) ∈ R → V R (lower (corners R) ∅ t w) (i + 1) j + ↑t ≤ V R w (i + 1) j)
      --> b : V R w i (j + 1) ≤ V R (lower (corners R) ∅ t w) i (j + 1) + ↑t ∧ (p → (i, j + 1) ∈ R → V R (lower (corners R) ∅ t w) i (j + 1) + ↑t ≤ V R w i (j + 1))
      --> ⊢ ↑(w (i, j)) + max (V R w (i + 1) j) (V R w i (j + 1)) ≤ ↑(w (i, j)) + max (V R (lower (corners R) ∅ t w) (i + 1) j) (V R (lower (corners R) ∅ t w) i (j + 1)) + ↑t ∧ (p → (i, j) ∈ R → ↑(w (i, j)) + max (V R (lower (corners R) ∅ t w) (i + 1) j) (V R (lower (corners R) ∅ t w) i (j + 1)) + ↑t ≤ ↑(w (i, j)) + max (V R w (i + 1) j) (V R w i (j + 1)))
      by_cases p : (i + 1, j) ∈ R <;> by_cases q : (i, j + 1) ∈ R <;> simp only [z, p, q, not_false_iff] at a b ⊢ <;> grind

theorem poisson (R) : ∑ c ∈ corners R, rt c * (EV (R.erase c) - EV R) = if (0, 0) ∈ R then -1 else 0 := by
  split_ifs with h; swap; /-> h : (0, 0) ∉ R  ⊢ ∑ c ∈ corners R, rt c * (EV (R.erase c) - EV R) = 0 -/ simp [EV_zero, h]
  --> h : (0, 0) ∈ R  ⊢ ∑ c ∈ corners R, rt c * (EV (R.erase c) - EV R) = -1
  have e0 C : EL R C ∅ 0 = EV R := by simp [EL_zero, EV]
  refine .trans (sum_congr rfl fun c hc => ?_) ((uniqueDiffWithinAt_Ici 0).eq_deriv _ (EL_deriv (R := R) _ ∅) ?_)
  --> c : ℕ × ℕ;  hc : c ∈ corners R
  --> ⊢ rt c * (EV (R.erase c) - EV R) = rt c * (EL R ∅ (insert c ∅) 0 - EL R ∅ ∅ 0)
  · rw [e0, EL_zero, EV]; congr! 4 with w
    --> w : Wt  ⊢ V (R.erase c) w 0 0 = V R (fun c_1 => if c_1 ∈ insert c ∅ then 0 else w c_1) 0 0
    suffices ∀ i j, V (R.erase c) w i j = V R (fun d => if d = c then 0 else w d) i j by simp [this]
    intro i j
    --> i j : ℕ
    induction i, j using V.induct R with unfold V
    --> h : (i, j) ∉ R
    --> ⊢ (if (i, j) ∈ R.erase c then ↑(w (i, j)) + max (V (R.erase c) w (i + 1) j) (V (R.erase c) w i (j + 1)) else 0) = if (i, j) ∈ R then ↑(if (i, j) = c then 0 else w (i, j)) + max (V R (fun d => if d = c then 0 else w d) (i + 1) j) (V R (fun d => if d = c then 0 else w d) i (j + 1)) else 0
    | case2 i j h => simp [h]
    | case1 i j h a b =>
      --> h : (i, j) ∈ R;  a : V (R.erase c) w (i + 1) j = V R (fun d => if d = c then 0 else w d) (i + 1) j
      --> b : V (R.erase c) w i (j + 1) = V R (fun d => if d = c then 0 else w d) i (j + 1)
      --> ⊢ (if (i, j) ∈ R.erase c then ↑(w (i, j)) + max (V (R.erase c) w (i + 1) j) (V (R.erase c) w i (j + 1)) else 0) = if (i, j) ∈ R then ↑(if (i, j) = c then 0 else w (i, j)) + max (V R (fun d => if d = c then 0 else w d) (i + 1) j) (V R (fun d => if d = c then 0 else w d) i (j + 1)) else 0
      obtain rfl | e := eq_or_ne (i, j) c
      --> hc : (i, j) ∈ corners R
      --> a : V (R.erase (i, j)) w (i + 1) j = V R (fun d => if d = (i, j) then 0 else w d) (i + 1) j
      --> b : V (R.erase (i, j)) w i (j + 1) = V R (fun d => if d = (i, j) then 0 else w d) i (j + 1)
      --> ⊢ (if (i, j) ∈ R.erase (i, j) then ↑(w (i, j)) + max (V (R.erase (i, j)) w (i + 1) j) (V (R.erase (i, j)) w i (j + 1)) else 0) = if (i, j) ∈ R then ↑(if (i, j) = (i, j) then 0 else w (i, j)) + max (V R (fun d => if d = (i, j) then 0 else w d) (i + 1) j) (V R (fun d => if d = (i, j) then 0 else w d) i (j + 1)) else 0
      · unfold V; simp [(mem_filter.1 hc).2]
      --> e : (i, j) ≠ c
      · simp [a, b, e]
  --> ⊢ HasDerivWithinAt (EL R (corners R) ∅) (-1) (Set.Ici 0) 0
  rw [hasDerivWithinAt_iff_isLittleO]
  --> ⊢ (fun x' => EL R (corners R) ∅ x' - EL R (corners R) ∅ 0 - (x' - 0) • -1) =o[nhdsWithin 0 (Set.Ici 0)] fun x' => x' - 0
  simp only [sub_zero, e0]
  --> ⊢ (fun x' => EL R (corners R) ∅ x' - EV R - x' • -1) =o[nhdsWithin 0 (Set.Ici 0)] fun x' => x'
  refine Asymptotics.IsBigO.trans_isLittleO (.of_bound (∑ c ∈ corners R, rt c) (eventually_nhdsWithin_of_forall
    fun t (ht : 0 ≤ t) => ?_)) ((Asymptotics.isLittleO_pow_id one_lt_two).mono nhdsWithin_le_nhds)
  --> t : ℝ;  ht : 0 ≤ t  ⊢ ‖EL R (corners R) ∅ t - EV R - t • -1‖ ≤ (∑ c ∈ corners R, rt c) * ‖t ^ 2‖
  lift t to ℝ≥0 using ht
  --> t : ℝ≥0  ⊢ ‖EL R (corners R) ∅ ↑t - EV R - ↑t • -1‖ ≤ (∑ c ∈ corners R, rt c) * ‖↑t ^ 2‖
  have := lower_int R (corners R) ∅ t
  --> this : Integrable (fun w => V R (lower (corners R) ∅ t w) 0 0) PW
  trans ‖∫ w, V R (lower (corners R) ∅ t w) 0 0 - V R w 0 0 + t ∂PW‖
  --> ⊢ … ≤ ‖∫ (w : Wt), V R (lower (corners R) ∅ t w) 0 0 - V R w 0 0 + ↑t ∂PW‖
  · rw [integral_add fp fp, integral_sub fp fp]; /-> ⊢ … ≤ ‖∫ (a : Wt), V R (lower (corners R) ∅ t a) 0 0 ∂PW - ∫ (a : Wt), V R a 0 0 ∂PW + ∫ (a : Wt), ↑t ∂PW‖ -/ simp [EL, EV]
  --> ⊢ ‖∫ (w : Wt), V R (lower (corners R) ∅ t w) 0 0 - V R w 0 0 + ↑t ∂PW‖ ≤ (∑ c ∈ corners R, rt c) * ‖↑t ^ 2‖
  refine (norm_integral_le_of_norm_le (g := fun w => ∑ c ∈ corners R, t * (1 - if t ≤ w c then 1 else 0)) bi
    (.of_forall fun w => ?_)).trans ?_
  --> w : Wt
  --> ⊢ ‖V R (lower (corners R) ∅ t w) 0 0 - V R w 0 0 + ↑t‖ ≤ ∑ c ∈ corners R, ↑t * (1 - if t ≤ w c then 1 else 0)
  · obtain ⟨a, b⟩ := V_lower R w t 0 0
    --> a : V R w 0 0 ≤ V R (lower (corners R) ∅ t w) 0 0 + ↑t
    --> b : (∀ c ∈ corners R, t ≤ w c) → (0, 0) ∈ R → V R (lower (corners R) ∅ t w) 0 0 + ↑t ≤ V R w 0 0
    have p : ∀ c ∈ corners R, (0 : ℝ) ≤ t * (1 - if t ≤ w c then 1 else 0) := fun c _ => by split_ifs <;> simp
    rw [Real.norm_of_nonneg (by linarith)]
    --> ⊢ V R (lower (corners R) ∅ t w) 0 0 - V R w 0 0 + ↑t ≤ ∑ c ∈ corners R, ↑t * (1 - if t ≤ w c then 1 else 0)
    by_cases! k : ∀ c ∈ corners R, t ≤ w c
    --> k : ∀ c ∈ corners R, t ≤ w c
    · linarith [b k h, sum_nonneg p]
    --> k : ∃ c ∈ corners R, w c < t
    · obtain ⟨c, k, l⟩ := k; grw [← single_le_sum p k, if_neg l.not_ge]
      --> c : ℕ × ℕ;  k : c ∈ corners R;  l : w c < t
      --> ⊢ V R (lower (corners R) ∅ t w) 0 0 - V R w 0 0 + ↑t ≤ ↑t * (1 - 0)
      simpa using V_mono le_rfl (fun c => by unfold lower; split_ifs <;> simp) ..
  --> ⊢ ∫ (x : Wt), ∑ c ∈ corners R, ↑t * (1 - if t ≤ x c then 1 else 0) ∂PW ≤ (∑ c ∈ corners R, rt c) * ‖↑t ^ 2‖
  · lin [sum_mul]; gcongr 1 with c
    --> c : ℕ × ℕ;  a✝ : c ∈ corners R
    --> ⊢ ↑t * (1 - ∫ (x : Wt), if t ≤ x c then 1 else 0 ∂PW) ≤ rt c * ‖↑t ^ 2‖
    rw [← mp_int (measurePreserving_eval_infinitePi (ex <| rt ·) c) (f := fun x => if t ≤ x then 1 else 0) (Measurable.aestronglyMeasurable fp),
      ex_shift (rt_pos c) t (g := fun _ => 1) (by simp) (by simp)]
    --> ⊢ ↑t * (1 - exp (-rt c * ↑t) * ∫ (x : ℝ≥0), 1 ∂ex (rt c)) ≤ rt c * ‖↑t ^ 2‖
    grw [int_const, ← Real.add_one_le_exp]; simp; /-> ⊢ ↑t * (rt c * ↑t) ≤ rt c * ↑t ^ 2 -/ linarith
def box (n : ℕ) := range n ×ˢ range n

end SB
end
end

section -- S.Dual

open MeasureTheory ProbabilityTheory Finset Function
open Real (exp)
open MeasureTheory.Measure (infinitePi) set_option autoImplicit false
open scoped NNReal ENNReal RealInnerProductSpace
noncomputable section
namespace SB
abbrev Sq := ℕ → ℝ≥0
notation "Mu" => ex (7 / 8)
notation "Nu" => ex (1 / 8)
def rmax (x : Sq) (v : ℕ → ℝ) : ℕ → ℝ | 0 => 0 | n + 1 => max (rmax x v n) (∑ k ∈ range (n + 1), (x k : ℝ) + v n)
def gain (x : Sq) (v : ℕ → ℝ) (n : ℕ) := rmax x v (n + 1) - rmax x v n
variable {Z : Type} [MeasurableSpace Z] {Q : Measure Z} {X Y : Z → Sq} {ρ : Z → ℝ} {v u wt : ℕ → ℝ} {N : ℕ} {R H : ℝ}
lemma rmax_nonneg (x v n) : 0 ≤ rmax x v n := by induction n <;> grind [rmax]
lemma gain_nonneg (x v n) : 0 ≤ gain x v n := by simp [gain, rmax]
@[fun_prop] lemma rmax_meas (n) : Measurable fun p : Sq × (ℕ → ℝ) => rmax p.1 p.2 n := by
  induction n <;> unfold rmax <;> fun_prop
@[fun_prop] lemma gain_meas (n) : Measurable fun p : Sq × (ℕ → ℝ) => gain p.1 p.2 n := by unfold gain; /-> ⊢ Measurable fun p => rmax p.1 p.2 (n + 1) - rmax p.1 p.2 n -/ fun_prop
def Lin (Q : Measure Z) (X : Z → Sq) := ∀ k, Integrable (fun z => (X z k : ℝ)) Q
lemma rmax_int {v : Z → ℕ → ℝ} (h : Lin Q X) (hv : ∀ k, Integrable (v · k) Q) : ∀ n, Integrable (fun z => rmax (X z) (v z) n) Q
  | 0 => by simp [rmax]
  | n + 1 => (rmax_int h hv n).sup ((integrable_finset_sum _ fun k _ => h k).add (hv n))
lemma gain_int {v : Z → ℕ → ℝ} (h : Lin Q X) (hv : ∀ k, Integrable (v · k) Q) (n) : Integrable (fun z => gain (X z) (v z) n) Q :=
  (rmax_int h hv _).sub (rmax_int h hv _)
lemma lin_id {r} (h : 0 < r := by norm_num) : Lin (iid (ex r)) fun x => x := fun k => coord_int k h
lemma rmax_dep {x y : Sq} (v n) (h : ∀ k < n, x k = y k) : rmax x v n = rmax y v n := by
  induction n with
  --> h : ∀ k < 0, x k = y k  ⊢ rmax x v 0 = rmax y v 0
  | zero => rfl
  --> ih : (∀ k < n, x k = y k) → rmax x v n = rmax y v n;  h : ∀ k < n + 1, x k = y k
  --> ⊢ rmax x v (n + 1) = rmax y v (n + 1)
  | succ n ih => rw [rmax, rmax, ih (by grind)]; congr! 4; /-> a✝ : x✝ ∈ range (n + 1)  ⊢ x x✝ = y x✝ -/ grind
def Adapt (a : ℕ → Sq → ℝ) := ∀ n, Bm (a n) ∧ ∀ x y, (∀ k < n, x k = y k) → a n x = a n y
def cost (wt : ℕ → ℝ) (N : ℕ) (a : ℕ → Sq → ℝ) :=
  wt 0 * a 0 0 ^ 2 + ∑ n ∈ range N, wt (n + 1) * ∫ x, (a (n + 1) x - a n x) ^ 2 ∂iid Mu
def OpBd (wt : ℕ → ℝ) (N : ℕ) (Φ : (Sq → ℝ) → (Sq → ℝ) → ℝ) (R : ℝ) :=
  ∀ a b, Adapt a → Adapt b → |Φ (a N) (b N)| ≤ R * (√(cost wt N a) * √(cost wt N b))
lemma cost_nonneg (hw : ∀ n, 0 < wt n) (N a) : 0 ≤ cost wt N a :=
  add_nonneg (mul_nonneg (hw _).le (sq_nonneg _)) (sum_nonneg fun n _ => mul_nonneg (hw _).le (by positivity))
lemma OpBd.am {Φ} (h : OpBd wt N Φ R) (hw : ∀ n, 0 < wt n) (hR : 0 ≤ R) {a b l} (ha : Adapt a) (hb : Adapt b) (hl : 0 < l) :
    |Φ (a N) (b N)| ≤ R * ((l * cost wt N a + cost wt N b / l) / 2) := by
  grw [h a b ha hb]; gcongr R * ?_
  --> ⊢ √(cost wt N a) * √(cost wt N b) ≤ (l * cost wt N a + cost wt N b / l) / 2
  conv_rhs => rw [← Real.sq_sqrt (cost_nonneg hw N a), ← Real.sq_sqrt (cost_nonneg hw N b)]
  --> ⊢ √(cost wt N a) * √(cost wt N b) ≤ (l * √(cost wt N a) ^ 2 + √(cost wt N b) ^ 2 / l) / 2
  field_simp; /-> ⊢ √(cost wt N a) * √(cost wt N b) * l * 2 ≤ √(cost wt N a) ^ 2 * l ^ 2 + √(cost wt N b) ^ 2 -/ linarith [sq_nonneg (l * √(cost wt N a) - √(cost wt N b))]
def cap (T : ℝ≥0) (v : ℕ → ℝ) (n : ℕ) (x : Sq) : ℝ := min (rmax x v n) T
lemma cap_mem (T v n x) : 0 ≤ cap T v n x ∧ cap T v n x ≤ T := by simp [cap, rmax_nonneg]
@[fun_prop] lemma cap_bm (T v n) : Bm fun x => cap T v n x :=
  ⟨by unfold cap; fun_prop, T, fun x => by grind [cap_mem T v n x]⟩
lemma cap_gain (T v n x) : 0 ≤ cap T v (n + 1) x - cap T v n x ∧ cap T v (n + 1) x - cap T v n x ≤ min (gain x v n) T := by
  have := gain_nonneg x v n; have := rmax_nonneg x v n; have := T.coe_nonneg; /-> this✝¹ : 0 ≤ gain x v n;  this✝ : 0 ≤ rmax x v n;  this : 0 ≤ ↑T -/ grind [cap, gain]
lemma gain_int1 (v n) : Integrable (gain · v n) (iid Mu) := gain_int lin_id (by simp) n
def gains (wt : ℕ → ℝ) (N : ℕ) (v : ℕ → ℝ) := ∑ n ∈ range N, wt (n + 1) * ∫ x, gain x v n ∂iid Mu
def Bar (v : ℕ → ℝ) := v 0 = 0 ∧ ∀ n, v (n + 1) ≤ v n

lemma cost_cap (hw : ∀ n, 0 < wt n) (hv : Bar v) (T) : cost wt N (cap T v) ≤ 16 / 7 * gains wt N v := by
  rw [cost, gains, mul_sum]
  --> ⊢ wt 0 * cap T v 0 0 ^ 2 + ∑ n ∈ range N, wt (n + 1) * ∫ (x : ℕ → ℝ≥0), (cap T v (n + 1) x - cap T v n x) ^ 2 ∂iid Mu ≤ ∑ i ∈ range N, 16 / 7 * (wt (i + 1) * ∫ (x : ℕ → ℝ≥0), gain x v i ∂iid Mu)
  refine add_le_of_nonpos_of_le (by simp [cap, rmax]) (sum_le_sum fun n _ => ?_)
  --> n : ℕ;  x✝ : n ∈ range N  ⊢ … ≤ 16 / 7 * (wt (n + 1) * ∫ (x : ℕ → ℝ≥0), gain x v n ∂iid Mu)
  have m := mp_update (fun _ => Mu) n
  --> m : MP (fun p => update p.1 n p.2) ((infinitePi fun x => Mu).prod Mu) (infinitePi fun x => Mu)
  have b : Integrable (fun x => (cap T v (n + 1) x - cap T v n x) ^ 2) (iid Mu) := bi
  have i := (gain_int1 v n).const_mul (16 / 7)
  --> i : Integrable (fun x => 16 / 7 * gain x v n) (iid Mu)
  rw [mul_left_comm, ← integral_const_mul (16 / 7), mp_int2 m b, mp_int2 m i]
  --> ⊢ (wt (n + 1) * ∫ (x : ℕ → ℝ≥0), ∫ (y : ℝ≥0), (cap T v (n + 1) (update (x, y).1 n (x, y).2) - cap T v n (update (x, y).1 n (x, y).2)) ^ 2 ∂Mu ∂infinitePi fun x => Mu) ≤ wt (n + 1) * ∫ (x : ℕ → ℝ≥0), ∫ (y : ℝ≥0), 16 / 7 * gain (update (x, y).1 n (x, y).2) v n ∂Mu ∂infinitePi fun x => Mu
  refine mul_le_mul_of_nonneg_left (integral_mono (m.integrable_comp_of_integrable b).integral_prod_left
    (m.integrable_comp_of_integrable i).integral_prod_left fun x => ?_) (hw _).le
  --> x : ℕ → ℝ≥0
  --> ⊢ ∫ (y : ℝ≥0), (cap T v (n + 1) (update (x, y).1 n (x, y).2) - cap T v n (update (x, y).1 n (x, y).2)) ^ 2 ∂Mu ≤ ∫ (y : ℝ≥0), 16 / 7 * gain (update (x, y).1 n (x, y).2) v n ∂Mu
  obtain ⟨c, hc⟩ : ∃ c : ℝ≥0, c = rmax x v n - ∑ k ∈ range n, (x k : ℝ) - v n :=
    CanLift.prf _ (by rcases n with _ | n; simp [rmax, hv.1]; /-> x✝ : n + 1 ∈ range N;  m : MP (fun p => update p.1 (n + 1) p.2) ((infinitePi fun x => Mu).prod Mu) (infinitePi fun x => Mu);  b : Integrable (fun x => (cap T v (n + 1 + 1) x - cap T v (n + 1) x) ^ 2) (iid Mu);  i : Integrable (fun x => 16 / 7 * gain x v (n + 1)) (iid Mu)  ⊢ 0 ≤ rmax x v (n + 1) - ∑ k ∈ range (n + 1), ↑(x k) - v (n + 1) -/ grind [rmax, hv.2 n])
  have e y : gain (update x n y) v n = (y - c : ℝ≥0) := by
    rw [gain, rmax, rmax_dep (y := x) v n (by grind), sum_range_succ, sum_congr rfl (g := fun k => (x k : ℝ)) (by grind),
      update_self, NNReal.coe_sub_def]; /-> ⊢ max (rmax x v n) (∑ k ∈ range n, ↑(x k) + ↑y + v n) - rmax x v n = max (↑y - ↑c) 0 -/ grind
  have p : (0 : ℝ) < 7 / 8 := by norm_num
  trans ∫ y, min (y - c).toReal T ^ 2 ∂Mu
  --> ⊢ … ≤ ∫ (y : ℝ≥0), min ↑(y - c) ↑T ^ 2 ∂Mu
  · refine int_mono (fun y => e y ▸ pow_le_pow_left₀ (cap_gain ..).1 (cap_gain ..).2 2) fp (.pow ⟨fp, T, fun y => ?_⟩ _)
    --> y : ℝ≥0  ⊢ |min ↑(y - c) ↑T| ≤ ↑T
    rw [abs_of_nonneg (by positivity)]; /-> ⊢ min ↑(y - c) ↑T ≤ ↑T -/ simp
  --> ⊢ ∫ (y : ℝ≥0), min ↑(y - c) ↑T ^ 2 ∂Mu ≤ ∫ (y : ℝ≥0), 16 / 7 * gain (update (x, y).1 n (x, y).2) v n ∂Mu
  simp only [e, integral_const_mul]
  --> ⊢ ∫ (y : ℝ≥0), min ↑(y - c) ↑T ^ 2 ∂Mu ≤ 16 / 7 * ∫ (a : ℝ≥0), ↑(a - c) ∂Mu
  rw [ex_sub p c (f := fun y => min (y : ℝ) T ^ 2) (by simp), ex_sub p c (f := (↑)) rfl, mul_left_comm]; gcongr
  --> ⊢ ∫ (x : ℝ≥0), min ↑x ↑T ^ 2 ∂Mu ≤ 16 / 7 * ∫ (x : ℝ≥0), ↑x ∂Mu
  refine (integral_mono_of_nonneg (.of_forall fun _ => sq_nonneg _) (.of_integral_ne_zero ?_) (.of_forall fun y =>
    pow_le_pow_left₀ (by positivity) (min_le_left ..) 2)).trans ?_ <;> norm_num [ex_mean p]

def lev (T : ℝ≥0) (v : ℕ → ℝ) (τ : ℝ) (n : ℕ) (x : Sq) : ℝ := if τ < cap T v n x then 1 else 0
@[fun_prop] lemma lev_bm (T v n) : Bm fun p : ℝ × Sq => lev T v p.1 n p.2 := by unfold lev; /-> ⊢ Bm fun p => if p.1 < cap T v n p.2 then 1 else 0 -/ fun_prop
lemma int_lt {T a : ℝ} (h : 0 ≤ a ∧ a ≤ T) : ∫ τ in Set.Ico 0 T, (if τ < a then 1 else 0) = a :=
  (integral_indicator_one (measurableSet_Iio (a := a))).trans (by simp [Set.inter_comm (Set.Iio a), h])
@[fun_prop] lemma cost_lev_bm (T) : Bm fun τ => cost wt N (lev T v τ) := by unfold cost; /-> ⊢ Bm fun τ => wt 0 * lev T v τ 0 0 ^ 2 + ∑ n ∈ range N, wt (n + 1) * ∫ (x : ℕ → ℝ≥0), (lev T v τ (n + 1) x - lev T v τ n x) ^ 2 ∂iid Mu -/ fun_prop
lemma cost_lev (hw : ∀ n, 0 < wt n) (T : ℝ≥0) : ∫ τ in Set.Ico (0 : ℝ) T, cost wt N (lev T v τ) ≤ gains wt N v := by
  lin [cost]
  --> ⊢ (wt 0 * ∫ (a : ℝ) in Set.Ico 0 ↑T, lev T v a 0 0 ^ 2) + ∑ x ∈ range N, wt (x + 1) * ∫ (a : ℝ) in Set.Ico 0 ↑T, ∫ (x_1 : ℕ → ℝ≥0), (lev T v a (x + 1) x_1 - lev T v a x x_1) ^ 2 ∂iid Mu ≤ gains wt N v
  refine add_le_of_nonpos_of_le (by simp [lev, cap, rmax, int_lt]) (sum_le_sum fun n _ => ?_)
  --> n : ℕ;  x✝ : n ∈ range N
  --> ⊢ wt (n + 1) * ∫ (a : ℝ) in Set.Ico 0 ↑T, ∫ (x : ℕ → ℝ≥0), (lev T v a (n + 1) x - lev T v a n x) ^ 2 ∂iid Mu ≤ wt (n + 1) * ∫ (x : ℕ → ℝ≥0), gain x v n ∂iid Mu
  rw [int_swap]; refine mul_le_mul_of_nonneg_left (integral_mono bi (gain_int1 v n) fun x => ?_) (hw _).le
  --> x : ℕ → ℝ≥0
  --> ⊢ ∫ (x_1 : ℝ) in Set.Ico 0 ↑T, (lev T v x_1 (n + 1) x - lev T v x_1 n x) ^ 2 ≤ gain x v n
  have := cap_gain T v n x
  --> this : 0 ≤ cap T v (n + 1) x - cap T v n x ∧ cap T v (n + 1) x - cap T v n x ≤ min (gain x v n) ↑T
  refine (int_mono (g := fun τ => lev T v τ (n + 1) x - lev T v τ n x) (fun τ => by simp only [lev]; split_ifs <;> linarith [this.1])).trans ?_
  --> ⊢ ∫ (x_1 : ℝ) in Set.Ico 0 ↑T, lev T v x_1 (n + 1) x - lev T v x_1 n x ∂ℙ ≤ gain x v n
  lin [lev, int_lt (cap_mem ..)]; /-> ⊢ cap T v (n + 1) x - cap T v n x ≤ gain x v n -/ grind

variable [IsFiniteMeasure Q]
lemma Bm.mul_int {f : Z → ℝ} (h : Bm ρ) (k : Integrable f Q) : Integrable (fun z => ρ z * f z) Q :=
  k.mul_of_top_right h.lp
lemma nuclear (hw : ∀ n, 0 < wt n) (hR : 0 ≤ R) (hρ : Bm ρ) (mX : Measurable X) (mY : Measurable Y) (hX : Lin Q X) (hY : Lin Q Y)
    (h : OpBd wt N (fun f g => ∫ z, ρ z * (f (X z) * g (Y z)) ∂Q) R) (hv : Bar v) (hu : Bar u) {l e e'} (hl : 0 < l)
    (he : 0 < e) (he' : 0 < e') : |∫ z, ρ z * max (rmax (X z) v N) (rmax (Y z) u N) ∂Q| ≤
    R * ((wt 0 * e + (l + 16 / 7 / e) * gains wt N v + (wt 0 * e' + (1 / l + 16 / 7 / e') * gains wt N u)) / 2) := by
  refine le_of_tendsto' (tendsto_integral_of_dominated_convergence (F := fun T z => ρ z * max (cap T v N (X z)) (cap T u N (Y z))) _
    (fun _ => Integrable.aestronglyMeasurable bi) (hρ.mul_int ((rmax_int hX (fun k => integrable_const (v k)) N).sup
    (rmax_int hY (fun k => integrable_const (u k)) N))).norm (fun T => .of_forall fun z => ?_) (.of_forall fun z => ?_)).abs fun T => ?_
  --> T : ℕ;  z : Z
  --> ⊢ ‖ρ z * max (cap (↑T) v N (X z)) (cap (↑T) u N (Y z))‖ ≤ ‖ρ z * ((fun z => rmax (X z) v N) ⊔ fun z => rmax (Y z) u N) z‖
  · simp only [norm_mul]; gcongr; /-> ⊢ ‖max (cap (↑T) v N (X z)) (cap (↑T) u N (Y z))‖ ≤ ‖((fun z => rmax (X z) v N) ⊔ fun z => rmax (Y z) u N) z‖ -/ refine abs_le_abs_of_nonneg ?_ (max_le_max ?_ ?_) <;> simp [cap, rmax_nonneg]
  --> z : Z
  --> ⊢ Filter.Tendsto (fun n => ρ z * max (cap (↑n) v N (X z)) (cap (↑n) u N (Y z))) Filter.atTop (nhds (ρ z * …))
  · have k v x : Filter.Tendsto (fun T : ℕ => cap T v N x) .atTop (nhds (rmax x v N)) :=
      tendsto_atTop_of_eventually_const fun T h => min_eq_left (Nat.ceil_le.1 h)
    exact ((k ..).max (k ..)).const_mul _
  --> T : ℕ  ⊢ |∫ (a : Z), ρ a * max (cap (↑T) v N (X a)) (cap (↑T) u N (Y a)) ∂Q| ≤ …
  generalize (T : ℝ≥0) = T
  --> T : ℝ≥0  ⊢ |∫ (a : Z), ρ a * max (cap T v N (X a)) (cap T u N (Y a)) ∂Q| ≤ …
  have a1 : Adapt fun _ _ => 1 := fun _ => ⟨fp, by simp⟩
  --> a1 : Adapt fun x x_1 => 1
  have a2 v : Adapt (cap T v) := fun n => ⟨fp, fun x y h => by simp only [cap, rmax_dep v n h]⟩
  have a3 v τ : Adapt (lev T v τ) := fun n => ⟨fp, fun x y h => by simp only [lev, (a2 v n).2 x y h]⟩
  have b1 := h.am hw hR (a2 v) a1 (inv_pos.2 he)
  --> b1 : |∫ (z : Z), ρ z * (cap T v N (X z) * 1) ∂Q| ≤ R * ((e⁻¹ * cost wt N (cap T v) + (cost wt N fun x x_1 => 1) / e⁻¹) / 2)
  have b2 := h.am hw hR a1 (a2 u) he'
  --> b2 : |∫ (z : Z), ρ z * (1 * cap T u N (Y z)) ∂Q| ≤ R * (((e' * cost wt N fun x x_1 => 1) + cost wt N (cap T u) / e') / 2)
  have b3 := abs_int_le (P := volume.restrict (Set.Ico (0 : ℝ) T)) (fun τ => h.am hw hR (a3 v τ) (a3 u τ) hl) bi
  --> b3 : |∫ (x : ℝ) in Set.Ico 0 ↑T, ∫ (z : Z), ρ z * (lev T v x N (X z) * lev T u x N (Y z)) ∂Q| ≤ ∫ (x : ℝ) in Set.Ico 0 ↑T, R * ((l * cost wt N (lev T v x) + cost wt N (lev T u x) / l) / 2)
  lin [Real.norm_eq_abs] at b3; rw [int_swap] at b3
  --> b3 : |∫ (y : Z), ∫ (x : ℝ) in Set.Ico 0 ↑T, ρ y * (lev T v x N (X y) * lev T u x N (Y y)) ∂Q| ≤ R * (((l * ∫ (a : ℝ) in Set.Ico 0 ↑T, cost wt N (lev T v a)) + (∫ (a : ℝ) in Set.Ico 0 ↑T, cost wt N (lev T u a)) / l) / 2)
  have k x y : ∫ τ in Set.Ico (0 : ℝ) T, lev T v τ N x * lev T u τ N y =
      cap T v N x + cap T u N y - max (cap T v N x) (cap T u N y) := by
    rw [← min_add_max, add_sub_cancel_right, ← @int_lt T (min _ _) (by simp [cap_mem])]; congr! 2; /-> ⊢ lev T v x✝ N x * lev T u x✝ N y = if x✝ < min (cap T v N x) (cap T u N y) then 1 else 0 -/ grind [lev]
  lin [k] at b3; lin [mul_sub, mul_add (ρ _)] at b3
  --> b3 : |∫ (x : Z), ρ x * cap T v N (X x) ∂Q + ∫ (x : Z), ρ x * cap T u N (Y x) ∂Q - ∫ (x : Z), ρ x * max (cap T v N (X x)) (cap T u N (Y x)) ∂Q| ≤ …
  grw [cost_cap hw hv] at b1; grw [cost_cap hw hu] at b2; grw [cost_lev hw, cost_lev hw] at b3
  --> b1 : … ≤ R * ((e⁻¹ * (16 / 7 * gains wt N v) + (cost wt N fun x x_1 => 1) / e⁻¹) / 2)
  --> b2 : … ≤ R * (((e' * cost wt N fun x x_1 => 1) + 16 / 7 * gains wt N u / e') / 2)
  --> b3 : … ≤ R * ((l * gains wt N v + gains wt N u / l) / 2)
  simp [cost] at b1 b2
  --> b1 : |∫ (z : Z), ρ z * cap T v N (X z) ∂Q| ≤ R * ((e⁻¹ * (16 / 7 * gains wt N v) + wt 0 * e) / 2)
  --> b2 : |∫ (z : Z), ρ z * cap T u N (Y z) ∂Q| ≤ R * ((e' * wt 0 + 16 / 7 * gains wt N u / e') / 2)
  rw [abs_le] at b1 b2 b3 ⊢; constructor
  --> b3 : -(R * …) ≤ ∫ (x : Z), ρ x * cap T v N (X x) ∂Q + ∫ (x : Z), ρ x * cap T u N (Y x) ∂Q - ∫ (x : Z), ρ x * max (cap T v N (X x)) (cap T u N (Y x)) ∂Q ∧ ∫ (x : Z), ρ x * cap T v N (X x) ∂Q + ∫ (x : Z), ρ x * cap T u N (Y x) ∂Q - ∫ (x : Z), ρ x * max (cap T v N (X x)) (cap T u N (Y x)) ∂Q ≤ R * ((l * gains wt N v + gains wt N u / l) / 2)
  --> b1 : -(R * …) ≤ ∫ (z : Z), ρ z * cap T v N (X z) ∂Q ∧ ∫ (z : Z), ρ z * cap T v N (X z) ∂Q ≤ R * ((e⁻¹ * (16 / 7 * gains wt N v) + wt 0 * e) / 2)
  --> b2 : -(R * …) ≤ ∫ (z : Z), ρ z * cap T u N (Y z) ∂Q ∧ ∫ (z : Z), ρ z * cap T u N (Y z) ∂Q ≤ R * ((e' * wt 0 + 16 / 7 * gains wt N u / e') / 2)
  --> ⊢ -(R * …) ≤ ∫ (a : Z), ρ a * max (cap T v N (X a)) (cap T u N (Y a)) ∂Q
  · linear_combination b1.1 + b2.1 + b3.2
  --> b3 : -(R * …) ≤ ∫ (x : Z), ρ x * cap T v N (X x) ∂Q + ∫ (x : Z), ρ x * cap T u N (Y x) ∂Q - ∫ (x : Z), ρ x * max (cap T v N (X x)) (cap T u N (Y x)) ∂Q ∧ ∫ (x : Z), ρ x * cap T v N (X x) ∂Q + ∫ (x : Z), ρ x * cap T u N (Y x) ∂Q - ∫ (x : Z), ρ x * max (cap T v N (X x)) (cap T u N (Y x)) ∂Q ≤ R * ((l * gains wt N v + gains wt N u / l) / 2)
  --> b1 : -(R * …) ≤ ∫ (z : Z), ρ z * cap T v N (X z) ∂Q ∧ ∫ (z : Z), ρ z * cap T v N (X z) ∂Q ≤ R * ((e⁻¹ * (16 / 7 * gains wt N v) + wt 0 * e) / 2)
  --> b2 : -(R * …) ≤ ∫ (z : Z), ρ z * cap T u N (Y z) ∂Q ∧ ∫ (z : Z), ρ z * cap T u N (Y z) ∂Q ≤ R * ((e' * wt 0 + 16 / 7 * gains wt N u / e') / 2)
  --> ⊢ ∫ (a : Z), ρ a * max (cap T v N (X a)) (cap T u N (Y a)) ∂Q ≤ R * ((wt 0 * e + (l + 16 / 7 / e) * gains wt N v + (wt 0 * e' + (1 / l + 16 / 7 / e') * gains wt N u)) / 2)
  · linear_combination b1.2 + b2.2 + b3.1

def tr (w : Wt) : Wt := fun c => w c.swap
lemma mp_tr : MP tr PW PW := mp_comp _ _ Prod.swap_injective (by simp [rt, eq_comm])
lemma V_box (N w i j) : V (box N) w i j = if i < N ∧ j < N then w (i, j) + max (V (box N) w (i + 1) j) (V (box N) w i (j + 1)) else 0 := by
  rw [V]; /-> ⊢ (if (i, j) ∈ box N then … else 0) = if i < N ∧ j < N then ↑(w (i, j)) + max (V (box N) w (i + 1) j) (V (box N) w i (j + 1)) else 0 -/ simp [box]
lemma V_tr (N w i j) : V (box N) (tr w) i j = V (box N) w j i := by
  induction i, j using V.induct (box N) <;> rw [V_box, V_box N w] <;> grind [box, tr]
def bar (N : ℕ) (w : Wt) (k : ℕ) := V (box N) w 0 k - V (box N) w 0 0
lemma bar_bar (N w) : Bar (bar N w) := ⟨sub_self _, fun n => by
  --> ⊢ bar N w (n + 1) ≤ bar N w n
  have := V_box N w 0 n; have := V_box N w 0 (n + 1); have := (w (0, n)).coe_nonneg; /-> this✝¹ : V (box N) w 0 n = if 0 < N ∧ n < N then ↑(w (0, n)) + max (V (box N) w (0 + 1) n) (V (box N) w 0 (n + 1)) else 0;  this✝ : V (box N) w 0 (n + 1) = if 0 < N ∧ n + 1 < N then ↑(w (0, n + 1)) + max (V (box N) w (0 + 1) (n + 1)) (V (box N) w 0 (n + 1 + 1)) else 0;  this : 0 ≤ ↑(w (0, n)) -/ grind [bar]⟩
def hh (N : ℕ) (x y : Sq) (w : Wt) := max (rmax x (V (box N) w 0) N) (rmax y (V (box N) (tr w) 0) N)
lemma hh_eq (N x y w) : hh N x y w - V (box N) w 0 0 = max (rmax x (bar N w) N) (rmax y (bar N (tr w)) N) := by
  have k x w n : rmax x (bar N w) (n + 1) = rmax x (V (box N) w 0) (n + 1) - V (box N) w 0 0 := by
    induction n with
    --> ⊢ rmax x (bar N w) (0 + 1) = rmax x (V (box N) w 0) (0 + 1) - V (box N) w 0 0
    | zero => simp [rmax, bar, add_nonneg, V_nonneg]
    --> ih : rmax x (bar N w) (n + 1) = rmax x (V (box N) w 0) (n + 1) - V (box N) w 0 0
    --> ⊢ rmax x (bar N w) (n + 1 + 1) = rmax x (V (box N) w 0) (n + 1 + 1) - V (box N) w 0 0
    | succ n ih => rw [rmax, ih, rmax.eq_2 _ _ (n + 1), bar]; /-> ⊢ max (rmax x (V (box N) w 0) (n + 1) - V (box N) w 0 0) (∑ k ∈ range (n + 1 + 1), ↑(x k) + (V (box N) w 0 (n + 1) - V (box N) w 0 0)) = max (rmax x (V (box N) w 0) (n + 1)) (∑ k ∈ range (n + 1 + 1), ↑(x k) + V (box N) w 0 (n + 1)) - V (box N) w 0 0 -/ grind
  cases N
  --> k : ∀ (x : Sq) (w : Wt) (n : ℕ), rmax x (bar 0 w) (n + 1) = rmax x (V (box 0) w 0) (n + 1) - V (box 0) w 0 0
  --> ⊢ hh 0 x y w - V (box 0) w 0 0 = max (rmax x (bar 0 w) 0) (rmax y (bar 0 (tr w)) 0)
  · rw [V_box]; /-> ⊢ (hh 0 x y w - if 0 < 0 ∧ 0 < 0 then ↑(w (0, 0)) + max (V (box 0) w (0 + 1) 0) (V (box 0) w 0 (0 + 1)) else 0) = … -/ simp [hh, rmax]
  --> k : ∀ (x : Sq) (w : Wt) (n : ℕ), rmax x (bar (n✝ + 1) w) (n + 1) = rmax x (V (box (n✝ + 1)) w 0) (n + 1) - V (box (n✝ + 1)) w 0 0
  --> ⊢ hh (n✝ + 1) x y w - V (box (n✝ + 1)) w 0 0 = max (rmax x (bar (n✝ + 1) w) (n✝ + 1)) (rmax y (bar (n✝ + 1) (tr w)) (n✝ + 1))
  · rw [k, k, V_tr, hh, max_sub_sub_right]
lemma hh_int (hX : Lin Q X) (hY : Lin Q Y) : Integrable (fun p => hh N (X p.1) (Y p.1) p.2) (Q.prod PW) :=
  (rmax_int (fun k => (hX k).comp_fst _) (fun k => (V_int _ 0 k).comp_snd _) N).sup
    (rmax_int (fun k => (hY k).comp_fst _) (fun k => (mp_tr.integrable_comp_of_integrable (V_int _ 0 k)).comp_snd _) N)
lemma hh_int1 (N x y) : Integrable (hh N x y) PW :=
  (rmax_int (X := fun _ => x) (by simp [Lin]) (V_int _ 0) N).sup
    (rmax_int (X := fun _ => y) (by simp [Lin]) (fun k => mp_tr.integrable_comp_of_integrable (V_int _ 0 k)) N)
def HBd (wt : ℕ → ℝ) (N : ℕ) (H : ℝ) := ∃ l e F : Wt → ℝ, Integrable F PW ∧ ∫ w, F w ∂PW ≤ H ∧ ∀ w,
  0 < l w ∧ 0 < e w ∧ 1 / l w = l (tr w) ∧ wt 0 * e w + (l w + 16 / 7 / e w) * gains wt N (bar N w) = F w

lemma pair_h (hw : ∀ n, 0 < wt n) (hR : 0 ≤ R) (hρ : Bm ρ) (mX : Measurable X) (mY : Measurable Y) (hX : Lin Q X) (hY : Lin Q Y)
    (h : OpBd wt N (fun f g => ∫ z, ρ z * (f (X z) * g (Y z)) ∂Q) R) (hH : HBd wt N H) :
    |∫ z, ρ z * ∫ w, hh N (X z) (Y z) w ∂PW ∂Q - (∫ z, ρ z ∂Q) * EV (box N)| ≤ R * H := by
  obtain ⟨l, e, F, i, b, k⟩ := hH
  --> l e F : Wt → ℝ;  i : Integrable F PW;  b : ∫ (w : Wt), F w ∂PW ≤ H
  --> k : ∀ (w : Wt), 0 < l w ∧ 0 < e w ∧ 1 / l w = l (tr w) ∧ wt 0 * e w + (l w + 16 / 7 / e w) * gains wt N (bar N w) = F w
  have i' : Integrable (fun w => F (tr w)) PW := mp_tr.integrable_comp_of_integrable i
  rw [← integral_mul_const, ← integral_sub (hρ.mul_int (hh_int hX hY).integral_prod_left) bi]
  --> ⊢ |∫ (a : Z), ρ a * ∫ (y : Wt), hh N (X (a, y).1) (Y (a, y).1) (a, y).2 ∂PW - ρ a * EV (box N) ∂Q| ≤ R * H
  simp only [← mul_sub, EV, ← integral_sub (hh_int1 ..) (V_int ..)]
  --> ⊢ |∫ (a : Z), ρ a * ∫ (a_1 : Wt), hh N (X a) (Y a) a_1 - V (box N) a_1 0 0 ∂PW ∂Q| ≤ R * H
  simp only [← integral_const_mul]
  --> ⊢ |∫ (a : Z), ∫ (a_1 : Wt), ρ a * (hh N (X a) (Y a) a_1 - V (box N) a_1 0 0) ∂PW ∂Q| ≤ R * H
  rw [integral_integral_swap (by exact (hρ.comp measurable_fst).mul_int ((hh_int hX hY).sub ((V_int ..).comp_snd _)))]
  --> ⊢ |∫ (y : Wt), ∫ (x : Z), ρ x * (hh N (X x) (Y x) y - V (box N) y 0 0) ∂Q ∂PW| ≤ R * H
  refine (abs_int_le (g := fun w => R * ((F w + F (tr w)) / 2)) (fun w => ?_) (((i.add i').div_const _).const_mul _)).trans ?_
  --> w : Wt  ⊢ |∫ (x : Z), ρ x * (hh N (X x) (Y x) w - V (box N) w 0 0) ∂Q| ≤ R * ((F w + F (tr w)) / 2)
  · simp only [hh_eq, ← (k _).2.2.2, ← (k w).2.2.1]
    --> ⊢ |∫ (x : Z), ρ x * max (rmax (X x) (bar N w) N) (rmax (Y x) (bar N (tr w)) N) ∂Q| ≤ R * ((wt 0 * e w + (l w + 16 / 7 / e w) * gains wt N (bar N w) + (wt 0 * e (tr w) + (1 / l w + 16 / 7 / e (tr w)) * gains wt N (bar N (tr w)))) / 2)
    exact nuclear hw hR hρ mX mY hX hY h (bar_bar ..) (bar_bar ..) (k w).1 (k _).2.1 (k _).2.1
  --> ⊢ ∫ (x : Wt), R * ((F x + F (tr x)) / 2) ∂PW ≤ R * H
  · lin [integral_add i i', ← mp_int mp_tr i.1]; /-> ⊢ R * ((∫ (a : Wt), F a ∂PW + ∫ (a : Wt), F a ∂PW) / 2) ≤ R * H -/ nlinarith

def nx (b : Bool) (s x w : ℝ≥0) : ℝ≥0 := if b then s - x + w else s
@[fun_prop] lemma nx_meas {s x w : Z → ℝ≥0} (b) (_ : Measurable s) (_ : Measurable x) (_ : Measurable w) :
    Measurable fun z => nx b (s z) (x z) (w z) := by unfold nx; /-> ⊢ Measurable fun z => if b = true then s z - x z + w z else s z -/ fun_prop
def out (b : Bool) (s : ℝ≥0) (x w : Sq) : Sq
  | 0 => nx b (x 0) s (w 0)
  | n + 1 => out b (nx b s (x 0) (w 0)) (tl x) (tl w) n
lemma out_eq (b s x w) : out b s x w = cons (nx b (x 0) s (w 0)) (out b (nx b s (x 0) (w 0)) (tl x) (tl w)) := by
  ext1 n; /-> n : ℕ  ⊢ out b s x w n = cons (nx b (x 0) s (w 0)) (out b (nx b s (x 0) (w 0)) (tl x) (tl w)) n -/ cases n <;> rfl
@[fun_prop] lemma out_meas {s : Z → ℝ≥0} (b) (hs : Measurable s) (hX : Measurable X) (hY : Measurable Y) :
    Measurable fun z => out b (s z) (X z) (Y z) := measurable_pi_iff.2 fun n => by
  --> ⊢ Measurable fun x => out b (s x) (X x) (Y x) n
  induction n generalizing s X Y with
  --> ⊢ Measurable fun x => out b (s x) (X x) (Y x) 0
  | zero => unfold out; /-> ⊢ Measurable fun x => nx b (X x 0) (s x) (Y x 0) -/ fun_prop
  --> ih : ∀ {X Y : Z → Sq} {s : Z → ℝ≥0}, Measurable s → Measurable X → Measurable Y → Measurable fun x => out b (s x) (X x) (Y x) n
  --> ⊢ Measurable fun x => out b (s x) (X x) (Y x) (n + 1)
  | succ n ih => unfold out; /-> ⊢ Measurable fun x => out b (nx b (s x) (X x 0) (Y x 0)) (tl (X x)) (tl (Y x)) n -/ apply ih <;> fun_prop
lemma nx_coe (s x w) : (nx true s x w : ℝ) = max (s - x : ℝ) 0 + w := rfl
lemma nx_int {s x w : Z → ℝ≥0} (a : Integrable (fun z => (s z : ℝ)) Q) (b : Integrable (fun z => (x z : ℝ)) Q)
    (c : Integrable (fun z => (w z : ℝ)) Q) : Integrable (fun z => (nx true (s z) (x z) (w z) : ℝ)) Q := (a.sub b).pos_part.add c
lemma out_lin {s : Z → ℝ≥0} (hs : Integrable (fun z => (s z : ℝ)) Q) (hX : Lin Q X) (hY : Lin Q Y) :
    Lin Q fun z => out true (s z) (X z) (Y z) := fun n => by
  --> ⊢ Integrable (fun z => ↑((fun z => out true (s z) (X z) (Y z)) z n)) Q
  induction n generalizing s X Y with
  --> ⊢ Integrable (fun z => ↑((fun z => out true (s z) (X z) (Y z)) z 0)) Q
  | zero => exact nx_int (hX 0) hs (hY 0)
  --> ih : ∀ {X Y : Z → Sq} {s : Z → ℝ≥0}, Integrable (fun z => ↑(s z)) Q → Lin Q X → Lin Q Y → Integrable (fun z => ↑((fun z => out true (s z) (X z) (Y z)) z n)) Q
  --> ⊢ Integrable (fun z => ↑((fun z => out true (s z) (X z) (Y z)) z (n + 1))) Q
  | succ n ih => exact ih (nx_int hs (hX 0) (hY 0)) (fun _ => hX _) fun _ => hY _
lemma rmax_succ (h : 0 ≤ v 0) (x n) : rmax x v (n + 1) = x 0 + max (v 0) (rmax (tl x) (tl v) n) := by
  induction n with
  --> ⊢ rmax x v (0 + 1) = ↑(x 0) + max (v 0) (rmax (tl x) (tl v) 0)
  | zero => simp [rmax, h, add_nonneg]
  --> ih : rmax x v (n + 1) = ↑(x 0) + max (v 0) (rmax (tl x) (tl v) n)
  --> ⊢ rmax x v (n + 1 + 1) = ↑(x 0) + max (v 0) (rmax (tl x) (tl v) (n + 1))
  | succ n ih => rw [rmax, ih, rmax, sum_range_succ']; simp only [tl]; /-> ⊢ max (↑(x 0) + max (v 0) (rmax (tl x) (tl v) n)) (∑ k ∈ range (n + 1), ↑(x (k + 1)) + ↑(x 0) + v (n + 1)) = ↑(x 0) + max (v 0) (max (rmax (tl x) (tl v) n) (∑ k ∈ range (n + 1), ↑(x (k + 1)) + v (n + 1))) -/ grind
lemma rmax_out (s : ℝ≥0) (x w : Sq) (hu : ∀ k, 0 ≤ u k) (h0 : v N = 0) (h : ∀ k < N, v k = w k + max (u k) (v (k + 1))) :
    max (s + v 0) (rmax x v N) = s + rmax (out true s x w) u N := by
  induction N generalizing s x w u v with
  --> h0 : v 0 = 0;  h : ∀ k < 0, v k = ↑(w k) + max (u k) (v (k + 1))
  --> ⊢ max (↑s + v 0) (rmax x v 0) = ↑s + rmax (out true s x w) u 0
  | zero => simp [rmax, h0]
  | succ n ih =>
    --> n : ℕ
    --> ih : ∀ {v u : ℕ → ℝ} (s : ℝ≥0) (x w : Sq), (∀ (k : ℕ), 0 ≤ u k) → v n = 0 → (∀ k < n, v k = ↑(w k) + max (u k) (v (k + 1))) → max (↑s + v 0) (rmax x v n) = ↑s + rmax (out true s x w) u n
    --> h0 : v (n + 1) = 0;  h : ∀ k < n + 1, v k = ↑(w k) + max (u k) (v (k + 1))
    --> ⊢ max (↑s + v 0) (rmax x v (n + 1)) = ↑s + rmax (out true s x w) u (n + 1)
    have a := @ih (tl v) (tl u) (nx true s (x 0) (w 0)) (tl x) (tl w) (fun _ => hu _) h0 fun k _ => h _ (by omega)
    --> a : max (↑(nx true s (x 0) (w 0)) + tl v 0) (rmax (tl x) (tl v) n) = ↑(nx true s (x 0) (w 0)) + rmax (out true (nx true s (x 0) (w 0)) (tl x) (tl w)) (tl u) n
    have b := h 0 (by omega); have := hu 0
    --> b : v 0 = ↑(w 0) + max (u 0) (v (0 + 1));  this : 0 ≤ u 0
    rw [rmax_succ this, rmax_succ (by rw [b]; positivity), out_eq, tl_cons, cons_zero, nx_coe]
    --> ⊢ max (↑s + v 0) (↑(x 0) + max (v 0) (rmax (tl x) (tl v) n)) = ↑s + (max (↑(x 0) - ↑s) 0 + ↑(w 0) + max (u 0) (rmax (out true (nx true s (x 0) (w 0)) (tl x) (tl w)) (tl u) n))
    rw [nx_coe, tl] at a; clear h ih; /-> a : max (max (↑s - ↑(x 0)) 0 + ↑(w 0) + v (0 + 1)) (rmax (tl x) (tl v) n) = max (↑s - ↑(x 0)) 0 + ↑(w 0) + … -/ grind
abbrev Hook := ℝ≥0 × Sq × Sq
abbrev PH : Measure Hook := (ex (1 / 3)).prod ((iid (ex 1)).prod (iid (ex 1)))
abbrev PX := (iid Mu).prod (iid Mu)
abbrev next (x y : Sq) (c : ℝ≥0) (w : Sq) := out true (nx true (y 0) (x 0) c) (tl x) w
def inn (w : Wt) : Wt := fun c => w (c.1 + 1, c.2 + 1)
lemma hh_succ (N x y w) : hh (N + 1) x y w = max (x 0 : ℝ) (y 0) + w (0, 0) +
    hh N (next x y (w (0, 0)) fun k => w (0, k + 1)) (next y x (w (0, 0)) fun k => w (k + 1, 0)) (inn w) := by
  have e w i j : V (box (N + 1)) w (i + 1) (j + 1) = V (box N) (inn w) i j := by
    induction i, j using V.induct (box N) <;> rw [V_box, V_box N] <;> grind [box, inn]
  have k s x w := rmax_out (N := N) (v := tl (V (box (N + 1)) w 0)) s x (fun k => w (0, k + 1)) (V_nonneg (box N) (inn w) 0)
    (by rw [tl, V_box]; simp) fun k h => by rw [tl, V_box, e]; /-> s : ℝ≥0;  k : ℕ;  h : k < N  ⊢ (if 0 < N + 1 ∧ k + 1 < N + 1 then ↑(w (0, k + 1)) + max (V (box N) (inn w) 0 k) (V (box (N + 1)) w 0 (k + 1 + 1)) else 0) = ↑(w (0, k + 1)) + max (V (box N) (inn w) 0 k) (tl (V (box (N + 1)) w 0) (k + 1)) -/ simp [h, tl]
  --> k : ∀ (s : ℝ≥0) (x : Sq) (w : Wt), max (↑s + tl (V (box (N + 1)) w 0) 0) (rmax x (tl (V (box (N + 1)) w 0)) N) = ↑s + rmax (out true s x fun k => w (0, k + 1)) (V (box N) (inn w) 0) N
  have a := k (nx true (y 0) (x 0) (w (0, 0))) (tl x) w
  --> a : max (↑(nx true (y 0) (x 0) (w (0, 0))) + tl (V (box (N + 1)) w 0) 0) (rmax (tl x) (tl (V (box (N + 1)) w 0)) N) = ↑(nx true (y 0) (x 0) (w (0, 0))) + rmax (out true (nx true (y 0) (x 0) (w (0, 0))) (tl x) fun k => w (0, k + 1)) (V (box N) (inn w) 0) N
  have b := k (nx true (x 0) (y 0) (w (0, 0))) (tl y) (tr w)
  --> b : max (↑(nx true (x 0) (y 0) (w (0, 0))) + tl (V (box (N + 1)) (tr w) 0) 0) (rmax (tl y) (tl (V (box (N + 1)) (tr w) 0)) N) = ↑(nx true (x 0) (y 0) (w (0, 0))) + rmax (out true (nx true (x 0) (y 0) (w (0, 0))) (tl y) fun k => tr w (0, k + 1)) (V (box N) (inn (tr w)) 0) N
  rw [hh, hh, rmax_succ (V_nonneg ..), rmax_succ (V_nonneg ..), V_tr, V_box, next, next]
  change _ = _ + rmax (out _ _ _ fun k => w (k + 1, 0)) (V _ (tr (inn w)) 0) N at b
  --> b : … = ↑(nx true (x 0) (y 0) (w (0, 0))) + rmax (out true (nx true (x 0) (y 0) (w (0, 0))) (tl y) fun k => w (k + 1, 0)) (V (box N) (tr (inn w)) 0) N
  --> ⊢ (long)
  generalize rmax (out _ _ _ _) _ N = p at a ⊢; generalize rmax (out _ _ _ _) _ N = q at b ⊢
  --> p : ℝ;  a : … = ↑(nx true (y 0) (x 0) (w (0, 0))) + p;  q : ℝ
  --> b : … = ↑(nx true (x 0) (y 0) (w (0, 0))) + q
  --> ⊢ max (↑(x 0) + max (if 0 < N + 1 ∧ 0 < N + 1 then ↑(w (0, 0)) + max (V (box (N + 1)) w (0 + 1) 0) (V (box (N + 1)) w 0 (0 + 1)) else 0) (rmax (tl x) (tl (V (box (N + 1)) w 0)) N)) (↑(y 0) + max (if 0 < N + 1 ∧ 0 < N + 1 then ↑(w (0, 0)) + max (V (box (N + 1)) w (0 + 1) 0) (V (box (N + 1)) w 0 (0 + 1)) else 0) (rmax (tl y) (tl (V (box (N + 1)) (tr w) 0)) N)) = max ↑(x 0) ↑(y 0) + ↑(w (0, 0)) + max p q
  simp only [tl, V_tr, nx_coe, zero_add] at a b ⊢; rw [if_pos (by simp)]; clear k e; /-> a : max (max (↑(y 0) - ↑(x 0)) 0 + ↑(w (0, 0)) + V (box (N + 1)) w 0 1) … = max (↑(y 0) - ↑(x 0)) 0 + ↑(w (0, 0)) + p;  b : max (max (↑(x 0) - ↑(y 0)) 0 + ↑(w (0, 0)) + V (box (N + 1)) w 1 0) … = max (↑(x 0) - ↑(y 0)) 0 + ↑(w (0, 0)) + q  ⊢ max (↑(x 0) + max (↑(w (0, 0)) + max (V (box (N + 1)) w 1 0) (V (box (N + 1)) w 0 1)) …) (↑(y 0) + max (↑(w (0, 0)) + max (V (box (N + 1)) w 1 0) (V (box (N + 1)) w 0 1)) …) = … -/ grind (splits := 40)
lemma next_lin {c : Z → ℝ≥0} {W} (hX : Lin Q X) (hY : Lin Q Y) (hc : Integrable (fun z => (c z : ℝ)) Q) (hW : Lin Q W) :
    Lin Q fun z => next (X z) (Y z) (c z) (W z) := out_lin (nx_int (hY 0) (hX 0) hc) (fun _ => hX _) hW
lemma hook_lin {T : Z → Hook} (h : MP T Q PH) (hX : Lin Q X) (hY : Lin Q Y) :
    (Lin Q fun z => next (X z) (Y z) (T z).1 (T z).2.1) ∧ Lin Q fun z => next (Y z) (X z) (T z).1 (T z).2.2 :=
  have c := h.integrable_comp_of_integrable ((ex_int (by norm_num)).comp_fst _)
  ⟨next_lin hX hY c fun k => h.integrable_comp_of_integrable (((lin_id one_pos k).comp_fst _).comp_snd _),
    next_lin hY hX c fun k => h.integrable_comp_of_integrable (((lin_id one_pos k).comp_snd _).comp_snd _)⟩
lemma hh_rec (N x y) : ∫ w, hh (N + 1) x y w ∂PW = max (x 0 : ℝ) (y 0) + 3 +
    ∫ h, ∫ w, hh N (next x y h.1 h.2.1) (next y x h.1 h.2.2) w ∂PW ∂PH := by
  have m : MP (fun w => ((w (0, 0), fun k => w (0, k + 1), fun k => w (k + 1, 0)), inn w)) PW (PH.prod PW) :=
    ((((measurePreserving_eval_infinitePi _ ()).prod (mp_split _ _ Sum.inl .inr (by simp [Injective]) (fun _ => rfl) fun _ => rfl)).comp
      (mp_split (fun _ => ex (1 / 3)) (Sum.elim (fun _ => ex 1) fun _ => ex 1) Sum.inl .inr (by simp [Injective]) (fun _ => rfl) fun _ => rfl)).prod (.id _)).comp
      (mp_split (Sum.elim (fun _ => ex (1 / 3)) (Sum.elim (fun _ => ex 1) fun _ => ex 1)) _
        (Sum.elim (fun _ : Unit => (0, 0)) (Sum.elim (0, · + 1) (· + 1, 0))) (fun c : ℕ × ℕ => (c.1 + 1, c.2 + 1))
        (by simp [Injective]) (by simp [rt]) (by simp [rt]))
  have l := hook_lin (X := fun _ => x) (Y := fun _ => y) (.id _) (by simp [Lin]) (by simp [Lin])
  --> l : (Lin PH fun z => next x y (id z).1 (id z).2.1) ∧ Lin PH fun z => next y x (id z).1 (id z).2.2
  have i := hh_int (N := N) l.1 l.2
  --> i : Integrable (fun p => hh N (next x y (id p.1).1 (id p.1).2.1) (next y x (id p.1).1 (id p.1).2.2) p.2) (PH.prod PW)
  have c := coord_int _ (rt_pos (0, 0))
  --> c : Integrable (fun w => ↑(w (0, 0))) (infinitePi fun c => ex (rt c))
  simp only [hh_succ]
  --> ⊢ ∫ (w : Wt), max ↑(x 0) ↑(y 0) + ↑(w (0, 0)) + hh N (next x y (w (0, 0)) fun k => w (0, k + 1)) (next y x (w (0, 0)) fun k => w (k + 1, 0)) (inn w) ∂PW = …
  rw [integral_add fp (by exact m.integrable_comp_of_integrable i), integral_add fp c, int_const]; congr 1
  --> ⊢ (max ↑(x 0) ↑(y 0) + ∫ (a : ℕ × ℕ → ℝ≥0), ↑(a (0, 0)) ∂infinitePi fun c => ex (rt c)) = max ↑(x 0) ↑(y 0) + 3
  · rw [← mp_int (measurePreserving_eval_infinitePi (ex <| rt ·) (0, 0)) (f := NNReal.toReal)]; /-> ⊢ max ↑(x 0) ↑(y 0) + ∫ (y : ℝ≥0), ↑y ∂ex (rt (0, 0)) = max ↑(x 0) ↑(y 0) + 3 -/ simp [ex_mean, rt]
  --> ⊢ ∫ (a : Wt), hh N (next x y (a (0, 0)) fun k => a (0, k + 1)) (next y x (a (0, 0)) fun k => a (k + 1, 0)) (inn a) ∂PW = …
  · exact (mp_int m i.1).symm.trans (integral_prod _ i)

def piF (ρ : Sq → Sq → ℝ) (f g : Sq → ℝ) := ∫ z, ρ z.1 z.2 * (f z.1 * g z.2) ∂PX
def tF (ρ : Sq → Sq → ℝ) (f g : Sq → ℝ) :=
  ∫ z, ρ z.1.1 z.1.2 * (f (next z.1.1 z.1.2 z.2.1 z.2.2.1) * g (next z.1.2 z.1.1 z.2.1 z.2.2.2)) ∂PX.prod PH
theorem growth {ρ : ℕ → Sq → Sq → ℝ} {m r R0 : ℝ} {K : ℕ} (hw : ∀ n, 0 < wt n) (hR : 0 ≤ R) (hR0 : 0 ≤ R0)
    (hρ : ∀ N, Bm fun z : Sq × Sq => ρ N z.1 z.2) (hm : ∀ N, ∫ z, ρ N z.1 z.2 ∂PX = m)
    (hr : ∀ N, ∫ z, ρ (N + 1) z.1 z.2 * (max (z.1 0 : ℝ) (z.2 0) + 3) ∂PX = r) (h0 : ∀ N, OpBd wt N (piF (ρ N)) R0)
    (h1 : ∀ N, OpBd wt N (fun f g => tF (ρ (N + 1)) f g - piF (ρ N) f g) R) (hH : ∀ N ≥ K, HBd wt N H) :
    ∃ C, ∀ N : ℕ, |m * EV (box N) - r * N| ≤ R * H * N + C := by
  have x : Lin PX (·.1) := fun k => (lin_id (by norm_num) k).comp_fst _
  have y : Lin PX (·.2) := fun k => (lin_id (by norm_num) k).comp_snd _
  have x' k := (x k).comp_fst PH
  --> x' : ∀ (k : ℕ), Integrable (fun x => ↑((fun x => x.1) x.1 k)) (PX.prod PH)
  have y' k := (y k).comp_fst PH
  --> y' : ∀ (k : ℕ), Integrable (fun x => ↑((fun x => x.2) x.1 k)) (PX.prod PH)
  obtain ⟨l, l'⟩ := hook_lin measurePreserving_snd x' y'
  --> l : Lin (PX.prod PH) fun z => next ((fun x => x.1) z.1) ((fun x => x.2) z.1) z.2.1 z.2.2.1
  --> l' : Lin (PX.prod PH) fun z => next ((fun x => x.2) z.1) ((fun x => x.1) z.1) z.2.1 z.2.2.2
  let a N := ∫ z, ρ N z.1 z.2 * ∫ w, hh N z.1 z.2 w ∂PW ∂PX
  have i N := (hρ N).mul_int (Q := PX) (hh_int (N := N) x y).integral_prod_left
  --> i : ∀ (N : ℕ), Integrable (fun z => ρ N z.1 z.2 * ∫ (y : Wt), hh N (z, y).1.1 (z, y).1.2 (z, y).2 ∂PW) PX
  have s N (hN : K ≤ N) : |a (N + 1) - r - a N| ≤ R * H := by
    have j := ((hρ (N + 1)).comp measurable_fst).mul_int (hh_int (N := N) l l').integral_prod_left
    --> j : Integrable (fun z => ρ (N + 1) z.1.1 z.1.2 * ∫ (y : Wt), hh N (next ((fun x => x.1) (z, y).1.1) ((fun x => x.2) (z, y).1.1) (z, y).1.2.1 (z, y).1.2.2.1) (next ((fun x => x.2) (z, y).1.1) ((fun x => x.1) (z, y).1.1) (z, y).1.2.1 (z, y).1.2.2.2) (z, y).2 ∂PW) (PX.prod PH)
    have e {F : Bool × (Sq × Sq) × Hook → ℝ} (h : Integrable F (Measure.count.prod (PX.prod PH))) := (integral_prod F h).trans (integral_count _)
    --> e : ∀ {F : Bool × (Sq × Sq) × Hook → ℝ}, Integrable F (Measure.count.prod (PX.prod PH)) → ∫ (z : Bool × (Sq × Sq) × Hook), F z ∂Measure.count.prod (PX.prod PH) = ∑ a, ∫ (y : (Sq × Sq) × Hook), F (a, y) ∂PX.prod PH
    have L {X Y : (Sq × Sq) × Hook → Sq} (a : Lin (PX.prod PH) X) (b : Lin (PX.prod PH) Y) :
        Lin (Measure.count.prod (PX.prod PH)) fun z : Bool × _ => if z.1 then X z.2 else Y z.2 := fun k => by
      --> X Y : (Sq × Sq) × Hook → Sq;  a : Lin (PX.prod PH) X;  b : Lin (PX.prod PH) Y;  k : ℕ
      --> ⊢ Integrable (fun z => ↑((fun z => if z.1 = true then X z.2 else Y z.2) z k)) (Measure.count.prod (PX.prod PH))
      refine (Integrable.piecewise (s := {z : Bool × _ | z.1 = true}) (measurableSet_setOf.2 fp)
        ((a k).comp_snd .count).integrableOn ((b k).comp_snd _).integrableOn).congr (.of_forall ?_)
      --> ⊢ ∀ (x : Bool × ((ℕ → ℝ≥0) × (ℕ → ℝ≥0)) × Hook), {z | z.1 = true}.piecewise (fun x => ↑(X x.2 k)) (fun x => ↑(Y x.2 k)) x = … x
      rintro ⟨_ | _, _⟩ <;> rfl
    --> L : ∀ {X Y : (Sq × Sq) × Hook → Sq}, Lin (PX.prod PH) X → Lin (PX.prod PH) Y → Lin (Measure.count.prod (PX.prod PH)) fun z => if z.1 = true then X z.2 else Y z.2
    have b : Bm fun z : Bool × (Sq × Sq) × Hook => if z.1 then ρ (N + 1) z.2.1.1 z.2.1.2 else -ρ N z.2.1.1 z.2.1.2 := fp
    have f (F : Sq × Sq → ℝ) : ∫ z, F z.1 ∂PX.prod PH = ∫ z, F z ∂PX := by simp [integral_fun_fst]
    refine (congrArg abs ?_).trans_le (pair_h hw hR b fp fp (L l x') (L l' y') (fun a b ha hb => ?_) (hH N hN))
    · rw [e b.int, e (b.mul_int (hh_int (L l x') (L l' y')).integral_prod_left)]
      simp [integral_neg, fun N => (f _).trans (hm N)]
      --> ⊢ a (N + 1) - r - a N = ∫ (y : (Sq × Sq) × Hook), ρ (N + 1) y.1.1 y.1.2 * ∫ (y_1 : Wt), hh N (next y.1.1 y.1.2 y.2.1 y.2.2.1) (next y.1.2 y.1.1 y.2.1 y.2.2.2) y_1 ∂PW ∂PX.prod PH + -∫ (a : (Sq × Sq) × Hook), ρ N a.1.1 a.1.2 * ∫ (y : Wt), hh N a.1.1 a.1.2 y ∂PW ∂PX.prod PH
      rw [← sub_eq_add_neg]; congr 1; swap; /-> ⊢ a N = ∫ (a : (Sq × Sq) × Hook), ρ N a.1.1 a.1.2 * ∫ (y : Wt), hh N a.1.1 a.1.2 y ∂PW ∂PX.prod PH -/ exact (f _).symm
      --> ⊢ a (N + 1) - r = …
      rw [integral_prod _ j, ← hr N, ← integral_sub (i _) ((hρ _).mul_int (by exact ((x 0).sup (y 0)).add (integrable_const _)))]
      simp only [hh_rec, integral_const_mul, ← mul_sub, add_sub_cancel_left]
    --> a b : ℕ → Sq → ℝ;  ha : Adapt a;  hb : Adapt b  ⊢ (long)
    · have := (ha N).1; have := (hb N).1
      --> this✝ : Bm (a N);  this : Bm (b N)  ⊢ (long)
      convert h1 N a b ha hb using 2
      dsimp only; rw [e, piF, ← f]; simp [integral_neg]; rfl; /-> ⊢ Integrable (fun z => (if z.1 = true then ρ (N + 1) z.2.1.1 z.2.1.2 else -ρ N z.2.1.1 z.2.1.2) * (a N (if z.1 = true then next z.2.1.1 z.2.1.2 z.2.2.1 z.2.2.2.1 else z.2.1.1) * b N (if z.1 = true then next z.2.1.2 z.2.1.1 z.2.2.1 z.2.2.2.2 else z.2.1.2))) (Measure.count.prod (PX.prod PH)) -/ exact bi
  have t N (hN : K ≤ N) : |a N - r * N| ≤ R * H * (N - K) + |a K - r * K| := by
    induction N, hN using Nat.le_induction with
    --> ⊢ |a K - r * ↑K| ≤ R * H * (↑K - ↑K) + |a K - r * ↑K|
    | base => simp
    --> h : K ≤ N;  ih : |a N - r * ↑N| ≤ R * H * (↑N - ↑K) + |a K - r * ↑K|
    --> ⊢ |a (N + 1) - r * ↑(N + 1)| ≤ R * H * (↑(N + 1) - ↑K) + |a K - r * ↑K|
    | succ N h ih => have := s N h; rw [abs_le] at *; push_cast; /-> ih : -(R * H * (↑N - ↑K) + |a K - r * ↑K|) ≤ a N - r * ↑N ∧ a N - r * ↑N ≤ R * H * (↑N - ↑K) + |a K - r * ↑K|;  this : -(R * H) ≤ a (N + 1) - r - a N ∧ a (N + 1) - r - a N ≤ R * H  ⊢ -(R * H * (↑N + 1 - ↑K) + |a K - r * ↑K|) ≤ a (N + 1) - r * (↑N + 1) ∧ a (N + 1) - r * (↑N + 1) ≤ R * H * (↑N + 1 - ↑K) + |a K - r * ↑K| -/ constructor <;> linarith
  obtain ⟨C, h⟩ := Filter.IsBoundedUnder.bddAbove_range (f := fun N : ℕ => |m * EV (box N) - r * N| - R * H * N)
    ⟨R0 * H - R * H * K + |a K - r * K|, Filter.eventually_map.2 <| Filter.eventually_atTop.2 ⟨K, fun N h => by
      --> N : ℕ;  h : K ≤ N
      --> ⊢ (fun x1 x2 => x1 ≤ x2) (|m * EV (box N) - r * ↑N| - R * H * ↑N) (R0 * H - R * H * ↑K + |a K - r * ↑K|)
      have u : |a N - _| ≤ _ := pair_h hw hR0 (hρ N) fp fp x y (h0 N) (hH N h)
      --> u : |a N - (∫ (z : (ℕ → ℝ≥0) × (ℕ → ℝ≥0)), ρ N z.1 z.2 ∂PX) * EV (box N)| ≤ R0 * H
      rw [hm, abs_sub_comm] at u; show _ - _ ≤ (_ : ℝ); /-> u : |m * EV (box N) - a N| ≤ R0 * H  ⊢ |m * EV (box N) - r * ↑N| - R * H * ↑N ≤ R0 * H - R * H * ↑K + |a K - r * ↑K| -/ linarith [t N h, abs_sub_le (m * EV (box N)) (a N) (r * N)]⟩⟩
  --> C : ℝ;  h : C ∈ upperBounds (Set.range fun N => |m * EV (box N) - r * ↑N| - R * H * ↑N)
  exact ⟨C, fun N => by linarith [h ⟨N, rfl⟩]⟩

end SB
end
end

section -- S.Chain

open MeasureTheory ProbabilityTheory Finset Function
open Real (exp)
open MeasureTheory.Measure (infinitePi) set_option autoImplicit false
open scoped NNReal ENNReal RealInnerProductSpace
noncomputable section
namespace SB
variable {Z ι : Type} [MeasurableSpace Z] {P : Measure Z} {f g : ℝ≥0 → ℝ≥0 → ℝ}
macro "Bm2 " f:term:max : term => `(Bm fun p : _ × _ => $f p.1 p.2)
macro "nn" : term => `(by norm_num)
macro "pz" : term => `(by positivity)
@[simp] lemma tsub_add0 (m d : ℝ≥0) : m - (d + m) = 0 := tsub_eq_zero_of_le le_add_self
def cel (b : Bool) (r : ℝ) (g : ℝ≥0 → ℝ≥0 → ℝ) (s x : ℝ≥0) := ∫ w, g (nx b s x w) (nx b x s w) ∂ex r
@[fun_prop] lemma cel_bm {g : Z → ℝ≥0 → ℝ≥0 → ℝ} {s x : Z → ℝ≥0} (b r) (_ : Bm fun p : _ × _ × _ => g p.1 p.2.1 p.2.2)
    (_ : Measurable s) (_ : Measurable x) : Bm fun z => cel b r (g z) (s z) (x z) := by unfold cel; /-> ⊢ Bm fun z => ∫ (w : ℝ≥0), g z (nx b (s z) (x z) w) (nx b (x z) (s z) w) ∂ex r -/ fun_prop
lemma cel_dual (b) (hf : Bm2 f := by fun_prop) (hg : Bm2 g := by fun_prop) :
    ∫ s, ∫ x, f s x * cel b 1 g s x ∂Mu ∂Nu = ∫ x, ∫ s, cel b 1 f s x * g s x ∂Nu ∂Mu := by
  rw [int_swap (P := Mu)]; cases b; /-> ⊢ ∫ (s : ℝ≥0), ∫ (x : ℝ≥0), f s x * cel false 1 g s x ∂Mu ∂Nu = ∫ (y : ℝ≥0), ∫ (x : ℝ≥0), cel false 1 f y x * g y x ∂Mu ∂Nu -/ simp [cel, nx]
  --> ⊢ ∫ (s : ℝ≥0), ∫ (x : ℝ≥0), f s x * cel true 1 g s x ∂Mu ∂Nu = ∫ (y : ℝ≥0), ∫ (x : ℝ≥0), cel true 1 f y x * g y x ∂Mu ∂Nu
  rw [@ex_split (1 / 8) (7 / 8) 1 nn nn nn _ ?_, @ex_split (1 / 8) (7 / 8) 1 nn nn nn _ ?_]
  --> ⊢ 7 / 8 / 1 * ∫ (d : ℝ≥0), ∫ (m : ℝ≥0), f (d + m) m * cel true 1 g (d + m) m ∂ex 1 ∂Nu + 1 / 8 / 1 * ∫ (d : ℝ≥0), ∫ (m : ℝ≥0), f m (d + m) * cel true 1 g m (d + m) ∂ex 1 ∂Mu = 7 / 8 / 1 * ∫ (d : ℝ≥0), ∫ (m : ℝ≥0), cel true 1 f (d + m) m * g (d + m) m ∂ex 1 ∂Nu + 1 / 8 / 1 * ∫ (d : ℝ≥0), ∫ (m : ℝ≥0), cel true 1 f m (d + m) * g m (d + m) ∂ex 1 ∂Mu
  · norm_num [cel, nx, integral_const_mul, integral_mul_const]
  --> ⊢ Bm fun p => cel true 1 f p.1 p.2 * g p.1 p.2
  all_goals fun_prop
lemma cel_sq (b) (hg : Bm2 g := by fun_prop) : ∫ s, ∫ x, cel b 1 g s x ^ 2 ∂Mu ∂Nu ≤ ∫ x, ∫ s, g s x ^ 2 ∂Nu ∂Mu := by
  refine (int_mono fun s => int_mono fun x => ?_).trans ((cel_dual (f := fun _ _ => 1) (g := (g · · ^ 2)) b).trans (by simp [cel])).le
  --> s x : ℝ≥0  ⊢ cel b 1 g s x ^ 2 ≤ 1 * cel b 1 (fun x1 x2 => g x1 x2 ^ 2) s x
  rw [one_mul]; /-> ⊢ cel b 1 g s x ^ 2 ≤ cel b 1 (fun x1 x2 => g x1 x2 ^ 2) s x -/ exact int_sq fp
def cen (f : ℝ≥0 → ℝ≥0 → ℝ) (s x : ℝ≥0) :=
  28 / 3 * (exp (-(3 / 4) * (s - x + (x - s) : ℝ≥0)) * (cel true (7 / 4) f s x * exp (-(1 / 12) * (min s x : ℝ≥0))))
lemma exp_le {a : ℝ} (x : ℝ≥0) (h : 0 ≤ a := by norm_num) : exp (-a * x) ≤ 1 := by simp; /-> ⊢ 0 ≤ a * ↑x -/ positivity
@[fun_prop] lemma exp_bm {a : ℝ} {x : Z → ℝ≥0} (h : 0 ≤ a) (_ : Measurable x) : Bm fun z => exp (-a * x z) :=
  ⟨fp, 1, fun _ => (Real.abs_exp _).trans_le (exp_le _ h)⟩
@[fun_prop] lemma cen_bm {s x : Z → ℝ≥0} (_ : Bm2 f) (_ : Measurable s) (_ : Measurable x) : Bm fun z => cen f (s z) (x z) := by
  unfold cen; /-> ⊢ Bm fun z => 28 / 3 * (exp (-(3 / 4) * ↑(s z - x z + (x z - s z))) * (cel true (7 / 4) f (s z) (x z) * exp (-(1 / 12) * ↑(min (s z) (x z))))) -/ fun_prop (disch := norm_num)
lemma cen_dual (hf : Bm2 f := by fun_prop) (hg : Bm2 g := by fun_prop) :
    ∫ s, ∫ x, f s x * cel true (1 / 3) g s x ∂Mu ∂Mu = ∫ s, ∫ x, cen f s x * g s x ∂Nu ∂Nu := by
  rw [@ex_split (7 / 8) (7 / 8) (7 / 4) nn nn nn _ ?_, @ex_split (1 / 8) (1 / 8) (1 / 4) nn nn nn _ ?_]
  --> ⊢ 7 / 8 / (7 / 4) * ∫ (d : ℝ≥0), ∫ (m : ℝ≥0), f (d + m) m * cel true (1 / 3) g (d + m) m ∂ex (7 / 4) ∂Mu + 7 / 8 / (7 / 4) * ∫ (d : ℝ≥0), ∫ (m : ℝ≥0), f m (d + m) * cel true (1 / 3) g m (d + m) ∂ex (7 / 4) ∂Mu = 1 / 8 / (1 / 4) * ∫ (d : ℝ≥0), ∫ (m : ℝ≥0), cen f (d + m) m * g (d + m) m ∂ex (1 / 4) ∂Nu + 1 / 8 / (1 / 4) * ∫ (d : ℝ≥0), ∫ (m : ℝ≥0), cen f m (d + m) * g m (d + m) ∂ex (1 / 4) ∂Nu
  · simp [cen, cel, nx, integral_const_mul, integral_mul_const, mul_assoc, -neg_mul, -one_div]
    have k r a b h1 h2 e f (m : Measurable f) := @ex_tilt r a b h1 h2 e f m
    --> k : ∀ (r a b : ℝ), 0 < r → 0 < b → r + a = b → ∀ (f : ℝ≥0 → ℝ), Measurable f → ∫ (x : ℝ≥0), exp (-a * ↑x) * f x ∂ex r = r / b * ∫ (x : ℝ≥0), f x ∂ex b
    --> ⊢ (long)
    simp (disch := fun_prop) only [k (1 / 8) (3 / 4) (7 / 8) nn nn nn, k (1 / 4) (1 / 12) (1 / 3) nn nn nn,
      mul_left_comm (integral _ _) (_ / _), integral_const_mul]; ring
  --> ⊢ Bm fun p => cen f p.1 p.2 * g p.1 p.2
  all_goals fun_prop
lemma cen_sq (hf : Bm2 f := by fun_prop) : ∫ s, ∫ x, cen f s x ^ 2 ∂Nu ∂Nu ≤ (∫ s, ∫ x, f s x ^ 2 ∂Mu ∂Mu) * (28 / 3) := by
  have := cen_dual (f := (f · · ^ 2)) (g := fun _ _ => 28 / 3)
  --> this : ∫ (s : ℝ≥0), ∫ (x : ℝ≥0), f s x ^ 2 * cel true (1 / 3) (fun x x_1 => 28 / 3) s x ∂Mu ∂Mu = ∫ (s : ℝ≥0), ∫ (x : ℝ≥0), cen (fun x1 x2 => f x1 x2 ^ 2) s x * (28 / 3) ∂Nu ∂Nu
  lin [cel] at this; simp only [this, ← integral_mul_const]
  --> this : (∫ (a : ℝ≥0), ∫ (a_1 : ℝ≥0), f a a_1 ^ 2 ∂Mu ∂Mu) * (28 / 3) = (∫ (a : ℝ≥0), ∫ (a_1 : ℝ≥0), cen (fun x1 x2 => f x1 x2 ^ 2) a a_1 ∂Nu ∂Nu) * (28 / 3)
  --> ⊢ … ≤ ∫ (a : ℝ≥0), ∫ (a_1 : ℝ≥0), cen (fun x1 x2 => f x1 x2 ^ 2) a a_1 * (28 / 3) ∂Nu ∂Nu
  refine int_mono fun s => int_mono fun x => ?_
  --> s x : ℝ≥0  ⊢ cen f s x ^ 2 ≤ cen (fun x1 x2 => f x1 x2 ^ 2) s x * (28 / 3)
  have k {a : ℝ} (x : ℝ≥0) (h : 0 ≤ a) : exp (-a * x) ^ 2 ≤ exp (-a * x) := pow_le_of_le_one (by positivity) (exp_le x h) (by simp)
  simp only [cen, mul_pow, cel]; grw [k _ (by norm_num), k _ (by norm_num), int_sq fp]; /-> ⊢ (28 / 3) ^ 2 * (exp (-(3 / 4) * ↑(s - x + (x - s))) * ((∫ (x_1 : ℝ≥0), f (nx true s x x_1) (nx true x s x_1) ^ 2 ∂ex (7 / 4)) * exp (-(1 / 12) * ↑(min s x)))) ≤ 28 / 3 * (exp (-(3 / 4) * ↑(s - x + (x - s))) * ((∫ (w : ℝ≥0), f (nx true s x w) (nx true x s w) ^ 2 ∂ex (7 / 4)) * exp (-(1 / 12) * ↑(min s x)))) * (28 / 3) -/ linarith

def Bes (P : Measure ℝ≥0) (e : ℕ → ℝ≥0 → ℝ) (m : ℕ) := ∀ c : ℕ → ℝ, ∫ x, (∑ p ∈ range m, c p * e p x) ^ 2 ∂P ≤ ∑ p ∈ range m, c p ^ 2
lemma le_of_sq {a b : ℝ} (h : a ^ 2 ≤ a * b) (_ : 0 ≤ b := by positivity) : a ≤ b := by by_contra!; /-> this : b < a  ⊢ False -/ nlinarith
def sh (b : Bool) (k : ℕ) := b.toNat + k
/-- A matrix product density with bounds on its left and right Gram matrices. -/
structure Sys (ι : Type) where
  (m ms L : ℕ) (e F : ℕ → ℝ≥0 → ℝ) (I : ℕ → Finset ι) (A : ℕ → ι → ℕ → ι → ℝ) (M sg : ℕ → ι → ℝ) (Pi : ι → ℝ) (t u : ℕ → ℝ) (c0 : ℝ)
  be p : Bm fun x => e p x
  bF a : Bm fun x => F a x
  se : Bes Mu e m
  sF : Bes Nu F ms
  F0 s : c0 * F 0 s = 1
  t0 k : 0 < t k
  tu b k : t k ≤ u (sh b k)
  mass k : ∀ i ∈ I k, ∑ j ∈ I (k + 1), (∑ p ∈ range m, A k i p j * ∫ x, e p x ∂Mu) * M (k + 1) j = M k i
  right k (y : ι → ℝ) : (∑ i ∈ I k, y i * (u k * M k i)) ^ 2 + ∑ j ∈ I (k + 1), ∑ p ∈ range m, (∑ i ∈ I k, y i * A k i p j) ^ 2 ≤ ∑ i ∈ I k, y i ^ 2
  left k (_ : k ≤ L) (y : ι → ℝ) : ∑ p ∈ range m, ∑ i ∈ I k, (sg k i * ∑ j ∈ I (k + 1), y j * A k i p j) ^ 2 ≤ ∑ j ∈ I (k + 1), (sg (k + 1) j * y j) ^ 2
  pi : ∀ i ∈ I 0, Pi i ^ 2 ≤ sg 0 i ^ 2
attribute [fun_prop] Sys.be Sys.bF
namespace Sys
variable (S : Sys ι) {k N : ℕ} {i : ι} {a : ℕ → Sq → ℝ} {c : ℝ}
def Am (k i j x) := ∑ p ∈ range S.m, S.A k i p j * S.e p x
@[fun_prop] lemma Am_bm (k i j) : Bm fun x => S.Am k i j x := by unfold Am; /-> ⊢ Bm fun x => ∑ p ∈ range S.m, S.A k i p j * S.e p x -/ fun_prop
def Psi : ℕ → ℕ → ι → Sq → ℝ
  | 0, k, i, _ => S.M k i
  | n + 1, k, i, x => ∑ j ∈ S.I (k + 1), S.Am k i j (x 0) * Psi n (k + 1) j (tl x)
@[fun_prop] lemma Psi_bm (n k i) : Bm fun x => S.Psi n k i x := by induction n generalizing k i <;> unfold Psi <;> fun_prop
lemma _root_.SB.int_cons {r} {f : Sq → ℝ} (h : Bm f := by fun_prop) :
    ∫ x, f x ∂iid (ex r) = ∫ a, ∫ x, f (cons a x) ∂iid (ex r) ∂ex r := mp_int2 (mp_cons _) h.int
lemma Psi_int (n) (h : i ∈ S.I k) : ∫ x, S.Psi n k i x ∂iid Mu = S.M k i := by
  induction n generalizing k i with
  --> ⊢ ∫ (x : ℕ → ℝ≥0), S.Psi 0 k i x ∂iid Mu = S.M k i
  | zero => simp [Psi]
  --> ih : ∀ {k : ℕ} {i : ι}, i ∈ S.I k → ∫ (x : ℕ → ℝ≥0), S.Psi n k i x ∂iid Mu = S.M k i
  --> ⊢ ∫ (x : ℕ → ℝ≥0), S.Psi (n + 1) k i x ∂iid Mu = S.M k i
  | succ n ih => rw [int_cons, ← S.mass k i h]; lin [Psi, tl_cons, cons_zero, Am]; congr! 2; /-> a✝ : x✝ ∈ S.I (k + 1)  ⊢ ∫ (a : ℕ → ℝ≥0), S.Psi n (k + 1) x✝ a ∂iid Mu = S.M (k + 1) x✝ -/ solve_by_elim
def val (b n k) (f : Sq → ℝ) (i s) := ∫ x, S.Psi n k i x * ∫ w, f (out b s x w) ∂iid (ex 1) ∂iid Mu
@[fun_prop] lemma val_bm {f : Z → Sq → ℝ} {s : Z → ℝ≥0} (b n k i) (_ : Bm2 f) (_ : Measurable s) :
    Bm fun z => S.val b n k (f z) i (s z) := by unfold val; /-> ⊢ Bm fun z => ∫ (x : ℕ → ℝ≥0), S.Psi n k i x * ∫ (w : ℕ → ℝ≥0), f z (out b (s z) x w) ∂iid (ex 1) ∂iid Mu -/ fun_prop
def stp (b k) (v : ℝ≥0 → ι → ℝ≥0 → ℝ) (i s) := ∑ j ∈ S.I (k + 1), ∫ x, S.Am k i j x * cel b 1 (fun s x => v x j s) s x ∂Mu
lemma val_succ {f} (hf : Bm f) (b n s c) (h : i ∈ S.I k) :
    S.val b (n + 1) k f i s = c * S.M k i + S.stp b k (fun x => S.val b n (k + 1) fun y => f (cons x y) - c) i s := by
  trans c * S.M k i + S.val b (n + 1) k (f · - c) i s
  --> ⊢ S.val b (n + 1) k f i s = c * S.M k i + S.val b (n + 1) k (fun x => f x - c) i s
  · lin [val, mul_sub, S.Psi_int _ h]; /-> ⊢ ∫ (x : ℕ → ℝ≥0), S.Psi (n + 1) k i x * ∫ (w : ℕ → ℝ≥0), f (out b s x w) ∂iid (ex 1) ∂iid Mu = c * S.M k i + (∫ (x : ℕ → ℝ≥0), S.Psi (n + 1) k i x * ∫ (x_1 : ℕ → ℝ≥0), f (out b s x x_1) ∂iid (ex 1) ∂iid Mu - S.M k i * c) -/ ring
  --> ⊢ c * S.M k i + S.val b (n + 1) k (fun x => f x - c) i s = …
  have e (g : Sq → ℝ) (_ : Bm g) : S.val b (n + 1) k g i s = S.stp b k (fun x => S.val b n (k + 1) fun y => g (cons x y)) i s := by
    rw [val, int_cons]; lin [stp, Psi, sum_mul, tl_cons, cons_zero, mul_assoc, cel, val]; congr! 4
    --> a✝ : x✝¹ ∈ S.I (k + 1)
    --> ⊢ ∫ (a : ℕ → ℝ≥0), S.Psi n (k + 1) x✝¹ a * ∫ (w : ℕ → ℝ≥0), g (out b s (cons x✝ a) w) ∂iid (ex 1) ∂iid Mu = ∫ (w : ℝ≥0), ∫ (x : ℕ → ℝ≥0), S.Psi n (k + 1) x✝¹ x * ∫ (w_1 : ℕ → ℝ≥0), g (cons (nx b x✝ s w) (out b (nx b s x✝ w) x w_1)) ∂iid (ex 1) ∂iid Mu ∂ex 1
    rw [int_swap]; lin []; congr! 3; rw [int_cons]; congr! 5; /-> a✝ : x✝⁴ ∈ S.I (k + 1);  x✝² x✝ : ℕ → ℝ≥0  ⊢ out b s (cons x✝³ x✝²) (cons x✝¹ x✝) = cons (nx b x✝³ s x✝¹) (out b (nx b s x✝³ x✝¹) x✝² x✝) -/ exact out_eq ..
  rw [e _ fp]
def wt (k n : ℕ) := (S.t (k + n))⁻¹ ^ 2
lemma wt_pos (k n) : 0 < S.wt k n := sq_pos_of_pos (inv_pos.2 (S.t0 _))
def sec (a : ℕ → Sq → ℝ) (N x n y) := if N = 0 then 0 else a (n + 1) (cons x y) - a 0 0
lemma sec_adapt (h : Adapt a) (N x) : Adapt (sec a N x) := fun n => have k := h (n + 1)
  ⟨by have := k.1; unfold sec; fun_prop, fun y z e => by rw [sec, sec, k.2 _ (cons x z)]; /-> ⊢ ∀ k < n + 1, cons x y k = cons x z k -/ rintro (_ | _) <;> grind [cons]⟩
lemma val_sec (h : Adapt a) (b N s) (hi : i ∈ S.I k) :
    S.val b N k (a N) i s = a 0 0 * S.M k i + S.stp b k (fun x => S.val b (N - 1) (k + 1) (sec a N x (N - 1))) i s := by
  cases N
  --> ⊢ S.val b 0 k (a 0) i s = a 0 0 * S.M k i + S.stp b k (fun x => S.val b (0 - 1) (k + 1) (sec a 0 x (0 - 1))) i s
  · simp [val, stp, sec, cel, Psi, (h 0).2 (out _ _ _ _) 0, mul_comm]
  --> ⊢ S.val b (n✝ + 1) k (a (n✝ + 1)) i s = a 0 0 * S.M k i + S.stp b k (fun x => S.val b (n✝ + 1 - 1) (k + 1) (sec a (n✝ + 1) x (n✝ + 1 - 1))) i s
  · exact S.val_succ (h _).1 _ _ _ _ hi
lemma cost_sec (h : Adapt a) (k N) :
    cost (S.wt k) N a = (a 0 0 / S.t k) ^ 2 + ∫ x, cost (S.wt (k + 1)) (N - 1) (sec a N x) ∂Mu := by
  have b n := (h n).1
  --> b : ∀ (n : ℕ), Bm (a n)
  rw [cost]; congr 1; simp [wt]; /-> ⊢ (S.t k ^ 2)⁻¹ * a 0 0 ^ 2 = (a 0 0 / S.t k) ^ 2 -/ ring
  --> ⊢ ∑ n ∈ range N, S.wt k (n + 1) * ∫ (x : ℕ → ℝ≥0), (a (n + 1) x - a n x) ^ 2 ∂iid Mu = …
  cases N; /-> ⊢ ∑ n ∈ range 0, … = ∫ (x : ℝ≥0), cost (S.wt (k + 1)) (0 - 1) (sec a 0 x) ∂Mu -/ simp [cost, sec]
  --> ⊢ ∑ n ∈ range (n✝ + 1), … = ∫ (x : ℝ≥0), cost (S.wt (k + 1)) (n✝ + 1 - 1) (sec a (n✝ + 1) x) ∂Mu
  rw [sum_range_succ', add_comm]; lin [cost, sec, Nat.succ_ne_zero, if_false, Nat.add_sub_cancel, sub_sub_sub_cancel_right]
  --> ⊢ S.wt k (0 + 1) * ∫ (x : ℕ → ℝ≥0), (a (0 + 1) x - a 0 x) ^ 2 ∂iid Mu + ∑ k_1 ∈ range n✝, S.wt k (k_1 + 1 + 1) * ∫ (x : ℕ → ℝ≥0), (a (k_1 + 1 + 1) x - a (k_1 + 1) x) ^ 2 ∂iid Mu = S.wt (k + 1) 0 * ∫ (a_1 : ℝ≥0), (a (0 + 1) (cons a_1 0) - a 0 0) ^ 2 ∂Mu + ∑ x ∈ range n✝, S.wt (k + 1) (x + 1) * ∫ (a_1 : ℝ≥0), ∫ (x_1 : ℕ → ℝ≥0), (a (x + 1 + 1) (cons a_1 x_1) - a (x + 1) (cons a_1 x_1)) ^ 2 ∂iid Mu ∂Mu
  congr! 2 <;> rw [int_cons]
  --> ⊢ ∫ (a_1 : ℝ≥0), ∫ (x : ℕ → ℝ≥0), (a (0 + 1) (cons a_1 x) - a 0 (cons a_1 x)) ^ 2 ∂iid Mu ∂Mu = …
  · congr 2; ext x; /-> x : ℝ≥0  ⊢ ∫ (x_1 : ℕ → ℝ≥0), (a (0 + 1) (cons x x_1) - a 0 (cons x x_1)) ^ 2 ∂iid Mu = (a (0 + 1) (cons x 0) - a 0 0) ^ 2 -/ simp [(h 0).2 (cons _ _) 0, fun y => (h 1).2 (cons x y) (cons x 0) (by simp)]
  --> a✝ : x✝ ∈ range n✝
  --> ⊢ S.wt k (x✝ + 1 + 1) * ∫ (a_1 : ℝ≥0), ∫ (x : ℕ → ℝ≥0), (a (x✝ + 1 + 1) (cons a_1 x) - a (x✝ + 1) (cons a_1 x)) ^ 2 ∂iid Mu ∂Mu = S.wt (k + 1) (x✝ + 1) * ∫ (a_1 : ℝ≥0), ∫ (x : ℕ → ℝ≥0), (a (x✝ + 1 + 1) (cons a_1 x) - a (x✝ + 1) (cons a_1 x)) ^ 2 ∂iid Mu ∂Mu
  · congr 1; unfold wt; /-> ⊢ (S.t (k + (x✝ + 1 + 1)))⁻¹ ^ 2 = (S.t (k + 1 + (x✝ + 1)))⁻¹ ^ 2 -/ ring_nf

lemma right' (k c) (y : ℕ → ι → ℝ) : ∑ i ∈ S.I k, (c * (S.u k * S.M k i) + ∑ j ∈ S.I (k + 1), ∑ p ∈ range S.m, S.A k i p j * y p j) ^ 2 ≤
    c ^ 2 + ∑ j ∈ S.I (k + 1), ∑ p ∈ range S.m, y p j ^ 2 := by
  have (z : ι → ℝ) : 2 * ∑ i ∈ S.I k, z i * (c * (S.u k * S.M k i) + ∑ j ∈ S.I (k + 1), ∑ p ∈ range S.m, S.A k i p j * y p j) ≤
      ∑ i ∈ S.I k, z i ^ 2 + (c ^ 2 + ∑ j ∈ S.I (k + 1), ∑ p ∈ range S.m, y p j ^ 2) := by
    grw [← S.right, add_add_add_comm]; simp only [← sum_add_distrib]; grw [← two_mul_le_add_sq, ← two_mul_le_add_sq]
    --> ⊢ … ≤ (2 * ∑ i ∈ S.I k, z i * (S.u k * S.M k i)) * c + ∑ x ∈ S.I (k + 1), ∑ x_1 ∈ range S.m, (2 * ∑ i ∈ S.I k, z i * S.A k i x_1 x) * y x_1 x
    simp only [mul_add, sum_add_distrib, mul_sum, sum_mul, sum_comm (s := S.I k)]; apply le_of_eq; congr! 2; ring; congr! 2; /-> x✝² : ι;  a✝² : x✝² ∈ S.I (k + 1);  a✝¹ : x✝¹ ∈ range S.m;  x✝ : ι;  a✝ : x✝ ∈ S.I k  ⊢ 2 * (z x✝ * (S.A k x✝ x✝¹ x✝² * y x✝¹ x✝²)) = 2 * (z x✝ * S.A k x✝ x✝¹ x✝²) * y x✝¹ x✝² -/ ring
  have := this fun i => c * (S.u k * S.M k i) + ∑ j ∈ S.I (k + 1), ∑ p ∈ range S.m, S.A k i p j * y p j
  --> this : 2 * ∑ i ∈ S.I k, … * (c * (S.u k * S.M k i) + ∑ j ∈ S.I (k + 1), ∑ p ∈ range S.m, S.A k i p j * y p j) ≤ ∑ i ∈ S.I k, (c * (S.u k * S.M k i) + ∑ j ∈ S.I (k + 1), ∑ p ∈ range S.m, S.A k i p j * y p j) ^ 2 + …
  simp only [← sq] at this; /-> this : 2 * ∑ x ∈ S.I k, (c * (S.u k * S.M k x) + ∑ j ∈ S.I (k + 1), ∑ p ∈ range S.m, S.A k x p j * y p j) ^ 2 ≤ ∑ x ∈ S.I k, (c * (S.u k * S.M k x) + ∑ j ∈ S.I (k + 1), ∑ p ∈ range S.m, S.A k x p j * y p j) ^ 2 + … -/ linarith
lemma bessel {g} (_ : Bm g) : ∑ p ∈ range S.m, (∫ x, S.e p x * g x ∂Mu) ^ 2 ≤ ∫ x, g x ^ 2 ∂Mu := by
  refine le_of_sq ?_; nth_grw 2 [← S.se _]; grw [← int_cs fp fp]; /-> ⊢ (∑ p ∈ range S.m, …) ^ 2 ≤ (∫ (x : ℝ≥0), (∑ p ∈ range S.m, (∫ (x : ℝ≥0), S.e p x * g x ∂Mu) * S.e p x) * g x ∂Mu) ^ 2 -/ lin [sum_mul, mul_assoc, ← sq, le_rfl]
lemma val_le (h : Adapt a) (b N k) : ∑ i ∈ S.I (sh b k), ∫ s, S.val b N (sh b k) (a N) i s ^ 2 ∂Nu ≤ cost (S.wt k) N a := by
  induction N using Nat.strong_induction_on generalizing a k with | _ N ih
  --> ih : ∀ m < N, ∀ {a : ℕ → Sq → ℝ}, Adapt a → ∀ (k : ℕ), ∑ i ∈ S.I (sh b k), ∫ (s : ℝ≥0), S.val b m (sh b k) (a m) i s ^ 2 ∂Nu ≤ cost (S.wt k) m a
  have m n := (h n).1
  --> m : ∀ (n : ℕ), Bm (a n)
  have m2 n : Bm fun p : _ × _ => sec a N p.1 n p.2 := by unfold sec; /-> ⊢ Bm fun p => if N = 0 then 0 else a (n + 1) (cons p.1 p.2) - a 0 0 -/ fun_prop
  --> m2 : ∀ (n : ℕ), Bm fun p => sec a N p.1 n p.2
  have t0 := S.t0 k; have u0 := t0.trans_le (S.tu b k)
  --> t0 : 0 < S.t k;  u0 : 0 < S.u (sh b k)
  rw [← int_sum _ fp, S.cost_sec h]
  --> ⊢ ∫ (x : ℝ≥0), ∑ i ∈ S.I (sh b k), S.val b N (sh b k) (a N) i x ^ 2 ∂Nu ≤ (a 0 0 / S.t k) ^ 2 + ∫ (x : ℝ≥0), cost (S.wt (k + 1)) (N - 1) (sec a N x) ∂Mu
  trans ∫ s, (a 0 0 / S.u (sh b k)) ^ 2 + ∑ j ∈ S.I (sh b k + 1), ∫ x, cel b 1 (fun s x => S.val b (N - 1) (sh b k + 1) (sec a N x (N - 1)) j s) s x ^ 2 ∂Mu ∂Nu
  --> ⊢ … ≤ ∫ (s : ℝ≥0), (a 0 0 / S.u (sh b k)) ^ 2 + ∑ j ∈ S.I (sh b k + 1), ∫ (x : ℝ≥0), cel b 1 (fun s x => S.val b (N - 1) (sh b k + 1) (sec a N x (N - 1)) j s) s x ^ 2 ∂Mu ∂Nu
  · refine int_mono fun s => le_trans ?_ (add_le_add_right (sum_le_sum fun j _ => S.bessel fp) _)
    --> s : ℝ≥0
    --> ⊢ ∑ i ∈ S.I (sh b k), S.val b N (sh b k) (a N) i s ^ 2 ≤ (a 0 0 / S.u (sh b k)) ^ 2 + ∑ i ∈ S.I (sh b k + 1), ∑ p ∈ range S.m, (∫ (x : ℝ≥0), S.e p x * cel b 1 (fun s x => S.val b (N - 1) (sh b k + 1) (sec a N x (N - 1)) i s) s x ∂Mu) ^ 2
    grw [← S.right']; apply le_of_eq; congr! 2 with i hi
    --> i : ι;  hi : i ∈ S.I (sh b k)
    --> ⊢ S.val b N (sh b k) (a N) i s = a 0 0 / S.u (sh b k) * (S.u (sh b k) * S.M (sh b k) i) + ∑ j ∈ S.I (sh b k + 1), ∑ p ∈ range S.m, S.A (sh b k) i p j * ∫ (x : ℝ≥0), S.e p x * cel b 1 (fun s x => S.val b (N - 1) (sh b k + 1) (sec a N x (N - 1)) j s) s x ∂Mu
    lin [S.val_sec h _ _ _ hi, stp, Am, sum_mul, mul_assoc]; congr 1; /-> ⊢ a 0 0 * S.M (sh b k) i = a 0 0 / S.u (sh b k) * (S.u (sh b k) * S.M (sh b k) i) -/ field_simp
  --> ⊢ ∫ (s : ℝ≥0), (a 0 0 / S.u (sh b k)) ^ 2 + ∑ j ∈ S.I (sh b k + 1), ∫ (x : ℝ≥0), cel b 1 (fun s x => S.val b (N - 1) (sh b k + 1) (sec a N x (N - 1)) j s) s x ^ 2 ∂Mu ∂Nu ≤ …
  · lin [div_pow]; grw [S.tu b k, cel_sq b, ← int_sum _ fp]; gcongr _ + ?_
    --> ⊢ ∫ (x : ℝ≥0), ∑ i ∈ S.I (sh b k + 1), ∫ (s : ℝ≥0), S.val b (N - 1) (sh b k + 1) (sec a N x (N - 1)) i s ^ 2 ∂Nu ∂Mu ≤ …
    refine int_mono (fun x => ?_) fp (by unfold cost; /-> ⊢ Bm fun x => S.wt (k + 1) 0 * sec a N x 0 0 ^ 2 + ∑ n ∈ range (N - 1), S.wt (k + 1) (n + 1) * ∫ (x_1 : ℕ → ℝ≥0), (sec a N x (n + 1) x_1 - sec a N x n x_1) ^ 2 ∂iid Mu -/ fun_prop)
    --> x : ℝ≥0
    --> ⊢ ∑ i ∈ S.I (sh b k + 1), ∫ (s : ℝ≥0), S.val b (N - 1) (sh b k + 1) (sec a N x (N - 1)) i s ^ 2 ∂Nu ≤ cost (S.wt (k + 1)) (N - 1) (sec a N x)
    cases N; simp [sec, val, cost]; /-> ih : ∀ m < n✝ + 1, …;  m2 : ∀ (n : ℕ), Bm fun p => sec a (n✝ + 1) p.1 n p.2  ⊢ ∑ i ∈ S.I (sh b k + 1), ∫ (s : ℝ≥0), S.val b (n✝ + 1 - 1) (sh b k + 1) (sec a (n✝ + 1) x (n✝ + 1 - 1)) i s ^ 2 ∂Nu ≤ cost (S.wt (k + 1)) (n✝ + 1 - 1) (sec a (n✝ + 1) x) -/ exact ih _ (by simp) (sec_adapt h _ _) (k + 1)

def Rem (b : Bool) (p a' : ℕ) (w : ℕ → ℕ → ℝ) (ρ : ℝ) := 0 ≤ ρ ∧ ∀ l Y, Bm l → Bm Y →
  (∫ s, ∫ x, l s * S.e p x * cel b 1 (fun s x => S.F a' s * Y x) s x ∂Mu ∂Nu -
    ∑ q ∈ range S.m, (∑ a ∈ range S.ms, w a q * ∫ s, l s * S.F a s ∂Nu) * ∫ x, S.e q x * Y x ∂Mu) ^ 2 ≤
    (∫ x, Y x ^ 2 ∂Mu) * (ρ ^ 2 * ∫ s, l s ^ 2 ∂Nu)
lemma rem_le {b p a' w ρ l} (h : S.Rem b p a' w ρ) (hl : Bm l) : ∫ x, (∫ s, cel b 1 (fun s x => l s * S.e p x) s x * S.F a' s ∂Nu -
    ∑ q ∈ range S.m, (∑ a ∈ range S.ms, w a q * ∫ s, l s * S.F a s ∂Nu) * S.e q x) ^ 2 ∂Mu ≤ ρ ^ 2 * ∫ s, l s ^ 2 ∂Nu := by
  refine le_of_sq (le_of_eq_of_le ?_ (h.2 l _ hl fp))
  rw [cel_dual]; congr 1; simp only [sq, sub_mul, sum_mul (range S.m), ← mul_assoc, integral_mul_const]; lin [mul_assoc]
def sn (k) (y : ι → ℝ) := √(∑ i ∈ S.I k, (S.sg k i * y i) ^ 2)
variable {H H' : Type} [NormedAddCommGroup H] [InnerProductSpace ℝ H] [NormedAddCommGroup H'] [InnerProductSpace ℝ H']
def lc (k) (l : ι → ℕ → H) (E : ι → ℕ → ℝ) := ∑ a ∈ range S.ms, ∑ i ∈ S.I k, E i a • l i a
def Bnd (k c) (l : ι → ℕ → H) := ∀ (y : ι → ℝ) (z : ℕ → ℝ), ‖S.lc k l fun i a => z a * y i‖ ≤ c * S.sn k y * √(∑ a ∈ range S.ms, z a ^ 2)
def Nxt (k c) (l : Bool → ι → ℕ → H) (l' : Bool → ι → ℕ → H') := ∃ (J : ℕ → Bool → ι → ℕ → H') (Y : Bool → ι → ℕ → ℕ → H'),
  (∀ E : ℕ → Bool → ι → ℕ → ℝ, ‖∑ q ∈ range S.m, ∑ b, S.lc (sh b k) (J q b) (E q b)‖ ^ 2 ≤ ∑ q ∈ range S.m, ‖∑ b, S.lc (sh b k) (l b) (E q b)‖ ^ 2) ∧
  (∀ b j a', l' b j a' = ∑ p ∈ range S.m, ∑ i ∈ S.I (sh b k), S.A (sh b k) i p j • Y b i p a') ∧
  ∀ b p a' w ρ y, S.Rem b p a' w ρ → ‖∑ i ∈ S.I (sh b k), y i • Y b i p a' -
    ∑ q ∈ range S.m, S.lc (sh b k) (J q b) fun i a => w a q * y i‖ ≤ c * S.sn (sh b k) y * ρ
def Ap (P : Measure Z) (k c) (Λ : ι → Z → ℝ≥0 → ℝ) := ∀ y, ∫ z, ∫ s, (∑ i ∈ S.I k, y i * Λ i z s) ^ 2 ∂Nu ∂P ≤ (c * S.sn k y) ^ 2
def ell (P : Measure Z) (Λ : ι → Z → ℝ≥0 → ℝ) (i a) := toL P fun z => ∫ s, Λ i z s * S.F a s ∂Nu
def fw (b k) (Λ : ι → Z → ℝ≥0 → ℝ) (j) (z : Z × ℝ≥0) (s) := cel b 1 (fun s x => ∑ i ∈ S.I k, Λ i z.1 s * S.Am k i j x) s z.2
lemma sn_sq (k y) : S.sn k y ^ 2 = ∑ i ∈ S.I k, (S.sg k i * y i) ^ 2 := Real.sq_sqrt (by positivity)
lemma sn0 (k y) : 0 ≤ S.sn k y := Real.sqrt_nonneg _
variable [IsFiniteMeasure P]
lemma toL_smul {f : Z → ℝ} (c : ℝ) (h : Bm f) : c • toL P f = toL P fun x => c * f x := by
  simpa using toL_sum (P := P) {()} (fun _ => c) fun _ _ => h.lp
lemma toL_sum' {f : ι → Z → ℝ} (s) (h : ∀ i, Bm (f i)) : ∑ i ∈ s, toL P (f i) = toL P fun x => ∑ i ∈ s, f i x := by
  simpa using toL_sum (P := P) s 1 fun i _ => (h i).lp
lemma toL_sub' {f g : Z → ℝ} (h : Bm f) (k : Bm g) : toL P f - toL P g = toL P fun x => f x - g x := toL_sub h.lp k.lp
lemma ap_bnd {Λ} (hc : 0 ≤ c) (m : ∀ i, Bm2 (Λ i)) (h : S.Ap P k c Λ) :  S.Bnd k c (S.ell P Λ) := fun y z => by
  --> ⊢ ‖S.lc k (S.ell P Λ) fun i a => z a * y i‖ ≤ c * S.sn k y * √(∑ a ∈ range S.ms, z a ^ 2)
  refine le_of_sq_le_sq ?_ (by have := S.sn0 k y; /-> this : 0 ≤ S.sn k y  ⊢ 0 ≤ c * S.sn k y * √(∑ a ∈ range S.ms, z a ^ 2) -/ positivity)
  --> ⊢ ‖S.lc k (S.ell P Λ) fun i a => z a * y i‖ ^ 2 ≤ (c * S.sn k y * √(∑ a ∈ range S.ms, z a ^ 2)) ^ 2
  lin [lc, ell, toL_smul, toL_sum', norm_toL]
  --> ⊢ ∫ (x : Z), (∑ i ∈ range S.ms, ∑ i_1 ∈ S.I k, z i * y i_1 * ∫ (s : ℝ≥0), Λ i_1 x s * S.F i s ∂Nu) ^ 2 ∂P ≤ …
  grw [mul_pow, Real.sq_sqrt (by positivity), ← h y, ← S.sF z, ← integral_mul_const]
  --> ⊢ … ≤ ∫ (a : Z), (∫ (s : ℝ≥0), (∑ i ∈ S.I k, y i * Λ i a s) ^ 2 ∂Nu) * ∫ (x : ℝ≥0), (∑ p ∈ range S.ms, z p * S.F p x) ^ 2 ∂Nu ∂P
  refine int_mono fun x => le_of_eq_of_le ?_ (int_cs fp fp)
  --> x : Z
  --> ⊢ … = (∫ (x_1 : ℝ≥0), (∑ i ∈ S.I k, y i * Λ i x x_1) * ∑ p ∈ range S.ms, z p * S.F p x_1 ∂Nu) ^ 2
  simp only [mul_sum]; simp only [sum_mul, ← integral_const_mul]; simp (disch := fun_prop) only [int_sum]; congr! 5; /-> a✝¹ : x✝² ∈ range S.ms;  x✝¹ : ι;  a✝ : x✝¹ ∈ S.I k;  x✝ : ℝ≥0  ⊢ z x✝² * y x✝¹ * (Λ x✝¹ x x✝ * S.F x✝² x✝) = y x✝¹ * Λ x✝¹ x x✝ * (z x✝² * S.F x✝² x✝) -/ ring
lemma ap_fw {Λ} (b) (hk : k ≤ S.L) (m : ∀ i, Bm2 (Λ i)) (h : S.Ap P k c Λ) : S.Ap (P.prod Mu) (k + 1) c (S.fw b k Λ) := fun y => by
  --> ⊢ ∫ (z : Z × ℝ≥0), ∫ (s : ℝ≥0), (∑ i ∈ S.I (k + 1), y i * S.fw b k Λ i z s) ^ 2 ∂Nu ∂P.prod Mu ≤ (c * S.sn (k + 1) y) ^ 2
  grw [mul_pow, sn_sq, ← S.left k hk, mul_sum]; simp only [← sn_sq, ← mul_pow, fw]
  --> ⊢ ∫ (z : Z × ℝ≥0), ∫ (s : ℝ≥0), (∑ i ∈ S.I (k + 1), y i * cel b 1 (fun s x => ∑ i_1 ∈ S.I k, Λ i_1 z.1 s * S.Am k i_1 i x) s z.2) ^ 2 ∂Nu ∂P.prod Mu ≤ ∑ x ∈ range S.m, (c * S.sn k fun i => ∑ j ∈ S.I (k + 1), y j * S.A k i x j) ^ 2
  grw [← h _, ← int_sum _ fp, integral_prod _ bi]
  --> ⊢ ∫ (x : Z), ∫ (y_1 : ℝ≥0), ∫ (s : ℝ≥0), (∑ i ∈ S.I (k + 1), y i * cel b 1 (fun s x_1 => ∑ i_1 ∈ S.I k, Λ i_1 (x, y_1).1 s * S.Am k i_1 i x_1) s (x, y_1).2) ^ 2 ∂Nu ∂Mu ∂P ≤ ∫ (x : Z), ∑ i ∈ range S.m, ∫ (s : ℝ≥0), (∑ i_1 ∈ S.I k, (∑ j ∈ S.I (k + 1), y j * S.A k i_1 i j) * Λ i_1 x s) ^ 2 ∂Nu ∂P
  refine int_mono fun z => ?_
  --> z : Z
  --> ⊢ ∫ (y_1 : ℝ≥0), ∫ (s : ℝ≥0), (∑ i ∈ S.I (k + 1), y i * cel b 1 (fun s x => ∑ i_1 ∈ S.I k, Λ i_1 (z, y_1).1 s * S.Am k i_1 i x) s (z, y_1).2) ^ 2 ∂Nu ∂Mu ≤ ∑ i ∈ range S.m, ∫ (s : ℝ≥0), (∑ i_1 ∈ S.I k, … * Λ i_1 z s) ^ 2 ∂Nu
  rw [← int_sum _ fp]; refine le_trans ?_ (int_mono fun _ => S.se _)
  --> ⊢ … ≤ ∫ (x : ℝ≥0), ∫ (x_1 : ℝ≥0), (∑ p ∈ range S.m, (∑ i ∈ S.I k, (∑ j ∈ S.I (k + 1), y j * S.A k i p j) * Λ i z x) * S.e p x_1) ^ 2 ∂Mu ∂Nu
  grw [int_swap (P := Nu), ← cel_sq b (g := fun s x => ∑ p ∈ range S.m, _), int_swap (P := Nu)]; apply le_of_eq; congr! 5
  --> x✝¹ x✝ : ℝ≥0
  --> ⊢ ∑ i ∈ S.I (k + 1), y i * cel b 1 (fun s x => ∑ i_1 ∈ S.I k, Λ i_1 (z, x✝¹).1 s * S.Am k i_1 i x) x✝ (z, x✝¹).2 = cel b 1 (fun s x => ∑ p ∈ range S.m, (∑ i ∈ S.I k, … * Λ i z s) * S.e p x) x✝ x✝¹
  simp (disch := fun_prop) only [cel, ← integral_const_mul, ← int_sum]; congr! 2
  --> ⊢ ∑ i ∈ S.I (k + 1), y i * ∑ x ∈ S.I k, Λ x z (nx b x✝¹ x✝² x✝) * S.Am k x i (nx b x✝² x✝¹ x✝) = ∑ p ∈ range S.m, (∑ i ∈ S.I k, … * Λ i z (nx b x✝¹ x✝² x✝)) * S.e p (nx b x✝² x✝¹ x✝)
  simp only [Am, mul_sum, sum_mul, sum_comm (s := S.I (k + 1))]; rw [sum_comm]; congr! 3; /-> a✝² : x✝² ∈ range S.m;  x✝¹ : ι;  a✝¹ : x✝¹ ∈ S.I k;  x✝ : ι;  a✝ : x✝ ∈ S.I (k + 1)  ⊢ y x✝ * (Λ x✝¹ z (nx b x✝⁴ x✝⁵ x✝³) * (S.A k x✝¹ x✝² x✝ * S.e x✝² (nx b x✝⁵ x✝⁴ x✝³))) = y x✝ * S.A k x✝¹ x✝² x✝ * Λ x✝¹ z (nx b x✝⁴ x✝⁵ x✝³) * S.e x✝² (nx b x✝⁵ x✝⁴ x✝³) -/ ring
lemma ap_nxt {Λ : Bool → _} (hc : 0 ≤ c) (m : ∀ b i, Bm2 (Λ b i)) (h : ∀ b, S.Ap P (sh b k) c (Λ b)) :
    S.Nxt k c (fun b => S.ell P (Λ b)) fun b => S.ell (P.prod Mu) (S.fw b (sh b k) (Λ b)) := by
  refine ⟨fun q b i a => toL _ fun z => (∫ s, Λ b i z.1 s * S.F a s ∂Nu) * S.e q z.2,
    fun b i p a => toL _ fun z => ∫ s, cel b 1 (fun s x => Λ b i z.1 s * S.e p x) s z.2 * S.F a s ∂Nu,
    fun E => ?_, fun b j a => ?_, fun b p a w ρ y r => le_of_sq_le_sq ?_ (mul_nonneg (mul_nonneg hc (S.sn0 ..)) r.1)⟩
  --> E : ℕ → Bool → ι → ℕ → ℝ
  --> ⊢ ‖∑ q ∈ range S.m, ∑ b, S.lc (sh b k) ((fun q b i a => toL (P.prod Mu) fun z => (∫ (s : ℝ≥0), Λ b i z.1 s * S.F a s ∂Nu) * S.e q z.2) q b) (E q b)‖ ^ 2 ≤ ∑ q ∈ range S.m, ‖∑ b, S.lc (sh b k) ((fun b => S.ell P (Λ b)) b) (E q b)‖ ^ 2
  all_goals lin [lc, ell, toL_smul, toL_sum', toL_sub', norm_toL]
  --> ⊢ ∫ (x : Z × ℝ≥0), (∑ i ∈ range S.m, ∑ i_1, ∑ i_2 ∈ range S.ms, ∑ i_3 ∈ S.I (sh i_1 k), E i i_1 i_3 i_2 * ((∫ (s : ℝ≥0), Λ i_1 i_3 x.1 s * S.F i_2 s ∂Nu) * S.e i x.2)) ^ 2 ∂P.prod Mu ≤ ∑ x ∈ range S.m, ∫ (x_1 : Z), (∑ i, ∑ i_1 ∈ range S.ms, ∑ i_2 ∈ S.I (sh i k), E x i i_2 i_1 * ∫ (s : ℝ≥0), Λ i i_2 x_1 s * S.F i_1 s ∂Nu) ^ 2 ∂P
  · rw [← int_sum _ fp, integral_prod _ bi]
    --> ⊢ ∫ (x : Z), ∫ (y : ℝ≥0), (∑ i ∈ range S.m, ∑ i_1, ∑ i_2 ∈ range S.ms, ∑ i_3 ∈ S.I (sh i_1 k), E i i_1 i_3 i_2 * ((∫ (s : ℝ≥0), Λ i_1 i_3 (x, y).1 s * S.F i_2 s ∂Nu) * S.e i (x, y).2)) ^ 2 ∂Mu ∂P ≤ ∫ (x : Z), ∑ i ∈ range S.m, (∑ i_1, ∑ i_2 ∈ range S.ms, ∑ i_3 ∈ S.I (sh i_1 k), E i i_1 i_3 i_2 * ∫ (s : ℝ≥0), Λ i_1 i_3 x s * S.F i_2 s ∂Nu) ^ 2 ∂P
    exact int_mono fun z => le_of_eq_of_le (by simp only [sum_mul, mul_assoc]) (S.se _)
  --> b : Bool;  j : ι;  a : ℕ
  --> ⊢ (toL (P.prod Mu) fun z => ∫ (s : ℝ≥0), S.fw b (sh b k) (Λ b) j z s * S.F a s ∂Nu) = toL (P.prod Mu) fun x => ∑ i ∈ range S.m, ∑ i_1 ∈ S.I (sh b k), S.A (sh b k) i_1 i j * ∫ (s : ℝ≥0), cel b 1 (fun s x_1 => Λ b i_1 x.1 s * S.e i x_1) s x.2 * S.F a s ∂Nu
  · congr! 2; lin [fw, cel, Am, mul_sum, sum_mul, mul_left_comm (Λ _ _ _ _), mul_assoc]; /-> x✝ : Z × ℝ≥0  ⊢ ∑ x ∈ S.I (sh b k), ∑ x_1 ∈ range S.m, S.A (sh b k) x x_1 j * ∫ (a_1 : ℝ≥0), (∫ (a : ℝ≥0), Λ b x x✝.1 (nx b a_1 x✝.2 a) * S.e x_1 (nx b x✝.2 a_1 a) ∂ex 1) * S.F a a_1 ∂Nu = ∑ i ∈ range S.m, ∑ i_1 ∈ S.I (sh b k), S.A (sh b k) i_1 i j * ∫ (s : ℝ≥0), (∫ (w : ℝ≥0), Λ b i_1 x✝.1 (nx b s x✝.2 w) * S.e i (nx b x✝.2 s w) ∂ex 1) * S.F a s ∂Nu -/ exact sum_comm
  --> b : Bool;  p a : ℕ;  w : ℕ → ℕ → ℝ;  ρ : ℝ;  y : ι → ℝ;  r : S.Rem b p a w ρ
  --> ⊢ ∫ (x : Z × ℝ≥0), (∑ i ∈ S.I (sh b k), y i * ∫ (s : ℝ≥0), cel b 1 (fun s x_1 => Λ b i x.1 s * S.e p x_1) s x.2 * S.F a s ∂Nu - ∑ i ∈ range S.m, ∑ i_1 ∈ range S.ms, ∑ i_2 ∈ S.I (sh b k), w i_1 i * y i_2 * ((∫ (s : ℝ≥0), Λ b i_2 x.1 s * S.F i_1 s ∂Nu) * S.e i x.2)) ^ 2 ∂P.prod Mu ≤ (c * S.sn (sh b k) y * ρ) ^ 2
  · grw [mul_pow, ← h b y, mul_comm, ← integral_const_mul, integral_prod _ bi]
    --> ⊢ ∫ (x : Z), ∫ (y_1 : ℝ≥0), (∑ i ∈ S.I (sh b k), y i * ∫ (s : ℝ≥0), cel b 1 (fun s x_1 => Λ b i (x, y_1).1 s * S.e p x_1) s (x, y_1).2 * S.F a s ∂Nu - ∑ i ∈ range S.m, ∑ i_1 ∈ range S.ms, ∑ i_2 ∈ S.I (sh b k), w i_1 i * y i_2 * ((∫ (s : ℝ≥0), Λ b i_2 (x, y_1).1 s * S.F i_1 s ∂Nu) * S.e i (x, y_1).2)) ^ 2 ∂Mu ∂P ≤ ∫ (a : Z), ρ ^ 2 * ∫ (s : ℝ≥0), (∑ i ∈ S.I (sh b k), y i * Λ b i a s) ^ 2 ∂Nu ∂P
    refine int_mono fun z => le_of_eq_of_le ?_ (S.rem_le r fp)
    --> z : Z  ⊢ (long)
    lin [cel, mul_sum, sum_mul, mul_assoc]

def mv (k) (l : Bool → ι → ℕ → H) := ∑ b, ∑ i ∈ S.I (sh b k), (S.t k * S.M (sh b k) i * S.c0) • l b i 0
structure Machine (c : ℝ) (C : ∀ (H : Type) [NormedAddCommGroup H] [InnerProductSpace ℝ H], ℕ → (Bool → ι → ℕ → H) → ℝ → Prop) : Prop where
  base (H : Type) [NormedAddCommGroup H] [InnerProductSpace ℝ H] l R : R ≤ ∑ b, ∑ i ∈ S.I (sh b S.L), 2 * (c * S.sg (sh b S.L) i) ^ 2 → C H S.L l R
  step (H H' : Type) [NormedAddCommGroup H] [InnerProductSpace ℝ H] [NormedAddCommGroup H'] [InnerProductSpace ℝ H'] k l l' R R' :
    k < S.L → (∀ b, S.Bnd (sh b k) c (l b)) → S.Nxt k c l l' → C H' (k + 1) l' R' → R ≤ R' + ‖S.mv k l‖ ^ 2 → C H k l R
theorem run {C} (hC : S.Machine c C) (hc : 0 ≤ c) (κ : ℝ) (hk : k ≤ S.L) (N : ℕ) (Λ : Bool → ι → Z → ℝ≥0 → ℝ) (a : Z → ℕ → Sq → ℝ)
    (m : ∀ b i, Bm2 (Λ b i)) (h : ∀ b, S.Ap P (sh b k) c (Λ b)) (ha : ∀ z, Adapt (a z)) (ma : ∀ n, Bm fun p : _ × _ => a p.1 n p.2) :
    C _ k (fun b => S.ell P (Λ b)) (∫ z, 2 * κ * ∑ b, ∑ i ∈ S.I (sh b k), ∫ s, Λ b i z s * S.val b N (sh b k) (a z N) i s ∂Nu -
      κ ^ 2 * cost (S.wt k) N (a z) ∂P) := by
  classical
  induction hk using Nat.decreasingInduction generalizing N Z with
  | self =>
    --> h : ∀ (b : Bool), S.Ap P (sh b S.L) c (Λ b)
    --> ⊢ C (↥(Lp ℝ 2 P)) S.L (fun b => S.ell P (Λ b)) (∫ (z : Z), 2 * κ * ∑ b, ∑ i ∈ S.I (sh b S.L), ∫ (s : ℝ≥0), Λ b i z s * S.val b N (sh b S.L) (a z N) i s ∂Nu - κ ^ 2 * cost (S.wt S.L) N (a z) ∂P)
    apply hC.base
    --> ⊢ ∫ (z : Z), … ∂P ≤ ∑ b, ∑ i ∈ S.I (sh b S.L), 2 * (c * S.sg (sh b S.L) i) ^ 2
    trans ∫ z, ∑ b, ∑ i ∈ S.I (sh b S.L), 2 * ∫ s, Λ b i z s ^ 2 ∂Nu ∂P
    --> ⊢ … ≤ ∫ (z : Z), ∑ b, ∑ i ∈ S.I (sh b S.L), 2 * ∫ (s : ℝ≥0), Λ b i z s ^ 2 ∂Nu ∂P
    · refine int_mono (fun z => ?_) (by unfold cost; /-> ⊢ Bm fun z => … - κ ^ 2 * (S.wt S.L 0 * a z 0 0 ^ 2 + ∑ n ∈ range N, S.wt S.L (n + 1) * ∫ (x : ℕ → ℝ≥0), (a z (n + 1) x - a z n x) ^ 2 ∂iid Mu) -/ fun_prop)
      --> z : Z
      --> ⊢ 2 * κ * ∑ b, ∑ i ∈ S.I (sh b S.L), ∫ (s : ℝ≥0), Λ b i z s * S.val b N (sh b S.L) (a z N) i s ∂Nu - κ ^ 2 * cost (S.wt S.L) N (a z) ≤ ∑ b, ∑ i ∈ S.I (sh b S.L), 2 * ∫ (s : ℝ≥0), Λ b i z s ^ 2 ∂Nu
      have this b : 0 ≤ ∑ i ∈ S.I (sh b S.L), ∫ s, (2 * Λ b i z s - κ * S.val b N (sh b S.L) (a z N) i s) ^ 2 ∂Nu := by positivity
      lin [sub_sq, mul_pow, mul_assoc, mul_left_comm _ κ, sum_add_distrib, sum_sub_distrib, ← mul_sum, Fintype.sum_bool] at this ⊢
      --> this : ∀ (b : Bool), 0 ≤ 2 ^ 2 * ∑ i ∈ S.I (sh b S.L), ∫ (a : ℝ≥0), Λ b i z a ^ 2 ∂Nu - κ * (2 * (2 * ∑ i ∈ S.I (sh b S.L), ∫ (a_1 : ℝ≥0), Λ b i z a_1 * S.val b N (sh b S.L) (a z N) i a_1 ∂Nu)) + κ ^ 2 * ∑ i ∈ S.I (sh b S.L), ∫ (a_1 : ℝ≥0), S.val b N (sh b S.L) (a z N) i a_1 ^ 2 ∂Nu
      --> ⊢ κ * (2 * (∑ i ∈ S.I (sh true S.L), ∫ (s : ℝ≥0), Λ true i z s * S.val true N (sh true S.L) (a z N) i s ∂Nu + ∑ i ∈ S.I (sh false S.L), ∫ (s : ℝ≥0), Λ false i z s * S.val false N (sh false S.L) (a z N) i s ∂Nu)) - κ ^ 2 * cost (S.wt S.L) N (a z) ≤ 2 * (∑ i ∈ S.I (sh true S.L), ∫ (s : ℝ≥0), Λ true i z s ^ 2 ∂Nu + ∑ i ∈ S.I (sh false S.L), ∫ (s : ℝ≥0), Λ false i z s ^ 2 ∂Nu)
      linear_combination (this true + this false + κ ^ 2 * (S.val_le (ha z) true N S.L + S.val_le (ha z) false N S.L)) / 2
    --> ⊢ ∫ (z : Z), ∑ b, ∑ i ∈ S.I (sh b S.L), 2 * ∫ (s : ℝ≥0), Λ b i z s ^ 2 ∂Nu ∂P ≤ …
    · lin []; gcongr with b _ i hi; /-> b : Bool;  a✝ : b ∈ univ;  i : ι;  hi : i ∈ S.I (sh b S.L)  ⊢ ∫ (a : Z), ∫ (s : ℝ≥0), Λ b i a s ^ 2 ∂Nu ∂P ≤ (c * S.sg (sh b S.L) i) ^ 2 -/ simpa [mul_pow, sn_sq, hi] using h b fun j => if j = i then 1 else 0
  | of_succ k hk ih =>
    --> hk : k < S.L
    have m1 b j : Bm2 (S.fw b (sh b k) (Λ b) j) := by unfold fw; /-> ⊢ Bm fun p => cel b 1 (fun s x => ∑ i ∈ S.I (sh b k), Λ b i p.1.1 s * S.Am (sh b k) i j x) p.2 p.1.2 -/ fun_prop
    have m2 n : Bm fun p : (_ × _) × _ => sec (a p.1.1) N p.1.2 n p.2 := by unfold sec; /-> ⊢ Bm fun p => if N = 0 then 0 else a p.1.1 (n + 1) (cons p.1.2 p.2) - a p.1.1 0 0 -/ fun_prop
    --> m2 : ∀ (n : ℕ), Bm fun p => sec (a p.1.1) N p.1.2 n p.2
    refine hC.step _ _ k _ _ _ _ hk (fun b => S.ap_bnd hc (m b) (h b)) (S.ap_nxt hc m h) (ih (N - 1) _ (fun z => sec (a z.1) N z.2) m1
      (fun b => S.ap_fw b (by cases b <;> simp [sh] <;> omega) (m b) (h b)) (fun _ => sec_adapt (ha _) _ _) m2) ?_
    --> ⊢ ∫ (z : Z), … ∂P ≤ ∫ (z : Z × ℝ≥0), 2 * κ * ∑ b, ∑ i ∈ S.I (sh b (k + 1)), ∫ (s : ℝ≥0), S.fw b (sh b k) (Λ b) i z s * S.val b (N - 1) (sh b (k + 1)) (sec (a z.1) N z.2 (N - 1)) i s ∂Nu - κ ^ 2 * cost (S.wt (k + 1)) (N - 1) (sec (a z.1) N z.2) ∂P.prod Mu + ‖S.mv k fun b => S.ell P (Λ b)‖ ^ 2
    clear ih hC
    have e (f : ℝ≥0 → ℝ) : S.c0 * ∫ s, f s * S.F 0 s ∂Nu = ∫ s, f s ∂Nu := by simp [← integral_const_mul, mul_left_comm S.c0, S.F0]
    simp (disch := fun_prop) only [mv, ell, toL_smul, toL_sum', norm_toL, mul_assoc (_ * _), e]
    --> ⊢ … ≤ … + ∫ (x : Z), (∑ i, ∑ i_1 ∈ S.I (sh i k), S.t k * S.M (sh i k) i_1 * ∫ (s : ℝ≥0), Λ i i_1 x s ∂Nu) ^ 2 ∂P
    rw [integral_prod _ (Bm.int (by unfold cost sec fw; fun_prop)), ← int_add (by unfold cost sec fw; fun_prop) fp]
    --> ⊢ … ≤ ∫ (x : Z), ∫ (y : ℝ≥0), 2 * κ * ∑ b, ∑ i ∈ S.I (sh b (k + 1)), ∫ (s : ℝ≥0), S.fw b (sh b k) (Λ b) i (x, y) s * S.val b (N - 1) (sh b (k + 1)) (sec (a (x, y).1) N (x, y).2 (N - 1)) i s ∂Nu - κ ^ 2 * cost (S.wt (k + 1)) (N - 1) (sec (a (x, y).1) N (x, y).2) ∂Mu + … ∂P
    refine int_mono (fun z => ?_) (by unfold cost; fun_prop) (by unfold cost sec fw; fun_prop)
    --> z : Z
    --> ⊢ … ≤ ∫ (y : ℝ≥0), 2 * κ * ∑ b, ∑ i ∈ S.I (sh b (k + 1)), ∫ (s : ℝ≥0), S.fw b (sh b k) (Λ b) i (z, y) s * S.val b (N - 1) (sh b (k + 1)) (sec (a (z, y).1) N (z, y).2 (N - 1)) i s ∂Nu - κ ^ 2 * cost (S.wt (k + 1)) (N - 1) (sec (a (z, y).1) N (z, y).2) ∂Mu + (∑ i, ∑ i_1 ∈ S.I (sh i k), S.t k * S.M (sh i k) i_1 * ∫ (s : ℝ≥0), Λ i i_1 z s ∂Nu) ^ 2
    have e b : ∑ i ∈ S.I (sh b k), ∫ s, Λ b i z s * S.val b N (sh b k) (a z N) i s ∂Nu =
        a z 0 0 / S.t k * ∑ i ∈ S.I (sh b k), S.t k * S.M (sh b k) i * ∫ s, Λ b i z s ∂Nu + ∑ j ∈ S.I (sh b (k + 1)),
        ∫ x, ∫ s, S.fw b (sh b k) (Λ b) j (z, x) s * S.val b (N - 1) (sh b (k + 1)) (sec (a z) N x (N - 1)) j s ∂Nu ∂Mu := by
      simp +contextual only [S.val_sec (ha z), stp, fw]; unfold sec
      lin [mul_add, sum_add_distrib, mul_sum]; congr 1
      --> ⊢ ∑ x ∈ S.I (sh b k), (∫ (a : ℝ≥0), Λ b x z a ∂Nu) * (a z 0 0 * S.M (sh b k) x) = ∑ i ∈ S.I (sh b k), a z 0 0 / S.t k * (S.t k * S.M (sh b k) i * ∫ (s : ℝ≥0), Λ b i z s ∂Nu)
      · have := S.t0 k; congr! 1; /-> this : 0 < S.t k;  x✝ : ι;  a✝ : x✝ ∈ S.I (sh b k)  ⊢ (∫ (a : ℝ≥0), Λ b x✝ z a ∂Nu) * (a z 0 0 * S.M (sh b k) x✝) = a z 0 0 / S.t k * (S.t k * S.M (sh b k) x✝ * ∫ (s : ℝ≥0), Λ b x✝ z s ∂Nu) -/ field_simp
      · rw [sum_comm]; refine sum_congr rfl fun j _ => ?_; rw [← cel_dual]; lin [sum_mul, mul_assoc]; /-> j : ι;  x✝ : j ∈ S.I (sh b (k + 1))  ⊢ (long) -/ rfl
    simp only [e, S.cost_sec (ha z), sum_add_distrib, ← mul_sum]
    simp (disch := (try unfold cost); unfold sec; (try unfold fw); fun_prop) only [int_sub, int_sum, integral_const_mul]
    linear_combination sq_nonneg (κ * (a z 0 0 / S.t k) - ∑ b, ∑ i ∈ S.I (sh b k), S.t k * S.M (sh b k) i * ∫ s, Λ b i z s ∂Nu)
end Sys

end SB
end
end

section -- S.Cert


open MeasureTheory ProbabilityTheory Finset Function
open Real (exp)
open MeasureTheory.Measure (infinitePi) set_option autoImplicit false
open scoped NNReal ENNReal RealInnerProductSpace
noncomputable section
namespace SB
open ENNReal (ofReal)
open Chance
variable {α β ι κ : Type} [MeasurableSpace α] [MeasurableSpace β] {P : Measure α} {Z Y : α → ℝ} {t c c' z : ℝ}
def ph (t c z : ℝ) : ℝ≥0∞ := (ofReal c / ofReal z) ^ t
@[fun_prop] lemma ph_meas (_ : Measurable Y) (_ : Measurable Z) : Measurable fun x => ph t (Y x) (Z x) := by unfold ph; /-> ⊢ Measurable fun x => (ofReal (Y x) / ofReal (Z x)) ^ t -/ fun_prop
lemma ph_pos (ht : 0 < t) (hc : 0 ≤ c) (hz : 0 < z) : ph t c z = ofReal ((c / z) ^ t) := by
  rw [ph, ← ENNReal.ofReal_div_of_pos hz, ENNReal.ofReal_rpow_of_nonneg] <;> positivity
lemma ph_zero (ht : 0 < t) (hc : 0 < c) : ph t c 0 = ∞ := by simp [ph, ENNReal.div_zero, *]
/-- `Z` is rarely much less than `c`. -/
structure Cert (P : Measure α) (t : ℝ) (Z : α → ℝ) (c : ℝ) : Prop where
  t0 : 0 < t
  m : Measurable Z
  z0 : ∀ x, 0 ≤ Z x
  c0 : 0 ≤ c
  le : 0 < c → ∫⁻ x, ph t c (Z x) ∂P ≤ 1
lemma Cert.const [IsProbabilityMeasure P] (ht : 0 < t) (hc : 0 ≤ c) : Cert P t (fun _ => c) c :=
  ⟨ht, fp, fun _ => hc, hc, fun h => by simp [ph_pos, *, h.ne']⟩
lemma Cert.mono (h : Cert P t Z c) (a : ∀ x, Z x ≤ Y x) (b : c' ≤ c) (c0 : 0 ≤ c') (m : Measurable Y := by fun_prop) : Cert P t Y c' :=
  ⟨h.t0, m, fun x => (h.z0 x).trans (a x), c0, fun p => le_trans (by have := h.t0; unfold ph; gcongr; apply a) (h.le (p.trans_le b))⟩
lemma Cert.add (h : Cert P t Z c) (k : Cert P t Y c') : Cert P t (fun x => Z x + Y x) (c + c') := by
  have := h.m; have := k.m; have ht := h.t0
  --> this✝ : Measurable Z;  this : Measurable Y;  ht : 0 < t
  obtain rfl | p := h.c0.eq_or_lt; /-> h : Cert P t Z 0  ⊢ Cert P t (fun x => Z x + Y x) (0 + c') -/ exact k.mono (by simp [h.z0]) (by simp) (by simp [k.c0])
  --> p : 0 < c
  obtain rfl | q := k.c0.eq_or_lt; /-> k : Cert P t Y 0  ⊢ Cert P t (fun x => Z x + Y x) (c + 0) -/ exact h.mono (by simp [k.z0]) (by simp) (by simp [h.c0])
  --> q : 0 < c'
  refine ⟨ht, fp, fun x => add_nonneg (h.z0 x) (k.z0 x), by positivity, fun r => ?_⟩
  --> r : 0 < c + c'  ⊢ ∫⁻ (x : α), ph t (c + c') (Z x + Y x) ∂P ≤ 1
  trans ∫⁻ x, ofReal (c / (c + c')) * ph t c (Z x) + ofReal (c' / (c + c')) * ph t c' (Y x) ∂P
  --> ⊢ … ≤ ∫⁻ (x : α), ofReal (c / (c + c')) * ph t c (Z x) + ofReal (c' / (c + c')) * ph t c' (Y x) ∂P
  · refine lintegral_mono fun x => ?_
    --> x : α
    --> ⊢ ph t (c + c') (Z x + Y x) ≤ ofReal (c / (c + c')) * ph t c (Z x) + ofReal (c' / (c + c')) * ph t c' (Y x)
    obtain a | a := (h.z0 x).eq_or_lt; /-> a : 0 = Z x -/ simp [← a, ph_zero, ht, p, r]
    --> a : 0 < Z x
    obtain b | b := (k.z0 x).eq_or_lt; /-> b : 0 = Y x -/ simp [← b, ph_zero, ht, q, r]
    --> b : 0 < Y x
    simp (disch := positivity) only [ph_pos, ← ENNReal.ofReal_mul, ← ENNReal.ofReal_add]; gcongr
    --> ⊢ ((c + c') / (Z x + Y x)) ^ t ≤ c / (c + c') * (c / Z x) ^ t + c' / (c + c') * (c' / Y x) ^ t
    set u := (c + c') / (Z x + Y x) with e
    --> ⊢ u ^ t ≤ c / (c + c') * (c / Z x) ^ t + c' / (c + c') * (c' / Y x) ^ t
    have {c z} (_ : 0 < c) (_ : 0 < z) : u ^ t * ((1 - (c / z / u)⁻¹) * t + 1) ≤ (c / z) ^ t := by
      grw [Real.add_one_le_exp, Real.one_sub_inv_le_log_of_pos, ← Real.rpow_def_of_pos, ← Real.mul_rpow, mul_div_cancel₀]
      --> ⊢ u ≠ 0
      all_goals positivity
    grw [← this p a, ← this q b]; generalize u ^ t = v; rw [e]; apply le_of_eq; field_simp; /-> v : ℝ  ⊢ v * (c + c') * (Z x + Y x) = v * ((c * (Z x + Y x) - (c + c') * Z x) * t + c * (Z x + Y x) + (t * (c' * (Z x + Y x) - (c + c') * Y x) + c' * (Z x + Y x))) -/ ring
  --> ⊢ ∫⁻ (x : α), ofReal (c / (c + c')) * ph t c (Z x) + ofReal (c' / (c + c')) * ph t c' (Y x) ∂P ≤ 1
  · grw [lintegral_add_left fp, lintegral_const_mul _ fp, lintegral_const_mul _ fp, h.le p, k.le q]
    --> ⊢ ofReal (c / (c + c')) * 1 + ofReal (c' / (c + c')) * 1 ≤ 1
    simp (disch := positivity) [← ENNReal.ofReal_add, ← add_div]
lemma Cert.sum [IsProbabilityMeasure P] (ht : 0 < t) {Z : ι → α → ℝ} {c : ι → ℝ} (h : ∀ i, Cert P t (Z i) (c i)) (s) :
    Cert P t (fun x => ∑ i ∈ s, Z i x) (∑ i ∈ s, c i) := by
  induction s using Finset.cons_induction with
  --> ⊢ Cert P t (fun x => ∑ i ∈ ∅, Z i x) (∑ i ∈ ∅, c i)
  | empty => exact .const ht le_rfl
  --> i : ι;  h✝ : i ∉ s;  ih : Cert P t (fun x => ∑ i ∈ s, Z i x) (∑ i ∈ s, c i)
  --> ⊢ Cert P t (fun x => ∑ i ∈ Finset.cons i s h✝, Z i x) (∑ i ∈ Finset.cons i s h✝, c i)
  | cons i s _ ih => simpa using (h i).add ih
lemma Cert.rpow (h : Cert P t Z c) {p s : ℝ} (hp : 0 < p) (e : p * s = t) : Cert P s (fun x => Z x ^ p) (c ^ p) := by
  obtain ⟨t0, m, z0, c0, le⟩ := h
  --> t0 : 0 < t;  m : Measurable Z;  z0 : ∀ (x : α), 0 ≤ Z x;  c0 : 0 ≤ c
  --> le : 0 < c → ∫⁻ (x : α), ph t c (Z x) ∂P ≤ 1
  refine ⟨by nlinarith, fp, fun x => Real.rpow_nonneg (z0 x) _, by positivity, fun a => ?_⟩
  --> a : 0 < c ^ p  ⊢ ∫⁻ (x : α), ph s (c ^ p) (Z x ^ p) ∂P ≤ 1
  simp only [ph, ← ENNReal.ofReal_rpow_of_nonneg, z0, c0, hp.le, ← ENNReal.div_rpow_of_nonneg, ← ENNReal.rpow_mul, e]
  --> ⊢ ∫⁻ (x : α), (ofReal c / ofReal (Z x)) ^ t ∂P ≤ 1
  exact le (c0.lt_of_ne (by rintro rfl; /-> c0 : 0 ≤ 0;  le : 0 < 0 → ∫⁻ (x : α), ph t 0 (Z x) ∂P ≤ 1;  a : 0 < 0 ^ p  ⊢ False -/ simp [hp.ne'] at a))
lemma Cert.sq (h : Cert P t Z c) : Cert P (t / 2) (fun x => Z x ^ 2) (c ^ 2) := by
  simpa using h.rpow (s := t / 2) two_pos (by ring)
lemma Cert.sqrt (h : Cert P (t / 2) Z c) : Cert P t (fun x => √(Z x)) √c := by
  simp only [Real.sqrt_eq_rpow]; /-> ⊢ Cert P t (fun x => Z x ^ (1 / 2)) (c ^ (1 / 2)) -/ exact h.rpow (by simp) (by ring)
lemma Cert.comp {Q} {T : β → α} (h : Cert P t Z c) (m : MP T Q P) : Cert Q t (fun x => Z (T x)) c :=
  have := h.m
  ⟨h.t0, h.m.comp m.1, fun _ => h.z0 _, h.c0, fun p => (m.lintegral_comp (f := fun x => ph t c (Z x)) fp).trans_le (h.le p)⟩
lemma ph_mul (ht : 0 < t) (h : 0 < c') : ph t c z = ph t c c' * ph t c' z := by
  rw [ph, ph, ph, ← ENNReal.mul_rpow_of_nonneg _ _ ht.le, ← mul_div_assoc, ENNReal.div_mul_cancel] <;> simp [h]
def glue {α : Type} (p : ℕ) (x y : ℕ → α) (i : ℕ) := if i < p then x i else y i
@[fun_prop] lemma glue_meas (p) (x : ℕ → α) : Measurable fun y => glue p x y := by unfold glue; /-> ⊢ Measurable fun y i => if i < p then x i else y i -/ fun_prop
lemma Cert.step [IsProbabilityMeasure P] {Y Z} (p) (h : Cert (iid P) t Y c) (m : Measurable Z)
    (k : ∀ x, Cert (iid P) t (fun y => Z (glue p x y)) (Y x)) : Cert (iid P) t Z c := by
  refine ⟨h.t0, m, fun x => by simpa [funext (glue.eq_1 p x x)] using (k x).z0 x, h.c0, fun a => le_trans ?_ (h.le a)⟩
  --> a : 0 < c  ⊢ ∫⁻ (x : ℕ → α), ph t c (Z x) ∂iid P ≤ ∫⁻ (x : ℕ → α), ph t c (Y x) ∂iid P
  have g : MP (fun x => glue p x.1 x.2) ((iid P).prod (iid P)) (iid P) := by
    convert (mp_comp (ρ := fun _ => P) _ (fun n => if n < p then .inl n else .inr n) (by intro a b; grind) (by grind)).comp
      (mp_elim (fun _ : ℕ => P) fun _ : ℕ => P) using 1
    --> ⊢ (fun x => glue p x.1 x.2) = (fun ω k => ω (if k < p then Sum.inl k else Sum.inr k)) ∘ fun p => Sum.elim p.1 p.2
    ext x j; /-> x : (ℕ → α) × (ℕ → α);  j : ℕ  ⊢ glue p x.1 x.2 j = ((fun ω k => ω (if k < p then Sum.inl k else Sum.inr k)) ∘ fun p => Sum.elim p.1 p.2) x j -/ by_cases j < p <;> simp [glue, *]
  have := g.1
  --> this : Measurable fun x => glue p x.1 x.2
  rw [← g.lintegral_comp fp, lintegral_prod _ (by exact (ph_meas fp (m.comp this)).aemeasurable)]
  --> ⊢ ∫⁻ (x : ℕ → α), ∫⁻ (y : ℕ → α), ph t c (Z (glue p (x, y).1 (x, y).2)) ∂iid P ∂iid P ≤ ∫⁻ (x : ℕ → α), ph t c (Y x) ∂iid P
  refine lintegral_mono fun x => ?_
  --> x : ℕ → α  ⊢ ∫⁻ (y : ℕ → α), ph t c (Z (glue p (x, y).1 (x, y).2)) ∂iid P ≤ ph t c (Y x)
  obtain b | b := (h.z0 x).eq_or_lt; simp [← b, ph_zero h.t0 a]
  --> b : 0 < Y x
  grw [lintegral_congr fun _ => ph_mul h.t0 b, lintegral_const_mul _ fp, (k x).le b, mul_one]

lemma Bm.exp (m : Measurable Z) (h : ∀ x, Z x ≤ 0) : Bm fun x => exp (Z x) := ⟨fp, 1, by simpa⟩
def gam (t z : ℝ) := ∫⁻ u in Set.Ioi 0, ofReal (u ^ (t - 1) * exp (-(z * u)))
lemma gam_pos (ht : 0 < t) (hz : 0 < z) : gam t z = ofReal ((1 / z) ^ t * Real.Gamma t) := by
  have := Real.integral_rpow_mul_exp_neg_mul_Ioi ht hz
  --> this : ∫ (t_1 : ℝ) in Set.Ioi 0, t_1 ^ (t - 1) * exp (-(z * t_1)) = (1 / z) ^ t * Real.Gamma t
  rw [← this, ofReal_integral_eq_lintegral_ofReal (.of_integral_ne_zero (by rw [this]; /-> ⊢ (1 / z) ^ t * Real.Gamma t ≠ 0 -/ positivity))
    (ae_restrict_of_forall_mem measurableSet_Ioi fun u (h : 0 < u) => by positivity), gam]
lemma gam_ph (ht : 0 < t) (hc : 0 < c) (hz : 0 ≤ z) : ph t c z * gam t c ≤ gam t z := by
  obtain rfl | hz := hz.eq_or_lt
  --> hz : 0 ≤ 0  ⊢ ph t c 0 * gam t c ≤ gam t 0
  · by_contra! h
    --> h : gam t 0 < ph t c 0 * gam t c  ⊢ False
    refine not_integrableOn_Ioi_rpow (t - 1) ((lintegral_ofReal_ne_top_iff_integrable fp
      (ae_restrict_of_forall_mem measurableSet_Ioi fun u (h : 0 < u) => by positivity)).1 (by simpa [gam] using h.ne_top))
  --> hz : 0 < z
  · rw [gam_pos, gam_pos, ph_pos, ← ENNReal.ofReal_mul, ← mul_assoc, ← Real.mul_rpow]; field_simp; /-> ⊢ ofReal ((1 / z) ^ t * Real.Gamma t) ≤ ofReal ((1 / z) ^ t * Real.Gamma t) -/ rfl
    --> ⊢ 0 ≤ c / z
    all_goals positivity
lemma Cert.laplace [IsProbabilityMeasure P] {k s l : ℝ} (ht : 0 < t) (hk : 0 ≤ k - t - 1) (hs : 0 ≤ s) (hl : 0 ≤ l) (m : Measurable Z)
    (z0 : ∀ x, 0 ≤ Z x) (h : ∀ u > 0, ∫ x, exp (-(Z x * u)) ∂P ≤ exp (-(k * (1 + s * u).log + l * u / (1 + s * u)))) :
    Cert P t Z (l + s * (k - t - 1)) := by
  refine ⟨ht, m, z0, by positivity, fun p => ?_⟩
  --> p : 0 < l + s * (k - t - 1)  ⊢ ∫⁻ (x : α), ph t (l + s * (k - t - 1)) (Z x) ∂P ≤ 1
  rw [← ENNReal.mul_le_mul_iff_left (c := gam t _) (by rw [gam_pos ht p]; positivity) (by simp [gam_pos ht p]), one_mul,
    ← lintegral_mul_const _ fp]
  --> ⊢ ∫⁻ (a : α), ph t (l + s * (k - t - 1)) (Z a) * gam t (l + s * (k - t - 1)) ∂P ≤ gam t (l + s * (k - t - 1))
  refine (lintegral_mono fun x => gam_ph ht p (z0 x)).trans (le_trans ?_
    (lintegral_mono_set (s := (fun u => u / (1 + s * u)) '' Set.Ioi 0) (by rintro _ ⟨u, (h : 0 < u), rfl⟩; rw [Set.mem_Ioi]; /-> u : ℝ;  h : 0 < u  ⊢ 0 < (fun u => u / (1 + s * u)) u -/ positivity)))
  --> ⊢ ∫⁻ (a : α), gam t (Z a) ∂P ≤ ∫⁻ (x : ℝ) in (fun u => u / (1 + s * u)) '' Set.Ioi 0, ofReal (x ^ (t - 1) * exp (-((l + s * (k - t - 1)) * x)))
  unfold gam
  --> ⊢ ∫⁻ (a : α), ∫⁻ (u : ℝ) in Set.Ioi 0, ofReal (u ^ (t - 1) * exp (-(Z a * u))) ∂P ≤ …
  rw [lintegral_lintegral_swap fp, lintegral_image_eq_lintegral_abs_deriv_mul measurableSet_Ioi
    (fun u (h : 0 < u) => ((hasDerivAt_id' u).fun_div (((hasDerivAt_id' u).const_mul s).const_add 1) (by positivity)).hasDerivWithinAt)
    fun u (_ : 0 < u) v (_ : 0 < v) e => by field_simp at e; /-> u : ℝ;  x✝¹ : 0 < u;  v : ℝ;  x✝ : 0 < v;  e : u * (1 + s * v) = (1 + u * s) * v  ⊢ u = v -/ linarith]
  --> ⊢ ∫⁻ (y : ℝ) in Set.Ioi 0, ∫⁻ (x : α), ofReal (y ^ (t - 1) * exp (-(Z x * y))) ∂P ≤ ∫⁻ (x : ℝ) in Set.Ioi 0, ofReal |(1 * (1 + s * x) - x * (s * 1)) / (1 + s * x) ^ 2| * ofReal ((x / (1 + s * x)) ^ (t - 1) * exp (-((l + s * (k - t - 1)) * (x / (1 + s * x)))))
  refine setLIntegral_mono' measurableSet_Ioi fun u (hu : 0 < u) => ?_
  --> u : ℝ;  hu : 0 < u
  --> ⊢ ∫⁻ (x : α), ofReal (u ^ (t - 1) * exp (-(Z x * u))) ∂P ≤ ofReal |(1 * (1 + s * u) - u * (s * 1)) / (1 + s * u) ^ 2| * ofReal ((u / (1 + s * u)) ^ (t - 1) * exp (-((l + s * (k - t - 1)) * (u / (1 + s * u)))))
  rw [← ofReal_integral_eq_lintegral_ofReal ((Bm.exp fp (by simp [*])).int.const_mul _) (.of_forall fun _ => by positivity),
    ← ENNReal.ofReal_mul (abs_nonneg _), integral_const_mul, show 1 * (1 + s * u) - u * (s * 1) = 1 by ring, abs_of_pos (by positivity)]
  --> ⊢ ofReal (u ^ (t - 1) * ∫ (a : α), exp (-(Z a * u)) ∂P) ≤ ofReal (1 / (1 + s * u) ^ 2 * …)
  grw [h u hu]; gcongr 1
  --> ⊢ u ^ (t - 1) * exp (-(k * Real.log (1 + s * u) + l * u / (1 + s * u))) ≤ 1 / (1 + s * u) ^ 2 * …
  rw [← Real.log_le_log_iff (by positivity) (by positivity)]
  --> ⊢ Real.log (u ^ (t - 1) * …) ≤ Real.log (1 / (1 + s * u) ^ 2 * …)
  simp (disch := positivity) [Real.log_mul, Real.log_rpow, Real.log_div]
  --> ⊢ 2 * Real.log (1 + s * u) + ((t - 1) * Real.log u + (-(l * u / (1 + s * u)) + -(k * Real.log (1 + s * u)))) + (l + s * (k - t - 1)) * (u / (1 + s * u)) ≤ (t - 1) * (Real.log u - Real.log (1 + s * u))
  have := Real.one_sub_inv_le_log_of_pos (x := 1 + s * u) (by positivity)
  --> this : 1 - (1 + s * u)⁻¹ ≤ Real.log (1 + s * u)
  rw [show 1 - (1 + s * u)⁻¹ = s * u / (1 + s * u) by field_simp; ring] at this
  --> this : s * u / (1 + s * u) ≤ Real.log (1 + s * u)
  linear_combination (k - t - 1) * this

def gs (u s a : ℝ) := exp (-((1 + s * u).log / 2 + a ^ 2 * u / (1 + s * u)))
lemma gs_step {u s : ℝ} {σ : ℝ≥0} (hu : 0 < u) (hs : 0 ≤ s) (h : 0 < σ) (a v) :
    ∫ x, gs u s (a + v * x) ∂gaussianReal 0 σ = gs u (s + 2 * σ * v ^ 2) a := by
  set r := 1 + (s + 2 * σ * v ^ 2) * u with e
  rw [integral_gaussianReal_eq_integral_smul h.ne', ← integral_sub_right_eq_self _ (2 * σ * u * a * v / r)]
  --> ⊢ ∫ (x : ℝ), gaussianPDFReal 0 σ (x - 2 * ↑σ * u * a * v / r) • gs u s (a + v * (x - 2 * ↑σ * u * a * v / r)) ∂ℙ = gs u (s + 2 * ↑σ * v ^ 2) a
  trans ∫ x, (√(2 * Real.pi * σ))⁻¹ * (exp (-((1 + s * u).log / 2 + a ^ 2 * u / r)) * exp (-(r / (2 * σ * (1 + s * u))) * x ^ 2))
  --> ⊢ … = ∫ (x : ℝ), (√(2 * Real.pi * ↑σ))⁻¹ * (exp (-(Real.log (1 + s * u) / 2 + a ^ 2 * u / r)) * exp (-(r / (2 * ↑σ * (1 + s * u))) * x ^ 2))
  · congr! 2; rw [gaussianPDFReal, gs, smul_eq_mul, mul_assoc, ← Real.exp_add, ← Real.exp_add, e]
    --> ⊢ (√(2 * Real.pi * ↑σ))⁻¹ * exp (-(x✝ - 2 * ↑σ * u * a * v / (1 + (s + 2 * ↑σ * v ^ 2) * u) - 0) ^ 2 / (2 * ↑σ) + -(Real.log (1 + s * u) / 2 + (a + v * (x✝ - 2 * ↑σ * u * a * v / (1 + (s + 2 * ↑σ * v ^ 2) * u))) ^ 2 * u / (1 + s * u))) = (√(2 * Real.pi * ↑σ))⁻¹ * exp (-(Real.log (1 + s * u) / 2 + a ^ 2 * u / (1 + (s + 2 * ↑σ * v ^ 2) * u)) + -((1 + (s + 2 * ↑σ * v ^ 2) * u) / (2 * ↑σ * (1 + s * u))) * x✝ ^ 2)
    generalize Real.log _ = l; congr 2; field_simp; /-> l : ℝ  ⊢ (long) -/ ring
  --> ⊢ ∫ (x : ℝ), (√(2 * Real.pi * ↑σ))⁻¹ * (exp (-(Real.log (1 + s * u) / 2 + a ^ 2 * u / r)) * exp (-(r / (2 * ↑σ * (1 + s * u))) * x ^ 2)) = gs u (s + 2 * ↑σ * v ^ 2) a
  · lin [integral_gaussian, gs, ← e]
    --> ⊢ (√(2 * Real.pi * ↑σ))⁻¹ * (… * √(Real.pi / (r / (2 * ↑σ * (1 + s * u))))) = exp (-(Real.log r / 2 + a ^ 2 * u / r))
    refine Real.log_injOn_pos (Set.mem_Ioi.2 (by positivity)) (Real.exp_pos _) ?_
    --> ⊢ Real.log ((√(2 * Real.pi * ↑σ))⁻¹ * …) = Real.log (exp (-(Real.log r / 2 + a ^ 2 * u / r)))
    simp (disch := positivity) only [Real.log_mul, Real.log_sqrt, Real.log_div, Real.log_inv, Real.log_exp]; /-> ⊢ -((Real.log 2 + Real.log Real.pi + Real.log ↑σ) / 2) + (-… + (Real.log Real.pi - (Real.log r - (Real.log 2 + Real.log ↑σ + Real.log (1 + s * u)))) / 2) = -(Real.log r / 2 + a ^ 2 * u / r) -/ ring
lemma gs_prod {u : ℝ} {σ : ℝ≥0} (hu : 0 < u) (h : 0 < σ) (C) (S : Finset ι) (pos col : ι → ℕ) (v : ι → ℝ) (hp : Set.InjOn pos S)
    (hc : ∀ i ∈ S, col i ∈ C) (s a : ℕ → ℝ) (hs : ∀ c, 0 ≤ s c) :
    ∫ x, ∏ c ∈ C, gs u (s c) (a c + ∑ i ∈ S, if col i = c then v i * x (pos i) else 0) ∂iid (gaussianReal 0 σ) =
    ∏ c ∈ C, gs u (s c + ∑ i ∈ S, if col i = c then 2 * σ * v i ^ 2 else 0) (a c) := by
  induction S using Finset.cons_induction generalizing s with
  --> hp : Set.InjOn pos ↑∅;  hc : ∀ i ∈ ∅, col i ∈ C
  --> ⊢ ∫ (x : ℕ → ℝ), ∏ c ∈ C, gs u (s c) (a c + ∑ i ∈ ∅, …) ∂iid (gaussianReal 0 σ) = ∏ c ∈ C, gs u (s c + ∑ i ∈ ∅, …) (a c)
  | empty => simp
  | cons i S hi ih =>
    --> i : ι;  hi : i ∉ S
    --> ih : Set.InjOn pos ↑S → (∀ i ∈ S, col i ∈ C) → ∀ (s : ℕ → ℝ), (∀ (c : ℕ), 0 ≤ s c) → ∫ (x : ℕ → ℝ), ∏ c ∈ C, gs u (s c) (a c + ∑ i ∈ S, if col i = c then v i * x (pos i) else 0) ∂iid (gaussianReal 0 σ) = ∏ c ∈ C, gs u (s c + ∑ i ∈ S, if col i = c then 2 * ↑σ * v i ^ 2 else 0) (a c)
    --> hp : Set.InjOn pos ↑(Finset.cons i S hi);  hc : ∀ i_1 ∈ Finset.cons i S hi, col i_1 ∈ C
    --> ⊢ ∫ (x : ℕ → ℝ), ∏ c ∈ C, gs u (s c) (a c + ∑ i ∈ Finset.cons i S hi, …) ∂iid (gaussianReal 0 σ) = ∏ c ∈ C, gs u (s c + ∑ i ∈ Finset.cons i S hi, …) (a c)
    simp only [sum_cons, ← add_assoc (s _)]; rw [forall_mem_cons] at hc
    --> hc : col i ∈ C ∧ ∀ x ∈ S, col x ∈ C
    --> ⊢ ∫ (x : ℕ → ℝ), ∏ x_1 ∈ C, gs u (s x_1) (a x_1 + ((if col i = x_1 then v i * x (pos i) else 0) + ∑ i ∈ S, if col i = x_1 then v i * x (pos i) else 0)) ∂iid (gaussianReal 0 σ) = ∏ x ∈ C, gs u ((s x + if col i = x then 2 * ↑σ * v i ^ 2 else 0) + ∑ i ∈ S, if col i = x then 2 * ↑σ * v i ^ 2 else 0) (a x)
    rw [← ih (hp.mono (by simp)) hc.2 (fun c => s c + if col i = c then 2 * σ * v i ^ 2 else 0) fun c => by have := hs c; exact add_nonneg this (by positivity), mp_int2 (mp_update _ (pos i))]
    · congr! 2 with x
      --> x : ℕ → ℝ
      --> ⊢ ∫ (y : ℝ), ∏ x_1 ∈ C, gs u (s x_1) (a x_1 + ((if col i = x_1 then v i * update (x, y).1 (pos i) (x, y).2 (pos i) else 0) + ∑ i_1 ∈ S, if col i_1 = x_1 then v i_1 * update (x, y).1 (pos i) (x, y).2 (pos i_1) else 0)) ∂gaussianReal 0 σ = ∏ c ∈ C, gs u (s c + if col i = c then 2 * ↑σ * v i ^ 2 else 0) (a c + ∑ i ∈ S, if col i = c then v i * x (pos i) else 0)
      have e y j (h : j ∈ S) : update x (pos i) y (pos j) = x (pos j) := update_of_ne (hp.ne (by simp [h]) (by simp) (by grind)) ..
      have n c (h : c ∈ C.erase (col i)) : col i ≠ c := by grind
      simp +contextual only [e, n, ← mul_prod_erase _ _ hc.1, if_true, if_false, update_self, zero_add, add_zero, integral_mul_const]
      rw [← gs_step hu (hs _) h]; congr! 4; /-> ⊢ a (col i) + (v i * x✝ + ∑ x_1 ∈ S, if col x_1 = col i then v x_1 * x (pos x_1) else 0) = (a (col i) + ∑ i_1 ∈ S, if col i_1 = col i then v i_1 * x (pos i_1) else 0) + v i * x✝ -/ ring
    --> ⊢ Integrable (fun x => …) (infinitePi fun x => gaussianReal 0 σ)
    · refine Bm.int ?_; simp only [gs, ← Real.exp_sum]
      --> ⊢ Bm fun x => exp (∑ x_1 ∈ C, -(Real.log (1 + s x_1 * u) / 2 + … ^ 2 * u / (1 + s x_1 * u)))
      exact .exp fp fun x => sum_nonpos fun c _ => neg_nonpos.2 (by have := hs c; have := Real.log_nonneg (x := 1 + s c * u) (by nlinarith); /-> x : ℕ → ℝ;  c : ℕ;  x✝ : c ∈ C;  this✝ : 0 ≤ s c;  this : 0 ≤ Real.log (1 + s c * u)  ⊢ 0 ≤ Real.log (1 + s c * u) / 2 + (a c + ((if col i = c then v i * x (pos i) else 0) + ∑ i ∈ S, if col i = c then v i * x (pos i) else 0)) ^ 2 * u / (1 + s c * u) -/ positivity)

/-- Comparing product laws one coordinate at a time. -/
def Dom (μ ν : Measure α) (f : α → ℝ≥0∞) (C M δ : ℝ≥0∞) := ∀ (φ : α → ℝ≥0∞) a, Measurable φ → (∀ x, φ x ≤ M) →
  ∫⁻ x, f x * (φ x + a) ∂μ ≤ C * (∫⁻ x, φ x ∂ν + (a + δ))
lemma dom_pi [Nonempty α] [DecidableEq ι] {μ ν : ι → Measure α} [∀ i, IsProbabilityMeasure (μ i)] [∀ i, IsProbabilityMeasure (ν i)]
    {f : ι → α → ℝ≥0∞} {C M δ} (mf : ∀ i, Measurable (f i)) (h : ∀ i, Dom (μ i) (ν i) (f i) C M δ) (S : Finset ι)
    (φ : (ι → α) → ℝ≥0∞) (m : Measurable φ) (b : ∀ x, φ x ≤ M) (d : ∀ x y, (∀ i ∈ S, x i = y i) → φ x = φ y) :
    ∫⁻ x, (∏ i ∈ S, f i (x i)) * φ x ∂infinitePi μ ≤ C ^ #S * (∫⁻ x, φ x ∂infinitePi ν + #S * δ) := by
  induction S using Finset.induction generalizing φ with
  --> d : ∀ (x y : ι → α), (∀ i ∈ ∅, x i = y i) → φ x = φ y
  --> ⊢ ∫⁻ (x : ι → α), (∏ i ∈ ∅, f i (x i)) * φ x ∂infinitePi μ ≤ C ^ #∅ * (∫⁻ (x : ι → α), φ x ∂infinitePi ν + ↑(#∅) * δ)
  | empty => simp [fun x => d x Classical.ofNonempty (by simp)]
  | insert i S hi ih =>
    --> i : ι;  hi : i ∉ S
    --> ih : ∀ (φ : (ι → α) → ℝ≥0∞), Measurable φ → (∀ (x : ι → α), φ x ≤ M) → (∀ (x y : ι → α), (∀ i ∈ S, x i = y i) → φ x = φ y) → ∫⁻ (x : ι → α), (∏ i ∈ S, f i (x i)) * φ x ∂infinitePi μ ≤ C ^ #S * (∫⁻ (x : ι → α), φ x ∂infinitePi ν + ↑(#S) * δ)
    --> d : ∀ (x y : ι → α), (∀ i_1 ∈ insert i S, x i_1 = y i_1) → φ x = φ y
    --> ⊢ ∫⁻ (x : ι → α), (∏ i ∈ insert i S, f i (x i)) * φ x ∂infinitePi μ ≤ C ^ #(insert i S) * (∫⁻ (x : ι → α), φ x ∂infinitePi ν + ↑(#(insert i S)) * δ)
    rw [← (mp_update μ i).lintegral_comp fp, ← (mp_update ν i).lintegral_comp fp, lintegral_prod_symm _ fp, lintegral_prod_symm _ fp,
      card_insert_of_notMem hi, Nat.cast_succ, add_one_mul, pow_succ, mul_assoc]
    --> ⊢ ∫⁻ (y : α), ∫⁻ (x : ι → α), (∏ i_1 ∈ insert i S, f i_1 (update (x, y).1 i (x, y).2 i_1)) * φ (update (x, y).1 i (x, y).2) ∂infinitePi μ ∂μ i ≤ C ^ #S * (C * (∫⁻ (y : α), ∫⁻ (x : ι → α), φ (update (x, y).1 i (x, y).2) ∂infinitePi ν ∂ν i + (↑(#S) * δ + δ)))
    grw [← h i _ _ fp fun _ => lintegral_le_const (.of_forall fun _ => b _), ← lintegral_const_mul _ fp]
    --> ⊢ … ≤ ∫⁻ (a : α), C ^ #S * (f i a * (∫⁻ (x : ι → α), φ (update (x, a).1 i (x, a).2) ∂infinitePi ν + ↑(#S) * δ)) ∂μ i
    refine lintegral_mono fun y => ?_
    --> y : α
    --> ⊢ … ≤ C ^ #S * (f i y * (∫⁻ (x : ι → α), φ (update (x, y).1 i (x, y).2) ∂infinitePi ν + ↑(#S) * δ))
    grw [mul_left_comm, ← ih _ fp (fun _ => b _) fun _ _ _ => d _ _ (by grind [update_apply]), ← lintegral_const_mul _ fp]
    --> ⊢ … ≤ ∫⁻ (a : ι → α), f i y * ((∏ i ∈ S, f i (a i)) * φ (update (a, y).1 i (a, y).2)) ∂infinitePi μ
    simp only [prod_insert hi, update_self, mul_assoc]; gcongr; /-> x✝ : ι → α;  x : ι;  a✝ : x ∈ S  ⊢ f x (update x✝ i y x) ≤ f x (x✝ x) -/ rw [update_of_ne (by grind)]

/-- `ξ` is close enough to Gaussian for sketches with `d` columns and `n` further inputs. -/
structure Gauss (ξ : Draw → ℝ) (d n : ℕ) (t q : ℝ) : Prop where
  m : Measurable ξ
  t0 : 0 < t
  q1 : 1 ≤ q
  dom : ∃ σ C : ℝ≥0, σ * (d - t - 2) = q ^ 2 ∧ 1 ≤ C ∧ C ^ (d * n) ≤ q ^ t ∧
    ∀ φ, Measurable φ → ∫⁻ x, φ (ξ x) ∂law ≤ C * ∫⁻ x, φ x ∂gaussianReal 0 σ
variable {ξ : Draw → ℝ} {d n : ℕ} {q : ℝ} {S : Finset κ} {pos : ℕ × κ → ℕ}
lemma Gauss.real (g : Gauss ξ d n t q) (hn : #S ≤ n) (hp : Set.InjOn pos ↑(range d ×ˢ S)) (a : ℕ → ℝ) (v : κ → ℝ) :
    Cert (iid law) (t / 2) (fun x => ∑ c ∈ range d, (q * a c + ∑ i ∈ S, v i * ξ (x (pos (c, i)))) ^ 2)
      (∑ c ∈ range d, a c ^ 2 + ∑ i ∈ S, v i ^ 2) := by
  obtain ⟨m, t0, q1, σ, C, e, c1, c2, h⟩ := g
  --> m : Measurable ξ;  t0 : 0 < t;  q1 : 1 ≤ q;  σ C : ℝ≥0;  e : ↑σ * (↑d - t - 2) = q ^ 2;  c1 : 1 ≤ C
  --> c2 : ↑C ^ (d * n) ≤ q ^ t
  --> h : ∀ (φ : ℝ → ℝ≥0∞), Measurable φ → ∫⁻ (x : Draw), φ (ξ x) ∂law ≤ ↑C * ∫⁻ (x : ℝ), φ x ∂gaussianReal 0 σ
  have s0 : 0 < σ := pos_of_ne_zero (by rintro rfl; simp at e; /-> h : ∀ (φ : ℝ → ℝ≥0∞), Measurable φ → ∫⁻ (x : Draw), φ (ξ x) ∂law ≤ ↑C * ∫⁻ (x : ℝ), φ x ∂gaussianReal 0 0;  e : 0 = q ^ 2  ⊢ False -/ nlinarith)
  have k := Cert.laplace (P := iid (gaussianReal 0 σ)) (k := d / 2) (s := ∑ i ∈ S, 2 * σ * v i ^ 2) (l := ∑ c ∈ range d, (q * a c) ^ 2)
    (Z := fun x => ∑ c ∈ range d, (q * a c + ∑ i ∈ S, v i * x (pos (c, i))) ^ 2) (half_pos t0) (by nlinarith [σ.coe_nonneg])
    (by positivity) (by positivity) fp (fun _ => by positivity) fun u hu => by
      --> u : ℝ;  hu : u > 0
      --> ⊢ ∫ (x : ℕ → ℝ), exp (-((∑ c ∈ range d, (q * a c + ∑ i ∈ S, v i * x (pos (c, i))) ^ 2) * u)) ∂iid (gaussianReal 0 σ) ≤ exp (-(↑d / 2 * Real.log (1 + (∑ i ∈ S, 2 * ↑σ * v i ^ 2) * u) + (∑ c ∈ range d, (q * a c) ^ 2) * u / (1 + (∑ i ∈ S, 2 * ↑σ * v i ^ 2) * u)))
      have := gs_prod hu s0 (range d) _ pos (·.1) (v ·.2) hp (by grind) 0 (q * a ·) (by simp)
      --> this : ∫ (x : ℕ → ℝ), ∏ c ∈ range d, gs u (0 c) (q * a c + ∑ i ∈ range d ×ˢ S, if i.1 = c then v i.2 * x (pos i) else 0) ∂iid (gaussianReal 0 σ) = ∏ c ∈ range d, gs u (0 c + ∑ i ∈ range d ×ˢ S, if i.1 = c then 2 * ↑σ * v i.2 ^ 2 else 0) (q * a c)
      simp +contextual [-mem_range, gs, ← Real.exp_sum, sum_product_right, sum_add_distrib, ← sum_div, ← sum_mul] at this
      --> this : ∫ (x : ℕ → ℝ), exp (-((∑ i ∈ range d, (q * a i + ∑ x_1 ∈ S, v x_1 * x (pos (i, x_1))) ^ 2) * u)) ∂iid (gaussianReal 0 σ) = exp (-((∑ i ∈ range d, (q * a i) ^ 2) * u / (1 + (∑ x ∈ S, 2 * ↑σ * v x ^ 2) * u)) + -(↑d * (Real.log (1 + (∑ x ∈ S, 2 * ↑σ * v x ^ 2) * u) / 2)))
      refine (Eq.trans (by congr! 8) this).trans_le (by rw [Real.exp_le_exp]; simp only [← mul_sum]; apply le_of_eq; /-> ⊢ -((∑ i ∈ range d, (q * a i) ^ 2) * u / (1 + (2 * ↑σ * ∑ i ∈ S, v i ^ 2) * u)) + -(↑d * (Real.log (1 + (2 * ↑σ * ∑ i ∈ S, v i ^ 2) * u) / 2)) = -(↑d / 2 * Real.log (1 + (2 * ↑σ * ∑ i ∈ S, v i ^ 2) * u) + (∑ i ∈ range d, (q * a i) ^ 2) * u / (1 + (2 * ↑σ * ∑ i ∈ S, v i ^ 2) * u)) -/ ring)
  --> k : Cert (iid (gaussianReal 0 σ)) (t / 2) (fun x => ∑ c ∈ range d, (q * a c + ∑ i ∈ S, v i * x (pos (c, i))) ^ 2) (∑ c ∈ range d, (q * a c) ^ 2 + (∑ i ∈ S, 2 * ↑σ * v i ^ 2) * (↑d / 2 - t / 2 - 1))
  refine ⟨k.t0, fp, fun _ => by positivity, by positivity, fun p => ?_⟩
  --> p : 0 < ∑ c ∈ range d, a c ^ 2 + ∑ i ∈ S, v i ^ 2
  --> ⊢ ∫⁻ (x : ℕ → Draw), ph (t / 2) … (∑ c ∈ range d, (q * a c + ∑ i ∈ S, v i * ξ (x (pos (c, i)))) ^ 2) ∂iid law ≤ 1
  set c := ∑ c ∈ range d, a c ^ 2 + ∑ i ∈ S, v i ^ 2
  --> ⊢ ∫⁻ (x : ℕ → Draw), ph (t / 2) c … ∂iid law ≤ 1
  rw [show (_ + _ * (d / 2 - _ - _) : ℝ) = q ^ 2 * c by simp only [mul_pow, ← mul_sum, ← e]; ring] at k
  --> k : Cert (iid (gaussianReal 0 σ)) (t / 2) … (q ^ 2 * c)
  have := Measure.isProbabilityMeasure_map (μ := law) m.aemeasurable
  --> this : IsProbabilityMeasure (Measure.map ξ law)
  have D := dom_pi (μ := fun _ => law.map ξ) (ν := fun _ => gaussianReal 0 σ) (f := fun _ _ => 1) (C := C) (δ := 0) (fun _ => fp)
    (fun _ φ a m' _ => by simp [lintegral_add_left m', lintegral_map m' m]; grw [mul_add, h φ m']; gcongr; /-> k : Cert (iid (gaussianReal 0 σ)) (t / 2) (fun x => ∑ c ∈ range d, (q * a✝ c + ∑ i ∈ S, v i * x (pos (c, i))) ^ 2) (q ^ 2 * c);  φ : ℝ → ℝ≥0∞;  a : ℝ≥0∞;  m' : Measurable φ;  x✝ : ∀ (x : ℝ), φ x ≤ ∞  ⊢ a ≤ ↑C * a -/ exact le_mul_of_one_le_left' (by simpa))
    ((range d ×ˢ S).image pos) _ (ph_meas (t := t / 2) (Y := fun _ => c) fp k.m) (fun _ => le_top) (by intro x y h; congr! 6; apply h; /-> x y : ℕ → ℝ;  h : ∀ i ∈ image pos (range d ×ˢ S), x i = y i;  a✝¹ : x✝¹ ∈ range d;  x✝ : κ;  a✝ : x✝ ∈ S  ⊢ pos (x✝¹, x✝) ∈ image pos (range d ×ˢ S) -/ grind)
  --> D : (∫⁻ (x : ℕ → ℝ), (∏ i ∈ image pos (range d ×ˢ S), 1) * ph (t / 2) c (∑ c ∈ range d, (q * a c + ∑ i ∈ S, v i * x (pos (c, i))) ^ 2) ∂infinitePi fun x => Measure.map ξ law) ≤ ↑C ^ #(image pos (range d ×ˢ S)) * ((∫⁻ (x : ℕ → ℝ), ph (t / 2) c (∑ c ∈ range d, (q * a c + ∑ i ∈ S, v i * x (pos (c, i))) ^ 2) ∂infinitePi fun x => gaussianReal 0 σ) + ↑(#(image pos (range d ×ˢ S))) * 0)
  simp only [prod_const_one, one_mul, mul_zero, add_zero] at D
  --> D : (∫⁻ (x : ℕ → ℝ), … ∂…) ≤ ↑C ^ #(image pos (range d ×ˢ S)) * ∫⁻ (x : ℕ → ℝ), … ∂…
  rw [← (mp_map _ fun _ => m.measurePreserving law).lintegral_comp fp] at D
  --> D : (∫⁻ (a_1 : ℕ → Draw), ph (t / 2) c (∑ c ∈ range d, (q * a c + ∑ i ∈ S, v i * (fun i => ξ (a_1 i)) (pos (c, i))) ^ 2) ∂infinitePi fun x => law) ≤ …
  have p' : 0 < q ^ 2 * c := by positivity
  grw [D, lintegral_congr fun _ => ph_mul k.t0 p', lintegral_const_mul _ fp, k.le p', ph_pos k.t0 p.le p', mul_one,
    ← ENNReal.coe_pow, ← ENNReal.ofReal_coe_nnreal, ← ENNReal.ofReal_mul (by simp), ENNReal.ofReal_le_one,
    card_image_le, card_product, card_range, hn, NNReal.coe_pow, c2, div_mul_cancel_right₀ p.ne', Real.inv_rpow (by positivity),
    ← Real.rpow_natCast_mul (by positivity), Nat.cast_two, mul_div_cancel₀ _ two_ne_zero, mul_inv_le_one]
  all_goals exact c1
lemma Gauss.vec {H : Type} [NormedAddCommGroup H] [InnerProductSpace ℝ H] (g : Gauss ξ d n t q) (hn : #S ≤ n)
    (hp : Set.InjOn pos ↑(range d ×ˢ S)) (a : ℕ → H) (v : κ → H) :
    Cert (iid law) t (fun x => √(∑ c ∈ range d, ‖q • a c + ∑ i ∈ S, ξ (x (pos (c, i))) • v i‖ ^ 2))
      √(∑ c ∈ range d, ‖a c‖ ^ 2 + ∑ i ∈ S, ‖v i‖ ^ 2) := by
  classical
  let W := Submodule.span ℝ (((range d).image a ∪ S.image v : Finset H) : Set H)
  have b := stdOrthonormalBasis ℝ W
  --> b : OrthonormalBasis (Fin (Module.finrank ℝ ↥W)) ℝ ↥W
  have e x (h : x ∈ W) : ‖x‖ ^ 2 = ∑ j, ⟪(b j).1, x⟫ ^ 2 := (b.sum_sq_inner_right ⟨x, h⟩).symm
  have ha c (h : c ∈ range d) : a c ∈ W := Submodule.subset_span (by grind)
  have hv c (h : c ∈ S) : v c ∈ W := Submodule.subset_span (by grind)
  convert (Cert.sum (half_pos g.t0) (fun j => g.real hn hp (⟪(b j).1, a ·⟫) (⟪(b j).1, v ·⟫)) univ).sqrt using 2
  --> x✝ : ℕ → Draw
  --> ⊢ √(∑ c ∈ range d, ‖q • a c + ∑ i ∈ S, ξ (x✝ (pos (c, i))) • v i‖ ^ 2) = √(∑ i, ∑ c ∈ range d, (q * ⟪↑(b i), a c⟫ + ∑ i_1 ∈ S, ⟪↑(b i), v i_1⟫ * ξ (x✝ (pos (c, i_1)))) ^ 2)
  · rw [sum_comm]; congr! 2 with c h
    --> c : ℕ;  h : c ∈ range d
    --> ⊢ … = ∑ x, (q * ⟪↑(b x), a c⟫ + ∑ i ∈ S, ⟪↑(b x), v i⟫ * ξ (x✝ (pos (c, i)))) ^ 2
    rw [e _ (add_mem (W.smul_mem _ (ha c h)) (sum_mem fun i h => W.smul_mem _ (hv i h)))]
    --> ⊢ ∑ j, ⟪↑(b j), q • a c + ∑ c_1 ∈ S, ξ (x✝ (pos (c, c_1))) • v c_1⟫ ^ 2 = …
    simp only [inner_add_right, inner_sum, inner_smul_right, mul_comm]
  --> ⊢ ∑ c ∈ range d, ‖a c‖ ^ 2 + ∑ i ∈ S, ‖v i‖ ^ 2 = ∑ i, (∑ c ∈ range d, ⟪↑(b i), a c⟫ ^ 2 + ∑ i_1 ∈ S, ⟪↑(b i), v i_1⟫ ^ 2)
  · rw [sum_add_distrib]; /-> ⊢ … = ∑ x, ∑ c ∈ range d, ⟪↑(b x), a c⟫ ^ 2 + ∑ x, ∑ i ∈ S, ⟪↑(b x), v i⟫ ^ 2 -/ congr 1 <;> rw [sum_comm] <;> congr! 1 <;> solve_by_elim

lemma mp_parts : MP (fun d i => part d i) law (iid law) :=
  … (left out)
lemma prod_parts {φ : ℕ → Draw → ℝ≥0∞} (m : ∀ i, Measurable (φ i)) (S) :
    ∫⁻ d, ∏ i ∈ S, φ i (part d i) ∂law = ∏ i ∈ S, ∫⁻ d, φ i d ∂law :=
  (lintegral_prod_eq_prod_lintegral_of_indepFun S _ (indep_part.comp φ m) fp).trans
    (prod_congr rfl fun i _ => (law_part i).lintegral_comp (m i))
/-- `W` has the lower tail of a count with mean `m`. -/
def Poi (W : Draw → ℝ) (m : ℝ) := ∃ Z : Draw → ℝ, Measurable Z ∧ (∀ d, 0 ≤ Z d ∧ Z d ≤ W d) ∧
  ∀ u > 0, ∫⁻ d, ofReal (exp (-(Z d * u))) ∂law ≤ ofReal (exp (-(m * u / (1 + u))))
lemma Poi.sum {W : ℕ → Draw → ℝ} {m : ℕ → ℝ} (h : ∀ i, Poi (W i) (m i)) (S) : Poi (fun d => ∑ i ∈ S, W i (part d i)) (∑ i ∈ S, m i) := by
  choose Z a b c using h
  --> Z : ℕ → Draw → ℝ;  a : ∀ (i : ℕ), Measurable (Z i)
  --> b : ∀ (i : ℕ) (d : Draw), 0 ≤ Z i d ∧ Z i d ≤ W i d
  --> c : ∀ (i : ℕ), ∀ u > 0, ∫⁻ (d : Draw), ofReal (exp (-(Z i d * u))) ∂law ≤ ofReal (exp (-(m i * u / (1 + u))))
  refine ⟨fun d => ∑ i ∈ S, Z i (part d i), fp, fun d => ⟨sum_nonneg fun _ _ => (b ..).1, sum_le_sum fun _ _ => (b ..).2⟩, fun u h => ?_⟩
  --> u : ℝ;  h : u > 0
  --> ⊢ ∫⁻ (d : Draw), ofReal (exp (-((fun d => ∑ i ∈ S, Z i (part d i)) d * u))) ∂law ≤ ofReal (exp (-((∑ i ∈ S, m i) * u / (1 + u))))
  simp only [sum_mul, sum_div, ← sum_neg_distrib, Real.exp_sum, ENNReal.ofReal_prod_of_nonneg fun _ _ => Real.exp_nonneg _]
  --> ⊢ ∫⁻ (d : Draw), ∏ i ∈ S, ofReal (exp (-(Z i (part d i) * u))) ∂law ≤ ∏ i ∈ S, ofReal (exp (-(m i * u / (1 + u))))
  exact (prod_parts (by fun_prop) S).trans_le (prod_le_prod' fun i _ => c i u h)
lemma Poi.event {W} {p : Draw → Prop} (m : Measurable p) (h : ∀ d, 0 ≤ W d ∧ (p d → 1 ≤ W d)) : Poi W (law.real {d | p d}) := by
  classical
  refine ⟨fun d => if p d then 1 else 0, fp, by grind, fun u hu => ?_⟩
  --> u : ℝ;  hu : u > 0
  --> ⊢ ∫⁻ (d : Draw), ofReal (exp (-((fun d => if p d then 1 else 0) d * u))) ∂law ≤ ofReal (exp (-(law.real {d | p d} * u / (1 + u))))
  have e d : exp (-((if p d then 1 else 0) * u)) = (exp (-u) - 1) * (if p d then 1 else 0) + 1 := by split <;> simp
  rw [← ofReal_integral_eq_lintegral_ofReal (by simp only [e]; exact bi) (.of_forall fun _ => by positivity)]
  --> ⊢ ofReal (∫ (x : Draw), exp (-((fun d => if p d then 1 else 0) x * u)) ∂law) ≤ …
  lin [e]; erw [integral_indicator_one (measurableSet_setOf.2 m)]
  --> ⊢ ofReal ((exp (-u) - 1) * law.real {a | p a} + 1) ≤ ofReal (exp (-(law.real {d | p d} * u / (1 + u))))
  grw [Real.add_one_le_exp, Real.exp_neg u, ← Real.add_one_le_exp u]; gcongr; field_simp; /-> ⊢ (1 - (u + 1)) * law.real {a | p a} * (1 + u) ≤ -(u * (u + 1) * law.real {a | p a}) -/ linarith
lemma Poi.cert {W m} (h : Poi W m) (ht : 0 < t) (hm : 0 ≤ m) : ∃ Z, Cert law t Z m ∧ ∀ d, Z d ≤ W d + (t + 1) := by
  obtain ⟨Z, a, b, c⟩ := h
  --> Z : Draw → ℝ;  a : Measurable Z;  b : ∀ (d : Draw), 0 ≤ Z d ∧ Z d ≤ W d
  --> c : ∀ u > 0, ∫⁻ (d : Draw), ofReal (exp (-(Z d * u))) ∂law ≤ ofReal (exp (-(m * u / (1 + u))))
  have z d : 0 ≤ Z d + (t + 1) := by grind
  refine ⟨fun d => Z d + (t + 1), (Cert.laplace (k := t + 1) ht (by simp) zero_le_one hm fp z fun u hu => ?_).mono (by simp) (by simp) hm, by grind⟩
  --> u : ℝ;  hu : u > 0
  --> ⊢ ∫ (x : Draw), exp (-((Z x + (t + 1)) * u)) ∂law ≤ exp (-((t + 1) * Real.log (1 + 1 * u) + m * u / (1 + 1 * u)))
  simp only [add_mul (Z _), neg_add, Real.exp_add, integral_mul_const, one_mul]
  --> ⊢ (∫ (a : Draw), exp (-(Z a * u)) ∂law) * exp (-((t + 1) * u)) ≤ exp (-((t + 1) * Real.log (1 + u))) * exp (-(m * u / (1 + u)))
  grw [integral_eq_lintegral_of_nonneg_ae (.of_forall fun _ => by positivity) fp, ENNReal.toReal_le_of_le_ofReal (by positivity) (c u hu),
    Real.log_le_sub_one_of_pos (by positivity), mul_comm, add_sub_cancel_left]

theorem markov {Z Y : Draw → ℝ} {R H B : ℝ} {p : Draw → Prop} (n0 : 0 < n) (a : Cert law t Z R) (b : Cert law (n * t) Y H)
    (hp : 1 / 10 ^ 9 < law.real {d | p d}) (hz : 0 < z) (hB : 0 < B) (e : (10 ^ 9 : ℝ).log ≤ (B ^ n / z).log * t)
    (h : ∀ d, p d → (∏ i ∈ range n, Z (part d i)) * Y (part d n) ^ n ≤ z) : R * H ≤ B := by
  contrapose! hp
  --> hp : B < R * H  ⊢ law.real {d | p d} ≤ 1 / 10 ^ 9
  obtain ⟨t0, m, z0, c0, a⟩ := a
  --> t0 : 0 < t;  m : Measurable Z;  z0 : ∀ (x : Draw), 0 ≤ Z x;  c0 : 0 ≤ R
  --> a : 0 < R → ∫⁻ (x : Draw), ph t R (Z x) ∂law ≤ 1
  have h0 : 0 < H := by nlinarith
  have r0 : 0 < R := by nlinarith
  have := b.m; have y d := pow_nonneg (b.z0 d) n
  --> this : Measurable Y;  y : ∀ (d : Draw), 0 ≤ Y d ^ n
  have b := (b.rpow (by simpa) rfl).le (by positivity); simp only [Real.rpow_natCast] at b
  --> b : ∫⁻ (x : Draw), ph t (H ^ n) (Y x ^ n) ∂law ≤ 1
  have k := (prod_parts (φ := fun i d => if i = n then ph t (H ^ n) (Y d ^ n) else ph t R (Z d)) fp (range (n + 1))).trans_le
    (prod_le_one' fun i _ => by split; /-> i : ℕ;  x✝ : i ∈ range (n + 1);  h✝ : i = n  ⊢ ∫⁻ (d : Draw), ph t (H ^ n) (Y d ^ n) ∂law ≤ 1 -/ exacts [b, a r0])
  --> k : ∫⁻ (d : Draw), ∏ i ∈ range (n + 1), if i = n then ph t (H ^ n) (Y (part d i) ^ n) else ph t R (Z (part d i)) ∂law ≤ 1
  replace k := (mul_meas_ge_le_lintegral fp (ofReal (10 ^ 9))).trans k
  --> k : ofReal (10 ^ 9) * law {x | ofReal (10 ^ 9) ≤ ∏ i ∈ range (n + 1), if i = n then ph t (H ^ n) (Y (part x i) ^ n) else ph t R (Z (part x i))} ≤ 1
  rw [le_div_iff₀' (by simp), ← ENNReal.ofReal_le_one, ENNReal.ofReal_mul (by simp), ofReal_measureReal]
  --> ⊢ ofReal (10 ^ 9) * law {d | p d} ≤ 1
  refine le_trans (mul_le_mul' le_rfl (measure_mono fun d hd => le_trans (b := ph t (B ^ n) z) ?_ ?_)) k
  --> d : Draw;  hd : d ∈ {d | p d}  ⊢ ofReal (10 ^ 9) ≤ ph t (B ^ n) z
  · grw [ph_pos, Real.rpow_def_of_pos, ← e, Real.exp_log] <;> positivity
  --> d : Draw;  hd : d ∈ {d | p d}
  --> ⊢ ph t (B ^ n) z ≤ ∏ i ∈ range (n + 1), if i = n then ph t (H ^ n) (Y (part d i) ^ n) else ph t R (Z (part d i))
  · rw [prod_range_succ, if_pos rfl, prod_congr rfl fun i h => if_neg (mem_range.1 h).ne]
    --> ⊢ ph t (B ^ n) z ≤ (∏ x ∈ range n, ph t R (Z (part d x))) * ph t (H ^ n) (Y (part d n) ^ n)
    simp only [ph, ENNReal.prod_rpow_of_nonneg t0.le, ← ENNReal.mul_rpow_of_nonneg _ _ t0.le]
    --> ⊢ (ofReal (B ^ n) / ofReal z) ^ t ≤ ((∏ i ∈ range n, ofReal R / ofReal (Z (part d i))) * (ofReal (H ^ n) / ofReal (Y (part d n) ^ n))) ^ t
    grw [hp, ← h d hd, ENNReal.prod_div_distrib_of_ne_top (by simp), ← ENNReal.ofReal_prod_of_nonneg fun _ _ => z0 _,
      ← ENNReal.mul_div_mul_comm (by simp) (by simp), mul_pow, ENNReal.ofReal_mul' (by positivity), ENNReal.ofReal_mul' (y _)]
    --> ⊢ (ofReal (R ^ n) * ofReal (H ^ n) / (ofReal (∏ i ∈ range n, Z (part d i)) * ofReal (Y (part d n) ^ n))) ^ t ≤ ((∏ i ∈ range n, ofReal R) * ofReal (H ^ n) / (ofReal (∏ i ∈ range n, Z (part d i)) * ofReal (Y (part d n) ^ n))) ^ t
    simp [c0]

end SB
end
end

section -- S.Sketch


open MeasureTheory ProbabilityTheory Finset Function
open Real (exp)
open MeasureTheory.Measure (infinitePi) set_option autoImplicit false
open scoped NNReal ENNReal RealInnerProductSpace
noncomputable section
namespace SB
open Chance
def n2 (n : ℕ) (f : ℕ → ℝ) := √(∑ c ∈ range n, f c ^ 2)
variable {ι : Type} {n k lo mid hi : ℕ} {f g : ℕ → ℝ} {c c' r : ℝ}
lemma n2_0 (n f) : 0 ≤ n2 n f := Real.sqrt_nonneg _
lemma n2_sq (n f) : n2 n f ^ 2 = ∑ c ∈ range n, f c ^ 2 := Real.sq_sqrt pz
lemma n2_mono (h : ∀ c < n, |f c| ≤ g c) : n2 n f ≤ n2 n g :=
  Real.sqrt_le_sqrt (sum_le_sum fun c k => sq_le_sq.2 ((h c (mem_range.1 k)).trans (le_abs_self _)))
lemma n2_add (n) (f g : ℕ → ℝ) : n2 n (fun c => f c + g c) ≤ n2 n f + n2 n g := by
  simpa [n2, Real.sqrt_eq_rpow] using Real.Lp_add_le (range n) f g one_le_two
lemma n2_sum (n s) (f : ι → ℕ → ℝ) : n2 n (fun c => ∑ i ∈ s, f i c) ≤ ∑ i ∈ s, n2 n (f i) := by
  simpa [Finset.sum_fn] using le_sum_of_subadditive (n2 n) (by simp [n2]) (n2_add n) s f
lemma n2_mul (h : 0 ≤ r) : n2 n (fun c => r * f c) = r * n2 n f := by simp [n2, mul_pow, ← mul_sum, h]
lemma n2_const (h : 0 ≤ r) : n2 n (fun _ => r) = √n * r := by simp [n2, h]
lemma n2_abs : n2 n (fun c => |f c|) = n2 n f := by simp [n2]
abbrev Om := ℕ → Draw
structure Rnd (m : ℕ) where
  (smp : Draw → ℕ) (good : Om → Prop) (ξ : ℕ → Draw → ℝ) (dk : ℕ → ℕ) (t q θ : ℝ)
  ms : Measurable smp
  g k : Gauss (ξ k) (dk k) (dk k * m) t q
  θ0 : 0 < θ
  dm k : 0 < dk k ∧ dk k < 256 ∧ 0 < m ∧ m < 256
namespace Rnd
variable (G : Rnd n) {x : Om} {Y Y' : Om → ℝ}
def Agr (p) (x y : Om) := ∀ i < p, G.smp (x i) = G.smp (y i)
def Has (lo hi x) (Y : Om → ℝ) (c) := lo ≤ hi ∧ ∃ Z, Cert (iid law) G.t Z c ∧
  (∀ y y', (∀ i, lo ≤ i → i < hi → y i = y' i) → Z y = Z y') ∧ ∀ y, G.good y → G.Agr lo x y → Z y ≤ Y y
lemma bind (h : G.Has lo mid x Y c) (φ : ℝ → ℝ) (hφ : ∀ Z, Cert (iid law) G.t Z c → Cert (iid law) G.t (fun y => φ (Z y)) c')
    (k : ∀ x, ∃ V W, G.Has mid hi x W V ∧ ∀ y z, G.good y → G.Agr mid x y → 0 ≤ z → z ≤ Y y → W y + max (φ z - V) 0 ≤ Y' y) :
    G.Has lo hi x Y' c' := by
  choose V W k e using k
  --> V : Om → ℝ;  W : Om → Om → ℝ;  k : ∀ (x : Om), G.Has mid hi x (W x) (V x)
  --> e : ∀ (x y : Om) (z : ℝ), G.good y → G.Agr mid x y → 0 ≤ z → z ≤ Y y → W x y + max (φ z - V x) 0 ≤ Y' y
  choose l2 Z2 c2 d2 b2 using k
  --> l2 : ∀ (x : Om), mid ≤ hi;  Z2 : Om → (ℕ → Draw) → ℝ
  --> c2 : ∀ (x : Om), Cert (iid law) G.t (Z2 x) (V x)
  --> d2 : ∀ (x : Om) (y y' : ℕ → Draw), (∀ (i : ℕ), mid ≤ i → i < hi → y i = y' i) → Z2 x y = Z2 x y'
  --> b2 : ∀ (x y : Om), G.good y → G.Agr mid x y → Z2 x y ≤ W x y
  obtain ⟨l1, Z, c1, d1, b1⟩ := h
  --> l1 : lo ≤ mid;  Z : (ℕ → Draw) → ℝ;  c1 : Cert (iid law) G.t Z c
  --> d1 : ∀ (y y' : ℕ → Draw), (∀ (i : ℕ), lo ≤ i → i < mid → y i = y' i) → Z y = Z y'
  --> b1 : ∀ (y : Om), G.good y → G.Agr lo x y → Z y ≤ Y y
  have l2 := l2 x
  --> l2 : mid ≤ hi
  let H (y : Om) (i : Fin mid) := G.smp (y i)
  let F (p : Om × _) := Z2 (invFun H p.2) p.1 + max (φ (Z p.1) - V (invFun H p.2)) 0
  have m : Measurable F := measurable_from_prod_countable_left fun h => by dsimp [F]; /-> h : Fin mid → ℕ  ⊢ Measurable fun x => Z2 (invFun H h) x + max (φ (Z x) - V (invFun H h)) 0 -/ exact (c2 _).m.add (((hφ Z c1).m.sub_const _).max measurable_const)
  have := G.ms
  --> this : Measurable G.smp
  refine ⟨l1.trans l2, fun y => F (y, H (glue lo x y)), (hφ Z c1).step mid (m.comp fp) fun z => ?_, fun y z h => ?_, fun y g a => ?_⟩
  --> z : ℕ → Draw
  --> ⊢ Cert (iid law) G.t (fun y => F (glue mid z y, H (glue lo x (glue mid z y)))) (φ (Z z))
  · have u y : H (glue lo x (glue mid z y)) = H (glue lo x z) := by simp [H, glue]
    simp only [F, u, fun y => d1 (glue mid z y) z (by grind [glue]), fun x y => d2 x (glue mid z y) y (by grind [glue])]
    --> ⊢ Cert (iid law) G.t (fun y => Z2 (invFun H (H (glue lo x z))) y + max (φ (Z z) - V (invFun H (H (glue lo x z)))) 0) (φ (Z z))
    exact ((c2 _).add (.const c1.t0 (le_max_right ..))).mono (fun _ => le_rfl) (by grind) ((hφ Z c1).z0 _) ((c2 _).m.add_const _)
  --> y z : ℕ → Draw;  h : ∀ (i : ℕ), lo ≤ i → i < hi → y i = z i
  --> ⊢ (fun y => F (y, H (glue lo x y))) y = (fun y => F (y, H (glue lo x y))) z
  · have u : H (glue lo x y) = H (glue lo x z) := by ext i; /-> i : Fin mid  ⊢ H (glue lo x y) i = H (glue lo x z) i -/ grind [glue]
    simp only [F, u, d1 y z (by grind), fun x => d2 x y z (by grind)]
  --> y : Om;  g : G.good y;  a : G.Agr lo x y  ⊢ (fun y => F (y, H (glue lo x y))) y ≤ Y' y
  · have u : H (glue lo x y) = H y := by ext i; /-> i : Fin mid  ⊢ H (glue lo x y) i = H y i -/ grind [glue, Agr]
    have v : G.Agr mid (invFun H (H y)) y := fun i h => congrFun (invFun_eq (f := H) ⟨y, rfl⟩) ⟨i, h⟩
    grw [← e _ y _ g v (c1.z0 _) (b1 y g a), ← b2 _ y g v]; /-> ⊢ (fun y => F (y, H (glue lo x y))) y ≤ Z2 (invFun H (H y)) y + max (φ (Z y) - V (invFun H (H y))) 0 -/ simp only [u, F, le_rfl]
abbrev d := G.dk 0
def xi (k p) (y : Om) (c e q : ℕ) := G.ξ k (y (p + ((c * 256 + e) * 256 + q)))
def Xi (k p y c e q) := if q = 0 then if c = e then G.q else 0 else G.xi k p y c e q
lemma sample {H : Type} [NormedAddCommGroup H] [InnerProductSpace ℝ H] (h : lo + 16777216 ≤ hi ∧ G.dk (k + 1) ≤ G.dk k) (x) (u : H) (v : ℕ → ℕ → H) :
    G.Has lo hi x (fun y => n2 (G.dk k) fun c => ‖G.xi k lo y c 0 0 • u + ∑ e ∈ range (G.dk (k + 1)), ∑ q ∈ range n, G.Xi k lo y c e q • v e q‖)
      √(n2 (G.dk (k + 1)) (fun e => n2 n fun q => ‖v e q‖) ^ 2 + ‖u‖ ^ 2) := by
  have := G.dm k
  --> this : 0 < G.dk k ∧ G.dk k < 256 ∧ 0 < n ∧ n < 256
  have v' (f : ℕ → ℝ) : ∑ e ∈ range (G.dk k), (if e < G.dk (k + 1) then f e else 0 : ℝ) = ∑ e ∈ range (G.dk (k + 1)), f e := by
    rw [← sum_filter]; congr 1; /-> ⊢ {a ∈ range (G.dk k) | a < G.dk (k + 1)} = range (G.dk (k + 1)) -/ grind
  have d := G.dm (k + 1)
  --> d : 0 < G.dk (k + 1) ∧ G.dk (k + 1) < 256 ∧ 0 < n ∧ n < 256
  have r := (G.g k).vec (S := range (G.dk (k + 1)) ×ˢ range n) (pos := fun z => lo + ((z.1 * 256 + z.2.1) * 256 + z.2.2)) (by simp [this, h])
    (by rintro ⟨_, _, _⟩ a ⟨_, _, _⟩; simp at a ⊢; omega) (fun e => if e < G.dk (k + 1) then v e 0 else 0) fun z => if z.2 = 0 then if z.1 = 0 then u else 0 else v z.1 z.2
  refine ⟨by omega, _, ?_, fun y z h => ?_, fun _ _ _ => le_rfl⟩
  --> ⊢ Cert (iid law) G.t … …
  · obtain ⟨n, rfl⟩ := Nat.exists_eq_add_one.2 this.2.2.1
    --> G : Rnd (n + 1);  this : 0 < G.dk k ∧ G.dk k < 256 ∧ 0 < n + 1 ∧ n + 1 < 256
    --> d : 0 < G.dk (k + 1) ∧ G.dk (k + 1) < 256 ∧ 0 < n + 1 ∧ n + 1 < 256
    --> ⊢ Cert (iid law) G.t (fun y => n2 (G.dk k) fun c => ‖G.xi k lo y c 0 0 • u + ∑ e ∈ range (G.dk (k + 1)), ∑ q ∈ range (n + 1), G.Xi k lo y c e q • v e q‖) √((n2 (G.dk (k + 1)) fun e => n2 (n + 1) fun q => ‖v e q‖) ^ 2 + ‖u‖ ^ 2)
    convert r using 2
    --> ⊢ (n2 (G.dk k) fun c => ‖G.xi k lo x✝ c 0 0 • u + ∑ e ∈ range (G.dk (k + 1)), ∑ q ∈ range (n + 1), G.Xi k lo x✝ c e q • v e q‖) = √(∑ c ∈ range (G.dk k), ‖(G.q • if c < G.dk (k + 1) then v c 0 else 0) + ∑ i ∈ range (G.dk (k + 1)) ×ˢ range (n + 1), G.ξ k (x✝ (lo + (((c, i).1 * 256 + (c, i).2.1) * 256 + (c, i).2.2))) • if i.2 = 0 then if i.1 = 0 then u else 0 else v i.1 i.2‖ ^ 2)
    · unfold n2; congr! 4 with c h; simp [sum_product_right, sum_range_succ', Xi, xi, sum_add_distrib, d]
      --> c : ℕ;  h : c ∈ range (G.dk k)
      --> ⊢ G.ξ k (x✝ (lo + c * 256 * 256)) • u + (∑ x ∈ range (G.dk (k + 1)), ∑ x_1 ∈ range n, G.ξ k (x✝ (lo + ((c * 256 + x) * 256 + (x_1 + 1)))) • v x (x_1 + 1) + if c < G.dk (k + 1) then G.q • v c 0 else 0) = (if c < G.dk (k + 1) then G.q • v c 0 else 0) + (∑ x ∈ range n, ∑ x_1 ∈ range (G.dk (k + 1)), G.ξ k (x✝ (lo + ((c * 256 + x_1) * 256 + (x + 1)))) • v x_1 (x + 1) + G.ξ k (x✝ (lo + c * 256 * 256)) • u)
      rw [sum_comm]; /-> ⊢ G.ξ k (x✝ (lo + c * 256 * 256)) • u + (∑ y ∈ range n, ∑ x ∈ range (G.dk (k + 1)), G.ξ k (x✝ (lo + ((c * 256 + x) * 256 + (y + 1)))) • v x (y + 1) + …) = … -/ abel
    --> ⊢ … + ‖u‖ ^ 2 = ∑ c ∈ range (G.dk k), ‖if c < G.dk (k + 1) then v c 0 else 0‖ ^ 2 + ∑ i ∈ range (G.dk (k + 1)) ×ˢ range (n + 1), ‖if i.2 = 0 then if i.1 = 0 then u else 0 else v i.1 i.2‖ ^ 2
    · simp only [n2_sq]; rw [sum_comm]; simp [sum_product_right, sum_range_succ', apply_ite, d, v']; /-> ⊢ ∑ k_1 ∈ range n, ∑ x ∈ range (G.dk (k + 1)), ‖v x (k_1 + 1)‖ ^ 2 + ∑ x ∈ range (G.dk (k + 1)), ‖v x 0‖ ^ 2 + ‖u‖ ^ 2 = ∑ x ∈ range (G.dk (k + 1)), ‖v x 0‖ ^ 2 + (∑ k_1 ∈ range n, ∑ x ∈ range (G.dk (k + 1)), ‖v x (k_1 + 1)‖ ^ 2 + ‖u‖ ^ 2) -/ ring
  --> y z : ℕ → Draw;  h : ∀ (i : ℕ), lo ≤ i → i < hi → y i = z i
  --> ⊢ (n2 (G.dk k) …) = n2 (G.dk k) fun c => ‖G.xi k lo z c 0 0 • u + ∑ e ∈ range (G.dk (k + 1)), ∑ q ∈ range n, G.Xi k lo z c e q • v e q‖
  · have u c e q (_ : c < G.dk k) (_ : e < G.dk (k + 1)) (_ : q < n) : G.xi k lo y c e q = G.xi k lo z c e q := congrArg (G.ξ k) (h _ (by omega) (by omega))
    --> ⊢ (n2 (G.dk k) fun c => ‖G.xi k lo y c 0 0 • u✝ + …‖) = n2 (G.dk k) fun c => ‖G.xi k lo z c 0 0 • u✝ + …‖
    simp +contextual only [n2, Xi, u, this, d, mem_range.1]
end Rnd

abbrev Row := (_ : ℕ) × ℕ
abbrev Env := Bool → Row → ℕ → ℝ
def mask (I) (y : Row → ℝ) (i : Row) := if i.1 = I then y i else 0
namespace Sys
variable (S : Sys Row) {H H' : Type} [NormedAddCommGroup H] [InnerProductSpace ℝ H] [NormedAddCommGroup H'] [InnerProductSpace ℝ H']
  {E E' : Row → ℕ → ℝ}
lemma lc_sum (k) (l : Row → ℕ → H) (s) (E : ι → _) : ∑ q ∈ s, S.lc k l (E q) = S.lc k l fun i a => ∑ q ∈ s, E q i a := by
  simp only [lc, sum_smul, sum_comm (s := s)]
lemma lc_smul (k) (l : Row → ℕ → H) : r • S.lc k l E = S.lc k l fun i a => r * E i a := by simp only [lc, smul_sum, mul_smul]
lemma lc_add (k) (l : Row → ℕ → H) : S.lc k l E + S.lc k l E' = S.lc k l fun i a => E i a + E' i a := by
  simp only [lc, add_smul, sum_add_distrib]
def Sm (k E r) := 0 ≤ r ∧ ∀ (H : Type) [NormedAddCommGroup H] [InnerProductSpace ℝ H] (l : Row → ℕ → H) c,
  0 ≤ c → S.Bnd k c l → ‖S.lc k l E‖ ≤ c * r
lemma sm_mono (h : S.Sm k E r) (e : ∀ i ∈ S.I k, ∀ a < S.ms, E' i a = E i a) (b : r ≤ c) : S.Sm k E' c :=
  ⟨h.1.trans b, fun H _ _ l c a k => by grw [← b, ← h.2 H l c a k]; /-> ⊢ ‖S.lc k✝ l E'‖ ≤ ‖S.lc k✝ l E‖ -/ simp +contextual only [lc, e, ← mem_range, le_rfl]⟩
lemma sm_add (h : S.Sm k E r) (g : S.Sm k E' c) : S.Sm k (fun i a => E i a + E' i a) (r + c) :=
  ⟨add_nonneg h.1 g.1, fun H _ _ l c a k => by grw [← lc_add, norm_add_le, h.2 H l c a k, g.2 H l c a k, mul_add]⟩
lemma sm_sum {s} {E : ι → _} {r : ι → ℝ} (h : ∀ q ∈ s, S.Sm k (E q) (r q)) : S.Sm k (fun i a => ∑ q ∈ s, E q i a) (∑ q ∈ s, r q) :=
  ⟨sum_nonneg fun q b => (h q b).1, fun H _ _ l c a k => by rw [← lc_sum, mul_sum]; /-> ⊢ ‖∑ q ∈ s, S.lc k✝ l (E q)‖ ≤ ∑ i ∈ s, c * r i -/ exact norm_sum_le_of_le _ fun q b => (h q b).2 H l c a k⟩
lemma sm_one (y) (h : n2 S.ms f ≤ r) : S.Sm k (fun i a => f a * y i) (S.sn k y * r) :=
  have := S.sn0 k y
  ⟨mul_nonneg this ((n2_0 ..).trans h), fun H _ _ l c a k => by grw [k y f, ← h, mul_assoc, n2]⟩
structure Loc where
  (w : Bool → ℕ → ℕ → Row → ℕ → ℕ → ℕ → ℕ → ℝ) (ρ : Bool → ℕ → ℕ → Row → ℕ → ℕ → ℝ)
  rem b k I j : ∀ p ∈ range S.m, ∀ a ∈ range S.ms, S.Rem b p a (w b k I j p a) (ρ b k I j p a)
  ρ0 b k I j p a : 0 ≤ ρ b k I j p a
  slot k : ∀ i ∈ S.I k, i.1 ∈ range 4
  ms0 : 0 < S.ms
def LC (k) (l : Bool → Row → ℕ → H) (E : Env) := ∑ b, S.lc (sh b k) (l b) (E b)
variable {S} (W : S.Loc) (G : Rnd S.m)
def pull (k q : ℕ) (E : Env) : Env := fun b i a =>
  ∑ a' ∈ range S.ms, ∑ j ∈ S.I (sh b k + 1), E b j a' * ∑ p ∈ range S.m, W.w b k i.1 j p a' a q * S.A (sh b k) i p j
def price (b k j a) := ∑ p ∈ range S.m, ∑ I ∈ range 4, S.sn (sh b k) (mask I (S.A (sh b k) · p j)) * W.ρ b k I j p a
lemma price0 (b k j a) : 0 ≤ price W b k j a := by unfold price; /-> ⊢ 0 ≤ ∑ p ∈ range S.m, ∑ I ∈ range 4, S.sn (sh b k) (mask I fun x => S.A (sh b k) x p j) * W.ρ b k I j p a -/ repeat first | exact mul_nonneg (S.sn0 ..) (W.ρ0 ..) | refine sum_nonneg fun _ _ => ?_
def trunc (k) (E : Env) := ∑ b, ∑ a ∈ range S.ms, ∑ j ∈ S.I (sh b k + 1), price W b k j a * E b j a
lemma trunc_le {l : _ → _ → _ → H} {l' : _ → _ → _ → H'} (h : S.Nxt k c l l') (E) :
    ‖S.LC (k + 1) l' E‖ ≤ n2 S.m (fun q => ‖S.LC k l (pull W k q E)‖) + c * trunc W k fun b j a => |E b j a| := by
  obtain ⟨J, Y, h1, h2, h3⟩ := h
  --> J : ℕ → Bool → Row → ℕ → H';  Y : Bool → Row → ℕ → ℕ → H'
  --> h1 : ∀ (E : ℕ → Bool → Row → ℕ → ℝ), ‖∑ q ∈ range S.m, ∑ b, S.lc (sh b k) (J q b) (E q b)‖ ^ 2 ≤ ∑ q ∈ range S.m, ‖∑ b, S.lc (sh b k) (l b) (E q b)‖ ^ 2
  --> h2 : ∀ (b : Bool) (j : Row) (a' : ℕ), l' b j a' = ∑ p ∈ range S.m, ∑ i ∈ S.I (sh b k), S.A (sh b k) i p j • Y b i p a'
  --> h3 : ∀ (b : Bool) (p a' : ℕ) (w : ℕ → ℕ → ℝ) (ρ : ℝ) (y : Row → ℝ), S.Rem b p a' w ρ → ‖∑ i ∈ S.I (sh b k), y i • Y b i p a' - ∑ q ∈ range S.m, S.lc (sh b k) (J q b) fun i a => w a q * y i‖ ≤ c * S.sn (sh b k) y * ρ
  refine (norm_le_insert' _ _).trans (add_le_add (Real.le_sqrt_of_sq_le (h1 _)) ?_)
  --> ⊢ ‖S.LC (k + 1) l' E - ∑ q ∈ range S.m, ∑ b, S.lc (sh b k) (J q b) (pull W k q E b)‖ ≤ …
  unfold pull; simp only [← lc_sum, ← lc_smul _ (r := E _ _ _)]
  --> ⊢ ‖S.LC (k + 1) l' E - ∑ x ∈ range S.m, ∑ x_1, ∑ x_2 ∈ range S.ms, ∑ x_3 ∈ S.I (sh x_1 k + 1), E x_1 x_3 x_2 • ∑ q ∈ range S.m, S.lc (sh x_1 k) (J x x_1) fun i a => W.w x_1 k i.fst x_3 q x_2 a x * S.A (sh x_1 k) i q x_3‖ ≤ …
  rw [sum_comm, LC, ← sum_sub_distrib, trunc, mul_sum]; refine norm_sum_le_of_le _ fun b _ => ?_
  --> b : Bool;  x✝ : b ∈ univ
  --> ⊢ ‖S.lc (sh b (k + 1)) (l' b) (E b) - ∑ x ∈ range S.m, ∑ x_1 ∈ range S.ms, ∑ x_2 ∈ S.I (sh b k + 1), E b x_2 x_1 • ∑ q ∈ range S.m, S.lc (sh b k) (J x b) fun i a => W.w b k i.fst x_2 q x_1 a x * S.A (sh b k) i q x_2‖ ≤ c * ∑ a ∈ range S.ms, ∑ j ∈ S.I (sh b k + 1), price W b k j a * |E b j a|
  rw [sum_comm, lc, ← sum_sub_distrib, mul_sum]; refine norm_sum_le_of_le _ fun a ha => ?_
  --> a : ℕ;  ha : a ∈ range S.ms
  --> ⊢ ‖∑ i ∈ S.I (sh b (k + 1)), E b i a • l' b i a - ∑ x ∈ range S.m, ∑ x_1 ∈ S.I (sh b k + 1), E b x_1 a • ∑ q ∈ range S.m, S.lc (sh b k) (J x b) fun i a_1 => W.w b k i.fst x_1 q a a_1 x * S.A (sh b k) i q x_1‖ ≤ c * …
  erw [sum_comm, ← sum_sub_distrib, mul_sum]; refine norm_sum_le_of_le _ fun j _ => ?_
  --> j : Row;  x✝ : j ∈ S.I (sh b (k + 1))
  --> ⊢ ‖E b j a • l' b j a - ∑ x ∈ range S.m, E b j a • ∑ q ∈ range S.m, S.lc (sh b k) (J x b) fun i a_1 => W.w b k i.fst j q a a_1 x * S.A (sh b k) i q j‖ ≤ c * (price W b k j a * |E b j a|)
  rw [← smul_sum, ← smul_sub, norm_smul, mul_comm, ← mul_assoc, Real.norm_eq_abs]; gcongr
  --> ⊢ ‖l' b j a - ∑ x ∈ range S.m, …‖ ≤ c * price W b k j a
  rw [sum_comm, h2, ← sum_sub_distrib, price, mul_sum]; refine norm_sum_le_of_le _ fun p hp => ?_
  --> p : ℕ;  hp : p ∈ range S.m
  --> ⊢ ‖∑ i ∈ S.I (sh b k), S.A (sh b k) i p j • Y b i p a - ∑ x ∈ range S.m, S.lc (sh b k) (J x b) fun i a_1 => W.w b k i.fst j p a a_1 x * S.A (sh b k) i p j‖ ≤ c * ∑ I ∈ range 4, S.sn (sh b k) (mask I fun x => S.A (sh b k) x p j) * W.ρ b k I j p a
  simp only [mul_sum, ← mul_assoc]; grw [← h3 _ _ _ _ _ _ (W.rem b k _ j p hp a ha), ← norm_sum_le]
  --> ⊢ … ≤ ‖∑ i ∈ range 4, (∑ i_1 ∈ S.I (sh b k), mask i (fun x => S.A (sh b k) x p j) i_1 • Y b i_1 p a - ∑ q ∈ range S.m, S.lc (sh b k) (J q b) fun i_1 a_1 => W.w b k i j p a a_1 q * mask i (fun x => S.A (sh b k) x p j) i_1)‖
  simp +contextual [-mem_range, lc, sum_comm (s := range 4), mask, W.slot (sh b k)]
def ideal (k p : ℕ) (y : Om) (c : ℕ) (E : ℕ → Env) : Env := fun b i a => G.xi k p y c 0 0 * (G.θ * if a = 0 then S.t k * S.M (sh b k) i * S.c0 else 0) +
  ∑ e ∈ range (G.dk (k + 1)), ∑ q ∈ range S.m, G.Xi k p y c e q * pull W k q (E e) b i a
structure Sweep where
  (E : ℕ → Om → ℕ → Env) (p : ℕ → ℕ) (err : ℕ → Om → ℝ)
  inc : ∀ k < S.L, p (k + 1) + 16777216 ≤ p k ∧ G.dk (k + 1) ≤ G.dk k
  dep : ∀ k ≤ S.L, ∀ x y, G.Agr (p k) x y → E k x = E k y
  site : ∀ k < S.L, ∀ y, G.good y → ∃ r : Bool → ℝ,
    (∀ c < G.dk k, ∀ b, S.Sm (sh b k) (fun i a => E k y c b i a - ideal W G k (p (k + 1)) y c (E (k + 1) y) b i a) (r b)) ∧
    √(G.dk k) * ∑ b, r b + trunc W k (fun b j a => n2 (G.dk (k + 1)) (E (k + 1) y · b j a)) ≤ err k y
variable {W G} (T : Sweep W G)
def Sweep.tot (k y) := ∑ j ∈ Ico k S.L, T.err j y + G.θ * √(∑ b, ∑ i ∈ S.I (sh b S.L), 2 * S.sg (sh b S.L) i ^ 2)
lemma trunc0 (k n) (E : _ → _ → _ → _) : 0 ≤ trunc W k fun b j a => n2 n (E b j a) :=
  sum_nonneg fun _ _ => sum_nonneg fun _ _ => sum_nonneg fun _ _ => mul_nonneg (price0 ..) (n2_0 ..)
lemma tot0 (k) {y} (g : G.good y) : 0 ≤ T.tot k y := add_nonneg (sum_nonneg fun j h =>
  have ⟨_, a, b⟩ := T.site j (mem_Ico.1 h).2 y g
  (add_nonneg (mul_nonneg pz (sum_nonneg fun _ _ => (a 0 (G.dm _).1 _).1)) (trunc0 ..)).trans b) (mul_nonneg G.θ0.le pz)
theorem machine (hc : 0 ≤ c) (x) : S.Machine c fun _ _ _ k l R =>
    G.Has (T.p S.L) (T.p k) x (fun y => n2 (G.dk k) (fun e => ‖S.LC k l (T.E k y e)‖) + c * T.tot k y) (G.θ * √R) := by
  have θ := G.θ0
  --> θ : 0 < G.θ
  refine ⟨fun H _ _ l R h => ⟨le_rfl, _, .const (G.g 0).t0 pz, by simp, fun y _ _ => ?_⟩, fun H H' _ _ _ _ k l l' R R' hk hb hn h hR => ?_⟩
  --> H : Type;  x✝³ : NormedAddCommGroup H;  x✝² : InnerProductSpace ℝ H;  l : Bool → Row → ℕ → H;  R : ℝ
  --> h : R ≤ ∑ b, ∑ i ∈ S.I (sh b S.L), 2 * (c * S.sg (sh b S.L) i) ^ 2;  y : Om;  x✝¹ : G.good y
  --> x✝ : G.Agr (T.p S.L) x y
  --> ⊢ G.θ * √R ≤ (fun y => (n2 (G.dk S.L) fun e => ‖S.LC S.L l (T.E S.L y e)‖) + c * T.tot S.L y) y
  · simp only [mul_pow, mul_left_comm _ (c ^ 2), ← mul_sum _ _ (c ^ 2)] at h
    --> h : R ≤ c ^ 2 * ∑ i, ∑ i_1 ∈ S.I (sh i S.L), 2 * S.sg (sh i S.L) i_1 ^ 2
    dsimp only; grw [← n2_0, h, Sweep.tot, Real.sqrt_mul pz, Real.sqrt_sq hc]; /-> ⊢ G.θ * (c * √(∑ i, ∑ i_1 ∈ S.I (sh i S.L), 2 * S.sg (sh i S.L) i_1 ^ 2)) ≤ 0 + c * (∑ j ∈ Ico S.L S.L, T.err j y + G.θ * √(∑ b, ∑ i ∈ S.I (sh b S.L), 2 * S.sg (sh b S.L) i ^ 2)) -/ simp [mul_left_comm]
  --> H H' : Type;  x✝³ : NormedAddCommGroup H;  x✝² : InnerProductSpace ℝ H;  x✝¹ : NormedAddCommGroup H'
  --> x✝ : InnerProductSpace ℝ H';  k : ℕ;  l : Bool → Row → ℕ → H;  l' : Bool → Row → ℕ → H';  R R' : ℝ
  --> hk : k < S.L;  hb : ∀ (b : Bool), S.Bnd (sh b k) c (l b);  hn : S.Nxt k c l l'
  --> h : G.Has (T.p S.L) (T.p (k + 1)) x (fun y => (n2 (G.dk (k + 1)) fun e => ‖S.LC (k + 1) l' (T.E (k + 1) y e)‖) + c * T.tot (k + 1) y) (G.θ * √R')
  --> hR : R ≤ R' + ‖S.mv k l‖ ^ 2
  --> ⊢ G.Has (T.p S.L) (T.p k) x (fun y => (n2 (G.dk k) fun e => ‖S.LC k l (T.E k y e)‖) + c * T.tot k y) (G.θ * √R)
  refine G.bind h (fun z => √(z ^ 2 + ‖G.θ • S.mv k l‖ ^ 2)) (fun Z h => ?_) fun x =>
    ⟨_, _, G.sample (T.inc k hk) x (G.θ • S.mv k l) fun e q => S.LC k l (pull W k q (T.E (k + 1) x e)), fun y z g a z0 hz => ?_⟩
  --> Z : (ℕ → Draw) → ℝ;  h : Cert (iid law) G.t Z (G.θ * √R')
  --> ⊢ Cert (iid law) G.t (fun y => √(Z y ^ 2 + ‖G.θ • S.mv k l‖ ^ 2)) (G.θ * √R)
  · have := h.m
    --> this : Measurable Z
    refine (h.sq.add (.const h.sq.t0 (sq_nonneg _))).sqrt.mono (fun _ => le_rfl) (Real.le_sqrt_of_sq_le ?_) pz
    --> ⊢ (G.θ * √R) ^ 2 ≤ (G.θ * √R') ^ 2 + ‖G.θ • S.mv k l‖ ^ 2
    simp only [norm_smul, mul_pow, Real.norm_eq_abs, sq_abs, ← mul_add, Real.sq_sqrt']; gcongr
    --> ⊢ max R 0 ≤ max R' 0 + ‖S.mv k l‖ ^ 2
    exact max_le (by grind) pz
  --> h : G.Has (T.p S.L) (T.p (k + 1)) x✝⁴ … (G.θ * √R');  y : Om;  z : ℝ;  g : G.good y
  --> a : G.Agr (T.p (k + 1)) x y;  z0 : 0 ≤ z
  --> hz : z ≤ (n2 (G.dk (k + 1)) fun e => ‖S.LC (k + 1) l' (T.E (k + 1) y e)‖) + c * T.tot (k + 1) y
  --> ⊢ (n2 (G.dk k) fun c => ‖G.xi k (T.p (k + 1)) y c 0 0 • G.θ • S.mv k l + ∑ e ∈ range (G.dk (k + 1)), ∑ q ∈ range S.m, G.Xi k (T.p (k + 1)) y c e q • S.LC k l (pull W k q (T.E (k + 1) x e))‖) + max (√(z ^ 2 + ‖G.θ • S.mv k l‖ ^ 2) - √((n2 (G.dk (k + 1)) fun e => n2 S.m fun q => ‖S.LC k l (pull W k q (T.E (k + 1) x e))‖) ^ 2 + ‖G.θ • S.mv k l‖ ^ 2)) 0 ≤ …
  obtain ⟨r, u, v⟩ := T.site k hk y g
  --> r : Bool → ℝ
  --> u : ∀ c < G.dk k, ∀ (b : Bool), S.Sm (sh b k) (fun i a => T.E k y c b i a - ideal W G k (T.p (k + 1)) y c (T.E (k + 1) y) b i a) (r b)
  --> v : (√↑(G.dk k) * ∑ b, r b + trunc W k fun b j a => n2 (G.dk (k + 1)) fun x => T.E (k + 1) y x b j a) ≤ T.err k y
  rw [T.dep _ hk x y a, Sweep.tot, sum_eq_sum_Ico_succ_bot hk, add_assoc, ← Sweep.tot]
  --> ⊢ (n2 (G.dk k) fun c => ‖… + ∑ e ∈ range (G.dk (k + 1)), ∑ q ∈ range S.m, G.Xi k (T.p (k + 1)) y c e q • S.LC k l (pull W k q (T.E k.succ y e))‖) + max (√(z ^ 2 + ‖G.θ • S.mv k l‖ ^ 2) - √((n2 (G.dk (k + 1)) fun e => n2 S.m fun q => ‖S.LC k l (pull W k q (T.E k.succ y e))‖) ^ 2 + ‖G.θ • S.mv k l‖ ^ 2)) 0 ≤ … + c * (T.err k y + T.tot (k + 1) y)
  grw [← v, add_assoc, mul_add, ← add_assoc]; apply add_le_add
  --> ⊢ … ≤ … + c * (√↑(G.dk k) * ∑ b, r b)
  · grw [mul_left_comm, ← n2_const (mul_nonneg hc (sum_nonneg fun _ _ => (u 0 (G.dm _).1 _).1)), ← n2_add]
    --> ⊢ … ≤ n2 (G.dk k) fun c_1 => ‖S.LC k l (T.E k y c_1)‖ + c * ∑ i, r i
    refine n2_mono fun e he => ?_
    --> e : ℕ;  he : e < G.dk k
    --> ⊢ |‖G.xi k (T.p (k + 1)) y e 0 0 • G.θ • S.mv k l + ∑ e_1 ∈ range (G.dk (k + 1)), ∑ q ∈ range S.m, G.Xi k (T.p (k + 1)) y e e_1 q • S.LC k l (pull W k q (T.E k.succ y e_1))‖| ≤ ‖S.LC k l (T.E k y e)‖ + c * ∑ i, r i
    rw [abs_norm, mul_sum]; refine (norm_le_insert _ _).trans (add_le_add le_rfl (le_of_eq_of_le ?_
      (norm_sum_le_of_le _ fun b _ => (u e he b).2 H _ c hc (hb b))))
    --> ⊢ ‖S.LC k l (T.E k y e) - (… + …)‖ = ‖∑ b, S.lc (sh b k) (l b) fun i a => T.E k y e b i a - ideal W G k (T.p (k + 1)) y e (T.E (k + 1) y) b i a‖
    have : S.mv k l = S.LC k l fun b i a => if a = 0 then S.t k * S.M (sh b k) i * S.c0 else 0 := by simp [mv, LC, lc, W.ms0]
    simp only [this, LC, smul_sum, sum_comm (t := univ), lc_smul, lc_sum, ← sum_add_distrib, lc_add]
    --> ⊢ ‖∑ b, S.lc (sh b k) (l b) (T.E k y e b) - ∑ x, S.lc (sh x k) (l x) fun i a => G.xi k (T.p (k + 1)) y e 0 0 * (G.θ * if a = 0 then S.t k * S.M (sh x k) i * S.c0 else 0) + ∑ q ∈ range (G.dk (k + 1)), ∑ q_1 ∈ range S.m, G.Xi k (T.p (k + 1)) y e q q_1 * pull W k q_1 (T.E k.succ y q) x i a‖ = …
    simp only [lc, sub_smul, sum_sub_distrib, ideal]
  --> ⊢ … ≤ c * ((trunc W k fun b j a => n2 (G.dk (k + 1)) fun x => T.E (k + 1) y x b j a) + T.tot (k + 1) y)
  have e0 := mul_nonneg hc (add_nonneg (trunc0 (W := W) k (G.dk (k + 1)) fun b j a => (T.E (k + 1) y · b j a)) (tot0 T (k + 1) g))
  --> e0 : 0 ≤ c * ((trunc W k fun b j a => n2 (G.dk (k + 1)) fun x => T.E (k + 1) y x b j a) + T.tot (k + 1) y)
  have key {V e u : ℝ} (e0 : 0 ≤ e) (h : z ≤ V + e) : max (√(z ^ 2 + u ^ 2) - √(V ^ 2 + u ^ 2)) 0 ≤ e := by
    refine max_le (sub_le_iff_le_add.2 (Real.sqrt_le_iff.2 ⟨pz, ?_⟩)) e0
    --> ⊢ z ^ 2 + u ^ 2 ≤ (e + √(V ^ 2 + u ^ 2)) ^ 2
    grw [h, add_sq e, Real.sq_sqrt pz, ← Real.le_sqrt_of_sq_le (x := V) (by nlinarith)]; /-> ⊢ (V + e) ^ 2 + u ^ 2 ≤ e ^ 2 + 2 * e * V + (V ^ 2 + u ^ 2) -/ linarith
  refine key e0 ?_
  --> ⊢ z ≤ (n2 (G.dk (k + 1)) fun e => n2 S.m fun q => ‖S.LC k l (pull W k q (T.E k.succ y e))‖) + c * ((trunc W k fun b j a => n2 (G.dk (k + 1)) fun x => T.E (k + 1) y x b j a) + T.tot (k + 1) y)
  grw [hz, n2_mono fun e _ => (abs_norm _).trans_le (trunc_le W hn _), n2_add, n2_mul hc, mul_add, add_assoc]
  --> ⊢ (n2 (G.dk (k + 1)) fun e => n2 S.m fun q => ‖S.LC k l (pull W k q (T.E (k + 1) y e))‖) + ((c * n2 (G.dk (k + 1)) fun e => trunc W k fun b j a => |T.E (k + 1) y e b j a|) + c * T.tot (k + 1) y) ≤ … + ((c * trunc W k …) + c * T.tot (k + 1) y)
  gcongr; unfold trunc; grw [n2_sum, n2_sum, n2_sum]; /-> ⊢ (∑ i, ∑ i_1 ∈ range S.ms, ∑ i_2 ∈ S.I (sh i k + 1), n2 (G.dk (k + 1)) fun e => price W i k i_2 i_1 * (fun b j a => |T.E (k + 1) y e b j a|) i i_2 i_1) ≤ ∑ b, ∑ a ∈ range S.ms, ∑ j ∈ S.I (sh b k + 1), price W b k j a * (fun b j a => …) b j a -/ simp only [n2_mul (price0 ..), n2_abs, le_rfl]
end Sys

end SB
end
end

section -- S.Tasep

open MeasureTheory ProbabilityTheory Finset Function
open Real (exp)
open MeasureTheory.Measure (infinitePi) set_option autoImplicit false
open scoped NNReal ENNReal RealInnerProductSpace
noncomputable section
namespace SB
open Problem
variable {L b : ℕ} {S : Finset ℕ}
def avail (S : Finset ℕ) (b : ℕ) := (b = 0 ∨ b ∈ S) ∧ b + 1 ∉ S deriving Decidable
lemma mem_states : S ∈ states L ↔ ∀ x ∈ S, 1 ≤ x ∧ x ≤ 2 * L := by simp [states, subset_iff]
lemma hop_mem (h : S ∈ states L) : hop L b S ∈ states L := by rw [mem_states] at *; grind [hop]

lemma exists_stationary (L) : ∃ p, Stationary L p := …  -- left out, as it's proved elsewhere

def cnt (S : Finset ℕ) : ℕ → ℤ | 0 => 0 | b + 1 => cnt S b + if b + 1 ∈ S then 1 else 0
lemma cnt_hop (h : avail S b) {a} (ha : a ≤ 2 * L) :
    cnt (hop L b S) a = cnt S a + (if b = 0 then 1 else 0) - if b = a then 1 else 0 := by
  rw [hop, if_pos (by exact h)]; /-> ⊢ cnt ((insert (b + 1) (S.erase b)).erase (2 * L + 1)) a = … -/ induction a <;> grind [cnt, avail]
lemma cnt_le (S) (a b : ℕ) : cnt S a ≤ cnt S b + (a - b : ℕ) := by
  have h a b (h : a ≤ b) : cnt S a ≤ cnt S b ∧ cnt S b ≤ cnt S a + b - a := by
    induction b, h using Nat.le_induction <;> grind [cnt]
  have := h a b; have := h b a; /-> this✝ : a ≤ b → cnt S a ≤ cnt S b ∧ cnt S b ≤ cnt S a + ↑b - ↑a;  this : b ≤ a → cnt S b ≤ cnt S a ∧ cnt S a ≤ cnt S b + ↑a - ↑b -/ omega
def reg (L N : ℕ) (H : ℕ → ℤ) := {c ∈ box (N + L) | c.2 ≤ L + c.1 ∧ c.1 ≤ L + c.2 ∧ c.1 < H (L + c.1 - c.2)}

lemma poisson_reg (hL : L ≠ 0) (hS : S ∈ states L) {N : ℕ} {H : ℕ → ℤ} (h1 : ∀ b, H (b + 1) = H b + if b + 1 ∈ S then 1 else 0)
    (h2 : ∀ b, H b ≤ N + (b - L : ℕ)) : ∑ b ∈ range (2 * L + 1), (if avail S b then rate L b else 0) *
    (EV (reg L N fun a => H a - if b = a then 1 else 0) - EV (reg L N H)) = if 0 < H L then -1 else 0 := by
  have m i j : (i, j) ∈ reg L N H ↔ j ≤ L + i ∧ i ≤ L + j ∧ i < H (L + i - j) := by
    have := h2 (L + i - j); simp [reg, box]; /-> this : H (L + i - j) ≤ ↑N + ↑(L + i - j - L)  ⊢ j ≤ L + i → i ≤ L + j → ↑i < H (L + i - j) → i < N + L ∧ j < N + L -/ omega
  have := poisson (reg L N H)
  --> this : ∑ c ∈ corners (reg L N H), rt c * (EV ((reg L N H).erase c) - EV (reg L N H)) = if (0, 0) ∈ reg L N H then -1 else 0
  rw [← sum_fiberwise_of_maps_to (t := range (2 * L + 1)) (g := fun c => L + c.1 - c.2) (by simp [corners, m]; omega)] at this
  --> this : ∑ j ∈ range (2 * L + 1), ∑ i ∈ corners (reg L N H) with L + i.1 - i.2 = j, rt i * (EV ((reg L N H).erase i) - EV (reg L N H)) = …
  refine (sum_congr rfl fun b hb => ?_).trans (this.trans (by simp [m]))
  --> b : ℕ;  hb : b ∈ range (2 * L + 1)
  --> ⊢ … = ∑ i ∈ corners (reg L N H) with L + i.1 - i.2 = b, rt i * (EV ((reg L N H).erase i) - EV (reg L N H))
  clear this; rw [mem_range] at hb
  --> hb : b < 2 * L + 1
  have k i j : (i, j) ∈ {c ∈ corners (reg L N H) | L + c.1 - c.2 = b} ↔ avail S b ∧ i + 1 = H b ∧ j + b = L + i := by
    simp only [corners, mem_filter, m, avail]
    --> ⊢ ((j ≤ L + i ∧ i ≤ L + j ∧ ↑i < H (L + i - j)) ∧ ¬(j ≤ L + (i + 1) ∧ i + 1 ≤ L + j ∧ ↑(i + 1) < H (L + (i + 1) - j)) ∧ ¬(j + 1 ≤ L + i ∧ i ≤ L + (j + 1) ∧ ↑i < H (L + i - (j + 1)))) ∧ L + i - j = b ↔ ((b = 0 ∨ b ∈ S) ∧ b + 1 ∉ S) ∧ ↑i + 1 = H b ∧ j + b = L + i
    by_cases e : j + b = L + i; swap; /-> e : ¬j + b = L + i -/ omega
    --> e : j + b = L + i
    rw [show L + i - j = b by omega, show L + (i + 1) - j = b + 1 by omega, show L + i - (j + 1) = b - 1 by omega]
    --> ⊢ ((j ≤ L + i ∧ i ≤ L + j ∧ ↑i < H b) ∧ ¬(j ≤ L + (i + 1) ∧ i + 1 ≤ L + j ∧ ↑(i + 1) < H (b + 1)) ∧ ¬(j + 1 ≤ L + i ∧ i ≤ L + (j + 1) ∧ ↑i < H (b - 1))) ∧ b = b ↔ …
    have := h1 b; have := h1 (b - 1); have := mem_states.1 hS (b + 1); clear h1 h2 m
    --> this✝¹ : H (b + 1) = H b + if b + 1 ∈ S then 1 else 0
    --> this✝ : H (b - 1 + 1) = H (b - 1) + if b - 1 + 1 ∈ S then 1 else 0
    --> this : b + 1 ∈ S → 1 ≤ b + 1 ∧ b + 1 ≤ 2 * L
    cases b <;> grind
  by_cases! e : ∃ i j : ℕ, avail S b ∧ i + 1 = H b ∧ j + b = L + i
  --> e : ∃ i j, avail S b ∧ ↑i + 1 = H b ∧ j + b = L + i
  · obtain ⟨i, j, e⟩ := e
    --> i j : ℕ;  e : avail S b ∧ ↑i + 1 = H b ∧ j + b = L + i
    rw [sum_eq_single_of_mem _ ((k i j).2 e) fun (x, y) h n => (n (by have := (k x y).1 h; ext <;> omega)).elim, if_pos e.1]
    --> ⊢ rate L b * … = rt (i, j) * (EV ((reg L N H).erase (i, j)) - EV (reg L N H))
    clear h1 h2 m k; congr 1; /-> ⊢ rate L b = rt (i, j) -/ grind [rt, rate]
    --> ⊢ … - EV (reg L N H) = EV ((reg L N H).erase (i, j)) - EV (reg L N H)
    congr 2; ext ⟨x, y⟩; simp [reg]; /-> x y : ℕ  ⊢ ((x, y) ∈ box (N + L) ∧ y ≤ L + x ∧ x ≤ L + y ∧ ↑x < H (L + x - y) - if b = L + x - y then 1 else 0) ↔ (x = i → ¬y = j) ∧ (x, y) ∈ box (N + L) ∧ y ≤ L + x ∧ x ≤ L + y ∧ ↑x < H (L + x - y) -/ grind
  --> e : ∀ (i j : ℕ), avail S b → ↑i + 1 = H b → j + b ≠ L + i
  · rw [sum_eq_zero fun (x, y) h => by grind]
    --> ⊢ (if avail S b then rate L b else 0) * (EV (reg L N fun a => H a - if b = a then 1 else 0) - EV (reg L N H)) = 0
    split_ifs with a <;> simp
    --> a : avail S b
    --> ⊢ rate L b = 0 ∨ EV (reg L N fun a => H a - if b = a then 1 else 0) - EV (reg L N H) = 0
    right; rw [sub_eq_zero]; congr 1; ext ⟨x, y⟩; have := e x y a; clear h1 h2 m k e; simp [reg]; /-> x y : ℕ;  this : ↑x + 1 = H b → y + b ≠ L + x  ⊢ (x, y) ∈ box (N + L) → y ≤ L + x → x ≤ L + y → ((↑x < H (L + x - y) - if b = L + x - y then 1 else 0) ↔ ↑x < H (L + x - y)) -/ grind

lemma current_bound (hL : L ≠ 0) {p} (hp : Stationary L p) (N : ℕ) :
    let j := ∑ S ∈ states L, if 1 ∈ S then 0 else p S
    N ≤ j * EV (box (N + L)) ∧ (N ≤ L → j * EV (box N) ≤ N) := by
  obtain ⟨p0, p1, p2⟩ := hp
  --> p0 : ∀ (S : Finset ℕ), 0 ≤ p S;  p1 : ∑ S ∈ states L, p S = 1
  --> p2 : ∀ (f : Finset ℕ → ℝ), ∑ S ∈ states L, ∑ b ∈ range (2 * L + 1), p S * rate L b * (f (hop L b S) - f S) = 0
  let r S b := if avail S b then rate L b else 0
  have r0 S : 0 ≤ p S * r S L := by have := p0 S; unfold r rate; /-> this : 0 ≤ p S  ⊢ 0 ≤ p S * if avail S L then if L = L then 1 / 3 else 1 else 0 -/ positivity
  have key (f : Finset ℕ → ℝ) (g : Finset ℕ → ℕ → ℝ) (h : ∀ S b, avail S b → f (hop L b S) - f S = g S b) :
      ∑ S ∈ states L, p S * ∑ b ∈ range (2 * L + 1), r S b * g S b = 0 := by
    simp only [← p2 f, mul_sum]; congr! 2 with S _ b
    --> S : Finset ℕ;  a✝¹ : S ∈ states L;  b : ℕ;  a✝ : b ∈ range (2 * L + 1)
    --> ⊢ p S * (r S b * g S b) = p S * rate L b * (f (hop L b S) - f S)
    by_cases a : avail S b
    --> a : avail S b
    · simp [r, a, h, mul_assoc]
    --> a : ¬avail S b
    · rw [hop, if_neg (by exact a)]; /-> ⊢ p S * (r S b * g S b) = p S * rate L b * (f S - f S) -/ simp [r, a]
  have l : L ∈ range (2 * L + 1) := by grind
  have e1 := key (cnt · L) (fun S b => (if b = 0 then 1 else 0) - if b = L then 1 else 0)
    fun S b a => by rw [cnt_hop a (by omega)]; push_cast; /-> S : Finset ℕ;  b : ℕ;  a : avail S b  ⊢ ((↑(cnt S L) + if b = 0 then 1 else 0) - if b = L then 1 else 0) - ↑(cnt S L) = (if b = 0 then 1 else 0) - if b = L then 1 else 0 -/ ring
  --> e1 : ∑ S ∈ states L, p S * ∑ b ∈ range (2 * L + 1), r S b * ((if b = 0 then 1 else 0) - if b = L then 1 else 0) = 0
  simp only [mul_sub, sum_sub_distrib, mul_boole, sum_ite_eq', l, sub_eq_zero, if_true] at e1
  --> e1 : (∑ x ∈ states L, p x * if 0 ∈ range (2 * L + 1) then r x 0 else 0) = ∑ x ∈ states L, p x * r x L
  intro j
  --> j : ℝ  ⊢ ↑N ≤ j * EV (box (N + L)) ∧ (N ≤ L → j * EV (box N) ≤ ↑N)
  rw [show j = _ from .trans (by simp [j, r, avail, rate, hL.symm]) e1]
  --> ⊢ ↑N ≤ (∑ x ∈ states L, p x * r x L) * EV (box (N + L)) ∧ (N ≤ L → (∑ x ∈ states L, p x * r x L) * EV (box N) ≤ ↑N)
  let u S (m : ℤ) := EV (reg L N fun a => m + cnt S a - cnt S L)
  have e2 := key (fun S => ∑ m ∈ range N, u S (m + 1)) (fun S b => (if b = L then u (hop L b S) N else 0) +
    ∑ m ∈ range N, (EV (reg L N fun a => m + 1 + cnt S a - cnt S L - if b = a then 1 else 0) - u S (m + 1))) fun S b a => by
      --> S : Finset ℕ;  b : ℕ;  a : avail S b
      --> ⊢ ∑ m ∈ range N, u (hop L b S) (↑m + 1) - ∑ m ∈ range N, u S (↑m + 1) = (if b = L then u (hop L b S) ↑N else 0) + ∑ m ∈ range N, (EV (reg L N fun a => ↑m + 1 + cnt S a - cnt S L - if b = a then 1 else 0) - u S (↑m + 1))
      have (m : ℤ) : EV (reg L N fun a => m + cnt S a - cnt S L - if b = a then 1 else 0) = u (hop L b S) (m - if b = L then 1 else 0) := by
        refine congrArg EV (filter_congr fun c _ => and_congr_right fun _ => and_congr_right fun _ => ?_)
        --> c : ℕ × ℕ;  x✝² : c ∈ box (N + L);  x✝¹ : c.2 ≤ L + c.1;  x✝ : c.1 ≤ L + c.2
        --> ⊢ ↑c.1 < (fun a => …) (L + c.1 - c.2) ↔ ↑c.1 < (fun a => (m - if b = L then 1 else 0) + cnt (hop L b S) a - cnt (hop L b S) L) (L + c.1 - c.2)
        simp (disch := omega) only [cnt_hop a]; /-> ⊢ (↑c.1 < m + cnt S (L + c.1 - c.2) - cnt S L - if b = L + c.1 - c.2 then 1 else 0) ↔ ↑c.1 < (m - if b = L then 1 else 0) + ((cnt S (L + c.1 - c.2) + if b = 0 then 1 else 0) - if b = L + c.1 - c.2 then 1 else 0) - ((cnt S L + if b = 0 then 1 else 0) - if b = L then 1 else 0) -/ omega
      simp only [this]; split_ifs <;> simp
      --> h✝ : b = L  ⊢ … = u (hop L b S) ↑N + (∑ x ∈ range N, u (hop L b S) ↑x - ∑ m ∈ range N, u S (↑m + 1))
      have := sum_range_sub (u (hop L b S) ·) N
      --> this : ∑ i ∈ range N, (u (hop L b S) ↑(i + 1) - u (hop L b S) ↑i) = u (hop L b S) ↑N - u (hop L b S) ↑0
      simp [show u (hop L b S) 0 = 0 from EV_zero (by simp [reg])] at this; /-> this : ∑ x ∈ range N, u (hop L b S) (↑x + 1) - ∑ x ∈ range N, u (hop L b S) ↑x = u (hop L b S) ↑N -/ linarith
  --> e2 : ∑ S ∈ states L, p S * ∑ b ∈ range (2 * L + 1), r S b * ((if b = L then u (hop L b S) ↑N else 0) + ∑ m ∈ range N, (EV (reg L N fun a => ↑m + 1 + cnt S a - cnt S L - if b = a then 1 else 0) - u S (↑m + 1))) = 0
  have e3 : N = ∑ S ∈ states L, p S * r S L * u (hop L L S) N := by
    rw [← one_mul (N : ℝ), ← p1, sum_mul, eq_comm, ← sub_eq_zero, ← sum_sub_distrib, ← e2]
    --> ⊢ ∑ x ∈ states L, (p x * r x L * u (hop L L x) ↑N - p x * ↑N) = ∑ S ∈ states L, p S * ∑ b ∈ range (2 * L + 1), r S b * ((if b = L then u (hop L b S) ↑N else 0) + ∑ m ∈ range N, (EV (reg L N fun a => ↑m + 1 + cnt S a - cnt S L - if b = a then 1 else 0) - u S (↑m + 1)))
    refine sum_congr rfl fun S hS => ?_
    --> S : Finset ℕ;  hS : S ∈ states L  ⊢ p S * r S L * u (hop L L S) ↑N - p S * ↑N = …
    simp only [mul_add, sum_add_distrib, mul_ite, mul_zero, sum_ite_eq', l, if_true, mul_sum (range N)]
    --> ⊢ … = p S * (r S L * u (hop L L S) ↑N) + p S * ∑ x ∈ range (2 * L + 1), ∑ i ∈ range N, r S x * (EV (reg L N fun a => ↑i + 1 + cnt S a - cnt S L - if x = a then 1 else 0) - u S (↑i + 1))
    rw [sum_comm, sum_eq_card_nsmul (b := -1) fun m hm => ?_]; simp; /-> ⊢ p S * r S L * u (hop L L S) ↑N - p S * ↑N = p S * (r S L * u (hop L L S) ↑N) + -(p S * ↑N) -/ ring
    --> m : ℕ;  hm : m ∈ range N
    --> ⊢ ∑ x ∈ range (2 * L + 1), r S x * (EV (reg L N fun a => ↑m + 1 + cnt S a - cnt S L - if x = a then 1 else 0) - u S (↑m + 1)) = -1
    exact (poisson_reg hL hS (by grind [cnt]) fun b => by have := cnt_le S b L; grind).trans (by simp)
  rw [e3, sum_mul, sum_mul]
  --> ⊢ ∑ S ∈ states L, p S * r S L * u (hop L L S) ↑N ≤ ∑ i ∈ states L, p i * r i L * EV (box (N + L)) ∧ (N ≤ L → ∑ i ∈ states L, p i * r i L * EV (box N) ≤ ∑ S ∈ states L, p S * r S L * u (hop L L S) ↑N)
  refine ⟨?_, fun h => ?_⟩ <;> refine sum_le_sum fun S _ => mul_le_mul_of_nonneg_left (EV_mono ?_) (r0 S)
  --> S : Finset ℕ;  x✝ : S ∈ states L
  --> ⊢ (reg L N fun a => ↑N + cnt (hop L L S) a - cnt (hop L L S) L) ⊆ box (N + L)
  · apply filter_subset
  --> h : N ≤ L;  S : Finset ℕ;  x✝ : S ∈ states L
  --> ⊢ box N ⊆ reg L N fun a => ↑N + cnt (hop L L S) a - cnt (hop L L S) L
  · intro c; have := cnt_le (hop L L S) L (L + c.1 - c.2); simp [reg, box]; /-> c : ℕ × ℕ;  this : cnt (hop L L S) L ≤ cnt (hop L L S) (L + c.1 - c.2) + ↑(L - (L + c.1 - c.2))  ⊢ c.1 < N → c.2 < N → (c.1 < N + L ∧ c.2 < N + L) ∧ c.2 ≤ L + c.1 ∧ c.1 ≤ L + c.2 ∧ ↑c.1 < ↑N + cnt (hop L L S) (L + c.1 - c.2) - cnt (hop L L S) L -/ omega

theorem value_bounds {lo hi C : ℝ} (h0 : 0 < lo) (h1 : 0 < hi)
    (h : ∀ N : ℕ, lo * N - C ≤ EV (box N) ∧ EV (box N) ≤ hi * N + C) : 1 / hi ≤ value ∧ value ≤ 1 / lo := by
  have lim (a c : ℝ) (ha : 0 < a) : Filter.Tendsto (fun N : ℕ => N / (c + a * N)) .atTop (nhds (1 / a)) := by
    simpa using tendsto_add_mul_div_add_mul_atTop_nhds 0 c 1 ha.ne'
  have pos (a c : ℝ) (ha : 0 < a) : ∀ᶠ N : ℕ in .atTop, 0 < c + a * N :=
    (Filter.tendsto_atTop_add_const_left _ _ (tendsto_natCast_atTop_atTop.const_mul_atTop ha)).eventually_gt_atTop 0
  have ev : ∀ᶠ L in .atTop, 1 / hi ≤ current L ∧ current L ≤ L / (-C + lo * L) := by
    filter_upwards [pos lo (-C) h0, Filter.eventually_ne_atTop 0] with L a hL
    --> L : ℕ;  a : 0 < -C + lo * ↑L;  hL : L ≠ 0
    have k j (hj : ∃ p, Stationary L p ∧ j = ∑ S ∈ states L, if 1 ∈ S then 0 else p S) : 1 / hi ≤ j ∧ j ≤ L / (-C + lo * L) := by
      obtain ⟨p, hp, e⟩ := hj
      --> p : Finset ℕ → ℝ;  hp : Stationary L p;  e : j = ∑ S ∈ states L, if 1 ∈ S then 0 else p S
      have b := current_bound hL hp; simp only [← e] at b
      --> b : ∀ (N : ℕ), ↑N ≤ j * EV (box (N + L)) ∧ (N ≤ L → j * EV (box N) ≤ ↑N)
      have j0 : 0 ≤ j := e ▸ sum_nonneg fun S _ => by have := hp.1 S; /-> S : Finset ℕ;  x✝ : S ∈ states L;  this : 0 ≤ p S  ⊢ 0 ≤ if 1 ∈ S then 0 else p S -/ positivity
      constructor
      --> ⊢ 1 / hi ≤ j
      · refine le_of_tendsto (lim hi (hi * L + C) h1) ((pos hi (hi * L + C) h1).mono fun N a => ?_)
        --> N : ℕ;  a : 0 < hi * ↑L + C + hi * ↑N  ⊢ ↑N / (hi * ↑L + C + hi * ↑N) ≤ j
        rw [div_le_iff₀ a]; refine (b N).1.trans ?_; grw [(h _).2]; push_cast; /-> ⊢ j * (hi * (↑N + ↑L) + C) ≤ j * (hi * ↑L + C + hi * ↑N) -/ linarith
      --> ⊢ j ≤ ↑L / (-C + lo * ↑L)
      · rw [le_div_iff₀ a]; /-> ⊢ j * (-C + lo * ↑L) ≤ ↑L -/ nlinarith [(b L).2 le_rfl, (h L).1]
    obtain ⟨p, hp⟩ := exists_stationary L
    --> p : Finset ℕ → ℝ;  hp : Stationary L p
    exact ⟨le_csSup_of_le ⟨_, fun j h => (k j h).2⟩ ⟨p, hp, rfl⟩ (k _ ⟨p, hp, rfl⟩).1, csSup_le ⟨_, p, hp, rfl⟩ fun j h => (k j h).2⟩
  obtain ⟨a, b⟩ := Filter.eventually_and.1 ev
  --> a : ∀ᶠ (x : ℕ) in Filter.atTop, 1 / hi ≤ current x
  --> b : ∀ᶠ (x : ℕ) in Filter.atTop, current x ≤ ↑x / (-C + lo * ↑x)
  have l := lim lo (-C) h0
  --> l : Filter.Tendsto (fun N => ↑N / (-C + lo * ↑N)) Filter.atTop (nhds (1 / lo))
  exact ⟨Filter.le_limsup_of_frequently_le a.frequently (l.isBoundedUnder_le.mono_le b),
    l.limsup_eq ▸ Filter.limsup_le_limsup b (Filter.isCoboundedUnder_le_of_eventually_le _ a) l.isBoundedUnder_le⟩

end SB
end
end

section -- S.Centre


open MeasureTheory ProbabilityTheory Finset Function
open Real (exp)
open MeasureTheory.Measure (infinitePi) set_option autoImplicit false
open scoped NNReal ENNReal RealInnerProductSpace
noncomputable section
namespace SB
open Chance
variable {f g : ℝ≥0 → ℝ≥0 → ℝ}
lemma int_prod {α β : Type} [MeasurableSpace α] [MeasurableSpace β] {P : Measure α} {Q : Measure β} [IsFiniteMeasure P] [IsFiniteMeasure Q]
    {f} (h : Bm f) : ∫ z, f z ∂P.prod Q = ∫ x, ∫ y, f (x, y) ∂Q ∂P := integral_prod _ h.int
lemma ex_tilt' (r a b h1 h2 e f) (m : Measurable f) : type_of% (@ex_tilt r a b h1 h2 e f m) := ex_tilt h1 h2 e m
def Cf (f g : ℝ≥0 → ℝ≥0 → ℝ) := ∫ x, ∫ y, cel true (1 / 3) (fun l r => f x r * g y l) x y ∂Mu ∂Mu
lemma Cf_symm (_ : Bm2 f) (_ : Bm2 g) : Cf f g = Cf g f := by rw [Cf, int_swap]; /-> ⊢ ∫ (y : ℝ≥0), ∫ (x : ℝ≥0), cel true (1 / 3) (fun l r => f x r * g y l) x y ∂Mu ∂Mu = Cf g f -/ simp only [Cf, cel, mul_comm]
def Nf (f : ℝ≥0 → ℝ≥0 → ℝ) := ∫ x, ∫ s, f x s ^ 2 ∂Nu ∂Mu
lemma ex_conv (p q r : ℝ) (e : r = q - p) (a : 0 < p) (b : p < q) {f} (_ : Bm f) : ∫ d, ∫ m, f (d + m) ∂ex q ∂ex p = (q * ∫ x, f x ∂ex p - p * ∫ x, f x ∂ex q) / r := by
  subst e; have c := sub_pos.2 b; have := a.trans b
  --> c : 0 < q - p;  this : 0 < q
  --> ⊢ ∫ (d : ℝ≥0), ∫ (m : ℝ≥0), f (d + m) ∂ex q ∂ex p = (q * ∫ (x : ℝ≥0), f x ∂ex p - p * ∫ (x : ℝ≥0), f x ∂ex q) / (q - p)
  have k := @ex_split p (q - p) q a c (by ring) (fun x _ => f x) fp
  --> k : ∫ (s : ℝ≥0), ∫ (x : ℝ≥0), f s ∂ex (q - p) ∂ex p = (q - p) / q * ∫ (d : ℝ≥0), ∫ (m : ℝ≥0), f (d + m) ∂ex q ∂ex p + p / q * ∫ (d : ℝ≥0), ∫ (m : ℝ≥0), f m ∂ex q ∂ex (q - p)
  simp only [int_const] at k; field_simp at k ⊢; /-> k : (∫ (s : ℝ≥0), f s ∂ex p) * q = (q - p) * … + p * ∫ (s : ℝ≥0), f s ∂ex q  ⊢ (q - p) * … = (∫ (s : ℝ≥0), f s ∂ex p) * q - p * ∫ (s : ℝ≥0), f s ∂ex q -/ linarith
lemma Cf_half (_ : Bm2 f) (p : ∀ x s, 0 ≤ f x s) : 3 / 7 * ∫ d, ∫ m, ∫ w, f (d + m) w ∂ex (1 / 3) ∂ex (7 / 4) ∂Mu +
    7 / 12 * ∫ d, ∫ m, ∫ w, f m (d + w) ∂ex (1 / 3) ∂ex (7 / 4) ∂Mu ≤ 16 / 7 * ∫ x, ∫ s, f x s ∂Nu ∂Mu := by
  have t x a b h e := ex_tilt' (1 / 8) a b nn h e (f x) fp
  --> t : ∀ (x : ℝ≥0) (a b : ℝ), 0 < b → 1 / 8 + a = b → ∫ (x_1 : ℝ≥0), exp (-a * ↑x_1) * f x x_1 ∂Nu = 1 / 8 / b * ∫ (x_1 : ℝ≥0), f x x_1 ∂ex b
  have a x : ∫ w, f x w ∂ex (1 / 3) ≤ 8 / 3 * ∫ s, f x s ∂Nu := by
    have := int_mono (P := Nu) (fun s => mul_le_of_le_one_left (p x s) (exp_le (a := 5 / 24) s)) (by fun_prop (disch := norm_num))
    --> this : ∫ (x_1 : ℝ≥0), exp (-(5 / 24) * ↑x_1) * f x x_1 ∂Nu ≤ ∫ (x_1 : ℝ≥0), f x x_1 ∂Nu
    linarith [t x (5 / 24) (1 / 3) nn nn]
  have b x : ∫ d, ∫ w, f x (d + w) ∂ex (1 / 3) ∂Mu ≤ 96 / 49 * ∫ s, f x s ∂Nu := by
    have k (s : ℝ≥0) : exp (-(5 / 24) * s) ≤ exp (-(3 / 4) * s) + 9 / 20 := by
      have k := convexOn_exp.2 (Set.mem_univ (-(3 / 4) * s + Real.log 1.103 * 13)) (Set.mem_univ (-(Real.log 1.103 * 5))); replace k := @k (5 / 18) (13 / 18) nn nn nn
      --> k : exp ((5 / 18) • (-(3 / 4) * ↑s + Real.log 1.103 * 13) + (13 / 18) • -(Real.log 1.103 * 5)) ≤ (5 / 18) • exp (-(3 / 4) * ↑s + Real.log 1.103 * 13) + (13 / 18) • exp (-(Real.log 1.103 * 5))
      refine le_trans (le_of_eq (by congr 1; simp; ring)) (k.trans ?_)
      --> ⊢ (5 / 18) • exp (-(3 / 4) * ↑s + Real.log 1.103 * 13) + (13 / 18) • exp (-(Real.log 1.103 * 5)) ≤ exp (-(3 / 4) * ↑s) + 9 / 20
      simp only [Real.exp_add, Real.exp_neg, Real.exp_mul (Real.log _)]; rw [Real.exp_log nn]; generalize h : exp _ = z
      --> z : ℝ;  h : exp (-(3 / 4) * ↑s) = z
      --> ⊢ (5 / 18) • (z * 1.103 ^ 13) + (13 / 18) • (1.103 ^ 5)⁻¹ ≤ z + 9 / 20
      have : 0 < z := h ▸ pz
      norm_num; /-> ⊢ 5 / 18 * (z * (3576692975125558181528383804657869060623 / 1000000000000000000000000000000000000000)) + 6500000000000000 / 14693324554311687 ≤ z + 9 / 20 -/ linarith
    have := int_mono (P := Nu) (fun s => mul_le_mul_of_nonneg_right (k s) (p x s)) (by fun_prop (disch := norm_num)) (by fun_prop (disch := norm_num))
    --> this : ∫ (x_1 : ℝ≥0), exp (-(5 / 24) * ↑x_1) * f x x_1 ∂Nu ≤ ∫ (x_1 : ℝ≥0), (exp (-(3 / 4) * ↑x_1) + 9 / 20) * f x x_1 ∂Nu
    simp (disch := fun_prop (disch := norm_num)) only [add_mul, int_add, integral_const_mul] at this
    --> this : … ≤ ∫ (x_1 : ℝ≥0), exp (-(3 / 4) * ↑x_1) * f x x_1 ∂Nu + 9 / 20 * ∫ (a : ℝ≥0), f x a ∂Nu
    have c := ex_conv (1 / 3) (7 / 8) (13 / 24) nn nn nn (f := f x) fp; rw [int_swap] at c; conv_lhs => enter [2, d, 2, w]; rw [add_comm]
    --> c : ∫ (y : ℝ≥0), ∫ (x_1 : ℝ≥0), f x (x_1 + y) ∂ex (1 / 3) ∂Mu = (7 / 8 * ∫ (x_1 : ℝ≥0), f x x_1 ∂ex (1 / 3) - 1 / 3 * ∫ (x_1 : ℝ≥0), f x x_1 ∂Mu) / (13 / 24)
    --> ⊢ ∫ (d : ℝ≥0), ∫ (w : ℝ≥0), f x (w + d) ∂ex (1 / 3) ∂Mu ≤ 96 / 49 * ∫ (s : ℝ≥0), f x s ∂Nu
    linarith [t x (5 / 24) (1 / 3) nn nn, t x (3 / 4) (7 / 8) nn nn, integral_nonneg (μ := Nu) (f := f x) (p x)]
  have c := int_mono (P := Mu) (fun x => mul_le_of_le_one_left (sub_nonneg.2 (a x)) (exp_le (a := 7 / 8) x)) (by fun_prop (disch := norm_num))
  --> c : ∫ (x : ℝ≥0), exp (-(7 / 8) * ↑x) * (8 / 3 * ∫ (s : ℝ≥0), f x s ∂Nu - ∫ (w : ℝ≥0), f x w ∂ex (1 / 3)) ∂Mu ≤ ∫ (x : ℝ≥0), 8 / 3 * ∫ (s : ℝ≥0), f x s ∂Nu - ∫ (w : ℝ≥0), f x w ∂ex (1 / 3) ∂Mu
  rw [ex_tilt' _ _ (7 / 4) nn nn nn _ fp] at c; replace b := int_mono (P := ex (7 / 4)) b; rw [int_swap] at b; lin [] at b c
  --> b : ∫ (y : ℝ≥0), ∫ (x : ℝ≥0), ∫ (w : ℝ≥0), f x (y + w) ∂ex (1 / 3) ∂ex (7 / 4) ∂Mu ≤ 96 / 49 * ∫ (a : ℝ≥0), ∫ (s : ℝ≥0), f a s ∂Nu ∂ex (7 / 4)
  --> c : 7 / 8 / (7 / 4) * (8 / 3 * ∫ (a : ℝ≥0), ∫ (s : ℝ≥0), f a s ∂Nu ∂ex (7 / 4) - ∫ (x : ℝ≥0), ∫ (s : ℝ≥0), f x s ∂ex (1 / 3) ∂ex (7 / 4)) ≤ 8 / 3 * ∫ (a : ℝ≥0), ∫ (s : ℝ≥0), f a s ∂Nu ∂Mu - ∫ (x : ℝ≥0), ∫ (s : ℝ≥0), f x s ∂ex (1 / 3) ∂Mu
  linarith [ex_conv (7 / 8) (7 / 4) (7 / 8) nn nn nn (f := fun x => ∫ w, f x w ∂ex (1 / 3)) fp]
lemma Cf_sq (_ : Bm2 f) (_ : Bm2 g) : Cf f g ^ 2 ≤ (16 / 7 * Nf f) * (16 / 7 * Nf g) := by
  suffices discrim (16 / 7 * Nf f) (2 * Cf f g) (16 / 7 * Nf g) ≤ 0 by unfold discrim at this; /-> this : (2 * Cf f g) ^ 2 - 4 * (16 / 7 * Nf f) * (16 / 7 * Nf g) ≤ 0 -/ linarith
  refine discrim_le_zero fun t => ?_
  --> t : ℝ  ⊢ 0 ≤ 16 / 7 * Nf f * (t * t) + 2 * Cf f g * t + 16 / 7 * Nf g
  have k (f g : ℝ≥0 → ℝ≥0 → ℝ) (_ : Bm2 f) (_ : Bm2 g) (a b : ℝ) : 0 ≤ ∫ d, ∫ m, ∫ w, (a * f (d + m) w + b * g m (d + w)) ^ 2 ∂ex (1 / 3) ∂ex (7 / 4) ∂Mu := pz
  have a := k f g ‹_› ‹_› t (7 / 6); have b := k g f ‹_› ‹_› (6 / 7) t
  --> a : 0 ≤ ∫ (d : ℝ≥0), ∫ (m : ℝ≥0), ∫ (w : ℝ≥0), (t * f (d + m) w + 7 / 6 * g m (d + w)) ^ 2 ∂ex (1 / 3) ∂ex (7 / 4) ∂Mu
  --> b : 0 ≤ ∫ (d : ℝ≥0), ∫ (m : ℝ≥0), ∫ (w : ℝ≥0), (6 / 7 * g (d + m) w + t * f m (d + w)) ^ 2 ∂ex (1 / 3) ∂ex (7 / 4) ∂Mu
  rw [Cf, @ex_split (7 / 8) (7 / 8) (7 / 4) nn nn nn _ fp]
  --> ⊢ 0 ≤ 16 / 7 * Nf f * (t * t) + 2 * (7 / 8 / (7 / 4) * ∫ (d : ℝ≥0), ∫ (m : ℝ≥0), cel true (1 / 3) (fun l r => f (d + m) r * g m l) (d + m) m ∂ex (7 / 4) ∂Mu + 7 / 8 / (7 / 4) * ∫ (d : ℝ≥0), ∫ (m : ℝ≥0), cel true (1 / 3) (fun l r => f m r * g (d + m) l) m (d + m) ∂ex (7 / 4) ∂Mu) * t + 16 / 7 * Nf g
  lin [add_sq, mul_pow, mul_assoc (2 : ℝ), mul_mul_mul_comm _ (f _ _), mul_mul_mul_comm _ (g _ _), mul_comm (g _ _) (f _ _)] at a b
  --> a : 0 ≤ t ^ 2 * ∫ (a : ℝ≥0), ∫ (a_1 : ℝ≥0), ∫ (a_2 : ℝ≥0), f (a + a_1) a_2 ^ 2 ∂ex (1 / 3) ∂ex (7 / 4) ∂Mu + 2 * (t * (7 / 6) * ∫ (a : ℝ≥0), ∫ (a_1 : ℝ≥0), ∫ (a_2 : ℝ≥0), f (a + a_1) a_2 * g a_1 (a + a_2) ∂ex (1 / 3) ∂ex (7 / 4) ∂Mu) + (7 / 6) ^ 2 * ∫ (a : ℝ≥0), ∫ (a_1 : ℝ≥0), ∫ (a_2 : ℝ≥0), g a_1 (a + a_2) ^ 2 ∂ex (1 / 3) ∂ex (7 / 4) ∂Mu
  --> b : 0 ≤ (6 / 7) ^ 2 * ∫ (a : ℝ≥0), ∫ (a_1 : ℝ≥0), ∫ (a_2 : ℝ≥0), g (a + a_1) a_2 ^ 2 ∂ex (1 / 3) ∂ex (7 / 4) ∂Mu + 2 * (6 / 7 * t * ∫ (a : ℝ≥0), ∫ (a_1 : ℝ≥0), ∫ (a_2 : ℝ≥0), f a_1 (a + a_2) * g (a + a_1) a_2 ∂ex (1 / 3) ∂ex (7 / 4) ∂Mu) + t ^ 2 * ∫ (a : ℝ≥0), ∫ (a_1 : ℝ≥0), ∫ (a_2 : ℝ≥0), f a_1 (a + a_2) ^ 2 ∂ex (1 / 3) ∂ex (7 / 4) ∂Mu
  simp [cel, nx, Nf, -one_div]
  --> ⊢ 0 ≤ (16 / 7 * ∫ (x : ℝ≥0), ∫ (s : ℝ≥0), f x s ^ 2 ∂Nu ∂Mu) * (t * t) + 2 * (7 / 8 / (7 / 4) * ∫ (d : ℝ≥0), ∫ (m : ℝ≥0), ∫ (w : ℝ≥0), f (d + m) w * g m (d + w) ∂ex (1 / 3) ∂ex (7 / 4) ∂Mu + 7 / 8 / (7 / 4) * ∫ (d : ℝ≥0), ∫ (m : ℝ≥0), ∫ (w : ℝ≥0), f m (d + w) * g (d + m) w ∂ex (1 / 3) ∂ex (7 / 4) ∂Mu) * t + 16 / 7 * ∫ (x : ℝ≥0), ∫ (s : ℝ≥0), g x s ^ 2 ∂Nu ∂Mu
  linear_combination 3 / 7 * a + 7 / 12 * b + t ^ 2 * Cf_half (f := (f · · ^ 2)) fp (fun _ _ => pz) + Cf_half (f := (g · · ^ 2)) fp fun _ _ => pz
abbrev Vf := Bool → Row → ℝ≥0 → ℝ
namespace Sys
variable (S : Sys Row) {u v : Vf} {a b : ℕ → Sq → ℝ} {N : ℕ} {K K' : ℝ} {i : Row}
def Xf (u : Vf) (i x s) := ∑ j ∈ S.I 1, S.Am 0 i j x * u true j s
def ub (u : Vf) (i) := ∫ s, u false i s ∂Nu
def BB (u v) := ∑ i ∈ S.I 0, S.Pi i * (Cf (S.Xf u i) (S.Xf v i) - ub u i * ub v i)
def U (N : ℕ) (f : Sq → ℝ) : Vf := fun b => S.val b N (sh b 0) f
def rho (N x y) := ∑ i ∈ S.I 0, S.Pi i * (S.Psi N 0 i x * S.Psi N 0 i y)
abbrev BV (u : Vf) := ∀ b i, Bm fun s => u b i s
@[fun_prop] lemma Xf_bm (_ : ∀ b i, Bm fun s => u b i s) (i) : Bm2 (S.Xf u i) := by unfold Xf; /-> ⊢ Bm fun p => ∑ j ∈ S.I 1, S.Am 0 i j p.1 * u true j p.2 -/ fun_prop
lemma U_bm {f} (_ : Bm f) (N) : BV (S.U N f) := by unfold U BV; /-> ⊢ ∀ (b : Bool) (i : Row), Bm fun s => (fun b => S.val b N (sh b 0) f) b i s -/ fun_prop
lemma BB_symm (h : BV u) (k : BV v) : S.BB u v = S.BB v u := by simp only [BB, Cf_symm (S.Xf_bm h _) (S.Xf_bm k _), mul_comm]
lemma piF_eq {f g} (_ : Bm f) (_ : Bm g) : piF (S.rho N) f g = ∑ i ∈ S.I 0, S.Pi i * (ub (S.U N f) i * ub (S.U N g) i) := by
  have this s x w : out false s x w = x := by ext1 n; /-> n : ℕ  ⊢ out false s x w n = x n -/ induction n generalizing x w <;> simp [out, nx, tl, *]
  lin [piF, rho, ub, U, val, this, int_prod, sum_mul, mul_assoc (S.Pi _), mul_mul_mul_comm _ (S.Psi ..)]; /-> ⊢ ∑ x ∈ S.I 0, S.Pi x * ((∫ (a : ℕ → ℝ≥0), S.Psi N 0 x a * f a ∂iid Mu) * ∫ (a : ℕ → ℝ≥0), S.Psi N 0 x a * g a ∂iid Mu) = ∑ x ∈ S.I 0, S.Pi x * ((∫ (x_1 : ℕ → ℝ≥0), S.Psi N (sh false 0) x x_1 * f x_1 ∂iid Mu) * ∫ (x_1 : ℕ → ℝ≥0), S.Psi N (sh false 0) x x_1 * g x_1 ∂iid Mu) -/ rfl
lemma tF_eq {f g} (hf : Bm f) (hg : Bm g) : tF (S.rho (N + 1)) f g - piF (S.rho N) f g = S.BB (S.U N f) (S.U N g) := by
  have e f (_ : Bm f) i x s : S.Xf (S.U N f) i x s = ∫ z, S.Psi (N + 1) 0 i (cons x z) * ∫ w, f (out true s z w) ∂iid (ex 1) ∂iid Mu := by
    lin [Psi, sum_mul, cons_zero, tl_cons, mul_assoc]; /-> ⊢ S.Xf (S.U N f) i x s = ∑ x_1 ∈ S.I (0 + 1), S.Am 0 i x_1 x * ∫ (a : ℕ → ℝ≥0), S.Psi N (0 + 1) x_1 a * ∫ (w : ℕ → ℝ≥0), f (out true s a w) ∂iid (ex 1) ∂iid Mu -/ rfl
  lin [S.piF_eq, BB, mul_sub, sum_sub_distrib, tF, next, rho, sum_mul, mul_assoc (S.Pi _)]; congr! 3
  --> x✝ : Row;  a✝ : x✝ ∈ S.I 0
  --> ⊢ ∫ (a : ((ℕ → ℝ≥0) × (ℕ → ℝ≥0)) × Hook), S.Psi (N + 1) 0 x✝ a.1.1 * S.Psi (N + 1) 0 x✝ a.1.2 * (f (out true (nx true (a.1.2 0) (a.1.1 0) a.2.1) (tl a.1.1) a.2.2.1) * g (out true (nx true (a.1.1 0) (a.1.2 0) a.2.1) (tl a.1.2) a.2.2.2)) ∂PX.prod PH = Cf (S.Xf (S.U N f) x✝) (S.Xf (S.U N g) x✝)
  rw [int_prod fp, int_prod fp, int_cons]; refine congrArg _ (funext fun x => ?_)
  --> x : ℝ≥0  ⊢ (long)
  rw [int_swap, int_cons]; refine congrArg _ (funext fun y => ?_)
  --> y : ℝ≥0  ⊢ (long)
  simp only [cel, e _ hf, e _ hg, ← integral_prod_mul, cons_zero, tl_cons]
  rw [int_swap, int_swap (P := ex _)]; lin [int_prod, mul_mul_mul_comm _ (integral _ _)]
def nu (u) := √(∑ i ∈ S.I 0, (S.Pi i / S.sg 0 i) ^ 2 * (256 / 49 * Nf (S.Xf u i) + ub u i ^ 2))
lemma ub_le (h : Adapt a) (hi : i ∈ S.I 0) : ub (S.U N (a N)) i ^ 2 ≤ cost (S.wt 0) N a :=
  (int_sq (S.U_bm (h N).1 N _ i)).trans ((single_le_sum (f := fun i => ∫ s, S.U N (a N) false i s ^ 2 ∂Nu) (fun _ _ => pz) hi).trans (S.val_le h false N 0))
def nu0 (r : ℝ) := √(∑ i ∈ S.I 0, max ((S.Pi i / S.sg 0 i) ^ 2 - r ^ 2) 0 * (305 / 49) + r ^ 2 * (256 / 49 * ∑ p ∈ range S.m, min 1 (∑ i ∈ S.I 0, ∑ j ∈ S.I 1, S.A 0 i p j ^ 2) + 1))
lemma nu_le (h : Adapt a) (hK : 0 < K) (c : cost (S.wt 0) N a ≤ K ^ 2) (r) : S.nu (S.U N (a N)) ≤ S.nu0 r * K := by
  have m : ∀ b i, _ := S.U_bm (h N).1 N
  --> m : ∀ (b : Bool) (i : Row), Bm fun s => S.U N (a N) b i s
  have := (h N).1
  --> this : Bm (a N)
  have k i : Nf (S.Xf (S.U N (a N)) i) ≤ ∫ s, ∑ p ∈ range S.m, (∑ j ∈ S.I 1, S.A 0 i p j * S.U N (a N) true j s) ^ 2 ∂Nu := by
    rw [Nf, int_swap]; refine int_mono fun s => le_trans ?_ (S.se _)
    --> s : ℝ≥0
    --> ⊢ ∫ (x : ℝ≥0), S.Xf (S.U N (a N)) i x s ^ 2 ∂Mu ≤ ∫ (x : ℝ≥0), (∑ p ∈ range S.m, … * S.e p x) ^ 2 ∂Mu
    simp only [Xf, Am, sum_mul, sum_comm (s := S.I 1), mul_right_comm, le_rfl]
  have e i : (S.Pi i / S.sg 0 i) ^ 2 ≤ max ((S.Pi i / S.sg 0 i) ^ 2 - r ^ 2) 0 + r ^ 2 := sub_le_iff_le_add.1 (le_max_left ..)
  grw [nu, e]; swap; unfold Nf; /-> i : Row;  a✝ : i ∈ S.I 0  ⊢ 0 ≤ 256 / 49 * ∫ (x : ℝ≥0), ∫ (s : ℝ≥0), S.Xf (S.U N (a N)) i x s ^ 2 ∂Nu ∂Mu + ub (S.U N (a N)) i ^ 2 -/ positivity
  --> ⊢ √(∑ i ∈ S.I 0, (max ((S.Pi i / S.sg 0 i) ^ 2 - r ^ 2) 0 + r ^ 2) * (256 / 49 * Nf (S.Xf (S.U N (a N)) i) + ub (S.U N (a N)) i ^ 2)) ≤ S.nu0 r * K
  rw [← Real.sqrt_sq hK.le, nu0, ← Real.sqrt_mul pz]; simp only [add_mul, sum_add_distrib, sum_mul, mul_assoc, ← mul_sum]
  --> ⊢ √(∑ x ∈ S.I 0, max ((S.Pi x / S.sg 0 x) ^ 2 - r ^ 2) 0 * (256 / 49 * Nf (S.Xf (S.U N (a N)) x) + ub (S.U N (a N)) x ^ 2) + r ^ 2 * (256 / 49 * ∑ i ∈ S.I 0, Nf (S.Xf (S.U N (a N)) i) + ∑ x ∈ S.I 0, ub (S.U N (a N)) x ^ 2)) ≤ √(∑ x ∈ S.I 0, max ((S.Pi x / S.sg 0 x) ^ 2 - r ^ 2) 0 * (305 / 49 * K ^ 2) + r ^ 2 * (256 / 49 * ∑ i ∈ range S.m, min 1 (∑ i_1 ∈ S.I 0, ∑ j ∈ S.I 1, S.A 0 i_1 i j ^ 2) * K ^ 2 + 1 * K ^ 2))
  gcongr with i hi; rotate_left
  --> ⊢ ∑ i ∈ S.I 0, Nf (S.Xf (S.U N (a N)) i) ≤ ∑ i ∈ range S.m, min 1 (∑ i_1 ∈ S.I 0, ∑ j ∈ S.I 1, S.A 0 i_1 i j ^ 2) * K ^ 2
  · grw [k, ← c, ← S.val_le h true, ← int_sum _ fp, ← int_sum _ fp, ← sum_mul, ← integral_const_mul]
    --> ⊢ ∫ (x : ℝ≥0), ∑ i ∈ S.I 0, ∑ p ∈ range S.m, (∑ j ∈ S.I 1, S.A 0 i p j * S.U N (a N) true j x) ^ 2 ∂Nu ≤ ∫ (a_1 : ℝ≥0), (∑ i ∈ range S.m, …) * ∑ i ∈ S.I (sh true 0), S.val true N (sh true 0) (a N) i a_1 ^ 2 ∂Nu
    refine int_mono fun s => sum_comm.trans_le ((sum_le_sum fun p hp => ?_).trans (sum_mul ..).ge)
    --> s : ℝ≥0;  p : ℕ;  hp : p ∈ range S.m
    --> ⊢ ∑ x ∈ S.I 0, (∑ j ∈ S.I 1, S.A 0 x p j * S.U N (a N) true j s) ^ 2 ≤ min 1 (∑ i ∈ S.I 0, ∑ j ∈ S.I 1, S.A 0 i p j ^ 2) * ∑ i ∈ S.I (sh true 0), S.val true N (sh true 0) (a N) i s ^ 2
    rw [min_mul_of_nonneg _ _ pz, sum_mul]; refine le_min ?_ (sum_le_sum fun _ _ => sum_mul_sq_le_sq_mul_sq ..)
    --> ⊢ ∑ x ∈ S.I 0, (∑ j ∈ S.I 1, S.A 0 x p j * S.U N (a N) true j s) ^ 2 ≤ 1 * ∑ i ∈ S.I (sh true 0), S.val true N (sh true 0) (a N) i s ^ 2
    simpa [hp, sh, U] using S.right' 0 0 fun q j => if q = p then S.U N (a N) true j s else 0
  --> ⊢ ∑ x ∈ S.I 0, ub (S.U N (a N)) x ^ 2 ≤ 1 * K ^ 2
  · exact (sum_le_sum fun _ _ => int_sq fp).trans ((S.val_le h false N 0).trans (by linarith))
  --> i : Row;  hi : i ∈ S.I 0
  --> ⊢ 256 / 49 * Nf (S.Xf (S.U N (a N)) i) + ub (S.U N (a N)) i ^ 2 ≤ 305 / 49 * K ^ 2
  suffices Nf (S.Xf (S.U N (a N)) i) ≤ K ^ 2 by linarith [S.ub_le (N := N) h hi]
  have r := S.right 0 fun j => if j = i then 1 else 0; simp [hi] at r
  --> e : ∀ (i : Row), (S.Pi i / S.sg 0 i) ^ 2 ≤ max ((S.Pi i / S.sg 0 i) ^ 2 - r✝ ^ 2) 0 + r✝ ^ 2
  --> r : (S.u 0 * S.M 0 i) ^ 2 + ∑ x ∈ S.I 1, ∑ x_1 ∈ range S.m, S.A 0 i x_1 x ^ 2 ≤ 1
  grw [← c, ← S.val_le h true, k, ← int_sum _ fp]
  --> ⊢ ∫ (s : ℝ≥0), ∑ p ∈ range S.m, (∑ j ∈ S.I 1, S.A 0 i p j * S.U N (a N) true j s) ^ 2 ∂Nu ≤ ∫ (x : ℝ≥0), ∑ i ∈ S.I (sh true 0), S.val true N (sh true 0) (a N) i x ^ 2 ∂Nu
  refine int_mono fun s => ?_
  --> s : ℝ≥0  ⊢ … ≤ ∑ i ∈ S.I (sh true 0), S.val true N (sh true 0) (a N) i s ^ 2
  · grw [sum_mul_sq_le_sq_mul_sq, ← sum_mul, sum_comm]; /-> ⊢ (∑ y ∈ S.I 1, ∑ x ∈ range S.m, S.A 0 i x y ^ 2) * ∑ i ∈ S.I 1, S.U N (a N) true i s ^ 2 ≤ … -/ exact mul_le_of_le_one_left pz (le_of_add_le_of_nonneg_right r pz)
lemma repr (m : ∀ b i, Bm fun s => u b i s) : ∃ Λ, BV Λ ∧ (∀ b, S.Ap (.dirac ()) (sh b 0) (S.nu u) fun i _ => Λ b i) ∧
    ∀ v, BV v → ∑ b, ∑ i ∈ S.I (sh b 0), ∫ s, Λ b i s * v b i s ∂Nu = S.BB u v := by
  obtain ⟨Λ, n, e⟩ : ∃ Λ : Row → ℝ≥0 → ℝ, (∀ i, Bm fun s => Λ i s) ∧ ∀ v : Vf, (∀ b i, Bm fun s => v b i s) →
      ∑ i ∈ S.I 1, ∫ s, Λ i s * v true i s ∂Nu = ∑ i ∈ S.I 0, S.Pi i * Cf (S.Xf u i) (S.Xf v i) := by
    refine ⟨fun j s => ∑ i ∈ S.I 0, S.Pi i * ∑ k ∈ S.I 1, ∫ r, cen (fun x y => S.Am 0 i k x * S.Am 0 i j y) s r * u true k r ∂Nu, fp, fun v _ => ?_⟩
    --> v : Vf;  x✝ : ∀ (b : Bool) (i : Row), Bm fun s => v b i s
    --> ⊢ ∑ i ∈ S.I 1, ∫ (s : ℝ≥0), (fun j s => ∑ i ∈ S.I 0, S.Pi i * ∑ k ∈ S.I 1, ∫ (r : ℝ≥0), cen (fun x y => S.Am 0 i k x * S.Am 0 i j y) s r * u true k r ∂Nu) i s * v true i s ∂Nu = …
    lin [sum_mul, mul_assoc]; rw [sum_comm]; simp only [← mul_sum]; congr! 2
    --> x✝ : Row;  a✝ : x✝ ∈ S.I 0
    --> ⊢ ∑ i ∈ S.I 1, ∑ i_1 ∈ S.I 1, ∫ (x : ℝ≥0), (∫ (r : ℝ≥0), cen (fun x y => S.Am 0 x✝ i_1 x * S.Am 0 x✝ i y) x r * u true i_1 r ∂Nu) * v true i x ∂Nu = Cf (S.Xf u x✝) (S.Xf v x✝)
    lin [Cf, cel, Xf, sum_mul_sum]; rw [sum_comm]; congr! 2
    --> a✝² : x✝² ∈ S.I 0;  a✝¹ : x✝¹ ∈ S.I 1;  a✝ : x✝ ∈ S.I 1
    --> ⊢ ∫ (x : ℝ≥0), (∫ (r : ℝ≥0), cen (fun x y => S.Am 0 x✝² x✝¹ x * S.Am 0 x✝² x✝ y) x r * u true x✝¹ r ∂Nu) * v true x✝ x ∂Nu = ∫ (x : ℝ≥0), ∫ (x_1 : ℝ≥0), ∫ (x_2 : ℝ≥0), S.Am 0 x✝² x✝¹ x * u true x✝¹ (nx true x_1 x x_2) * (S.Am 0 x✝² x✝ x_1 * v true x✝ (nx true x x_1 x_2)) ∂ex (1 / 3) ∂Mu ∂Mu
    simp only [← integral_mul_const, mul_assoc]; rw [← cen_dual]; simp only [cel, ← integral_const_mul]; congr! 6; /-> a✝² : x✝⁵ ∈ S.I 0;  a✝¹ : x✝⁴ ∈ S.I 1;  a✝ : x✝³ ∈ S.I 1;  x✝² x✝¹ x✝ : ℝ≥0  ⊢ S.Am 0 x✝⁵ x✝⁴ x✝² * S.Am 0 x✝⁵ x✝³ x✝¹ * (u true x✝⁴ (nx true x✝¹ x✝² x✝) * v true x✝³ (nx true x✝² x✝¹ x✝)) = S.Am 0 x✝⁵ x✝⁴ x✝² * (u true x✝⁴ (nx true x✝¹ x✝² x✝) * (S.Am 0 x✝⁵ x✝³ x✝¹ * v true x✝³ (nx true x✝² x✝¹ x✝))) -/ ring
  have p i (h : i ∈ S.I 0) : S.Pi i = S.Pi i / S.sg 0 i * S.sg 0 i := (div_mul_cancel_of_imp fun z => by simpa [z] using S.pi i h).symm
  refine ⟨fun b i s => if b then Λ i s else -(S.Pi i * ub u i), by unfold BV; fun_prop, fun b y => ?_, fun v h => ?_⟩; swap
  --> v : Vf;  h : BV v
  --> ⊢ ∑ b, ∑ i ∈ S.I (sh b 0), ∫ (s : ℝ≥0), (fun b i s => if b = true then Λ i s else -(S.Pi i * ub u i)) b i s * v b i s ∂Nu = S.BB u v
  · simp [-one_div, sh, e v h, BB, mul_sub, integral_neg, integral_const_mul, ub, mul_assoc]; /-> ⊢ ∑ i ∈ S.I 0, S.Pi i * Cf (S.Xf u i) (S.Xf v i) + -∑ x ∈ S.I 0, S.Pi x * ((∫ (s : ℝ≥0), u false x s ∂Nu) * ∫ (a : ℝ≥0), v false x a ∂Nu) = ∑ x ∈ S.I 0, S.Pi x * Cf (S.Xf u x) (S.Xf v x) - ∑ x ∈ S.I 0, S.Pi x * ((∫ (s : ℝ≥0), u false x s ∂Nu) * ∫ (s : ℝ≥0), v false x s ∂Nu) -/ rfl
  --> b : Bool;  y : Row → ℝ
  --> ⊢ ∫ (z : Unit), ∫ (s : ℝ≥0), (∑ i ∈ S.I (sh b 0), y i * (fun i x => (fun b i s => if b = true then Λ i s else -(S.Pi i * ub u i)) b i) i z s) ^ 2 ∂Nu ∂Measure.dirac () ≤ (S.nu u * S.sn (sh b 0) y) ^ 2
  have N0 f : 0 ≤ Nf f := by unfold Nf; /-> ⊢ 0 ≤ ∫ (x : ℝ≥0), ∫ (s : ℝ≥0), f x s ^ 2 ∂Nu ∂Mu -/ positivity
  rw [int_const, mul_pow, nu, Real.sq_sqrt (by unfold Nf; positivity), sn_sq]; cases b <;> dsimp [sh]
  --> ⊢ ∫ (s : ℝ≥0), (∑ i ∈ S.I 0, y i * -(S.Pi i * ub u i)) ^ 2 ∂Nu ≤ (∑ i ∈ S.I 0, (S.Pi i / S.sg 0 i) ^ 2 * (256 / 49 * Nf (S.Xf u i) + ub u i ^ 2)) * ∑ i ∈ S.I 0, (S.sg 0 i * y i) ^ 2
  · rw [int_const]; refine sum_sq_le_sum_mul_sum_of_sq_le_mul _ (fun _ _ => by unfold Nf; positivity) (fun _ _ => pz) fun i h => ?_
    --> i : Row;  h : i ∈ S.I 0  ⊢ (y i * -(S.Pi i * ub u i)) ^ 2 ≤ … * (S.sg 0 i * y i) ^ 2
    nth_rw 1 [p i h]; grw [← N0]; /-> ⊢ (y i * -(S.Pi i / S.sg 0 i * S.sg 0 i * ub u i)) ^ 2 ≤ (S.Pi i / S.sg 0 i) ^ 2 * (256 / 49 * 0 + ub u i ^ 2) * (S.sg 0 i * y i) ^ 2 -/ linarith
  --> ⊢ ∫ (s : ℝ≥0), (∑ i ∈ S.I 1, y i * Λ i s) ^ 2 ∂Nu ≤ (∑ i ∈ S.I 0, (S.Pi i / S.sg 0 i) ^ 2 * (256 / 49 * Nf (S.Xf u i) + ub u i ^ 2)) * ∑ i ∈ S.I 1, (S.sg 1 i * y i) ^ 2
  grw [← S.left 0 pz]; swap; unfold Nf; /-> ⊢ 0 ≤ ∑ i ∈ S.I 0, (S.Pi i / S.sg 0 i) ^ 2 * (256 / 49 * ∫ (x : ℝ≥0), ∫ (s : ℝ≥0), S.Xf u i x s ^ 2 ∂Nu ∂Mu + ub u i ^ 2) -/ positivity
  --> ⊢ … ≤ … * ∑ p ∈ range S.m, ∑ i ∈ S.I 0, (S.sg 0 i * ∑ j ∈ S.I (0 + 1), y j * S.A 0 i p j) ^ 2
  rw [sum_comm]; grw [← S.se _]; swap; unfold Nf; positivity
  --> ⊢ … ≤ … * ∑ y_1 ∈ S.I 0, ∫ (x : ℝ≥0), (∑ p ∈ range S.m, (S.sg 0 y_1 * ∑ j ∈ S.I (0 + 1), y j * S.A 0 y_1 p j) * S.e p x) ^ 2 ∂Mu
  refine le_of_sq ?_ (by unfold Nf; /-> ⊢ 0 ≤ (∑ i ∈ S.I 0, (S.Pi i / S.sg 0 i) ^ 2 * (256 / 49 * ∫ (x : ℝ≥0), ∫ (s : ℝ≥0), S.Xf u i x s ^ 2 ∂Nu ∂Mu + ub u i ^ 2)) * … -/ positivity)
  --> ⊢ (∫ (s : ℝ≥0), (∑ i ∈ S.I 1, y i * Λ i s) ^ 2 ∂Nu) ^ 2 ≤ (∫ (s : ℝ≥0), (∑ i ∈ S.I 1, y i * Λ i s) ^ 2 ∂Nu) * (… * …)
  have := e (fun _ j s => y j * ∑ i ∈ S.I 1, y i * Λ i s) fp
  --> this : ∑ i ∈ S.I 1, ∫ (s : ℝ≥0), Λ i s * (y i * ∑ i ∈ S.I 1, y i * Λ i s) ∂Nu = ∑ i ∈ S.I 0, S.Pi i * Cf (S.Xf u i) (S.Xf (fun x j s => y j * ∑ i ∈ S.I 1, y i * Λ i s) i)
  rw [← int_sum _ fp] at this; simp only [← mul_assoc, ← sum_mul, mul_comm (Λ _ _) (y _), ← sq] at this
  --> this : ∫ (x : ℝ≥0), (∑ i ∈ S.I 1, y i * Λ i x) ^ 2 ∂Nu = …
  nth_rw 1 [this]; rw [mul_left_comm, mul_sum]
  --> ⊢ (∑ i ∈ S.I 0, S.Pi i * Cf (S.Xf u i) (S.Xf (fun x j s => y j * ∑ i ∈ S.I 1, y i * Λ i s) i)) ^ 2 ≤ … * ∑ i ∈ S.I 0, (∫ (s : ℝ≥0), (∑ i ∈ S.I 1, y i * Λ i s) ^ 2 ∂Nu) * ∫ (x : ℝ≥0), (∑ p ∈ range S.m, (S.sg 0 i * ∑ j ∈ S.I (0 + 1), y j * S.A 0 i p j) * S.e p x) ^ 2 ∂Mu
  refine sum_sq_le_sum_mul_sum_of_sq_le_mul _ (fun _ _ => by unfold Nf; positivity) (fun _ _ => pz) fun i h => ?_
  --> i : Row;  h : i ∈ S.I 0  ⊢ (S.Pi i * …) ^ 2 ≤ … * (… * …)
  nth_rw 1 [p i h]; grw [mul_pow, Cf_sq fp fp, ← sq_nonneg (ub u i)]; generalize Nf (S.Xf u i) = z
  --> z : ℝ
  --> ⊢ (S.Pi i / S.sg 0 i * S.sg 0 i) ^ 2 * (16 / 7 * z * (16 / 7 * Nf …)) ≤ (S.Pi i / S.sg 0 i) ^ 2 * (256 / 49 * z + 0) * …
  lin [Nf, Xf, ← mul_assoc (S.Am ..), ← sum_mul, mul_pow]
  --> ⊢ (S.Pi i / S.sg 0 i) ^ 2 * S.sg 0 i ^ 2 * (16 / 7 * z * (16 / 7 * ((∫ (a : ℝ≥0), (∑ i_1 ∈ S.I 1, S.Am 0 i i_1 a * y i_1) ^ 2 ∂Mu) * ∫ (a : ℝ≥0), (∑ i ∈ S.I 1, y i * Λ i a) ^ 2 ∂Nu))) ≤ …
  lin [mul_assoc (S.sg 0 i), ← mul_sum, mul_pow]
  --> ⊢ … ≤ … * (… * (S.sg 0 i ^ 2 * ∫ (a : ℝ≥0), (∑ i_1 ∈ range S.m, (∑ j ∈ S.I (0 + 1), y j * S.A 0 i i_1 j) * S.e i_1 a) ^ 2 ∂Mu))
  simp only [Am, sum_mul, sum_comm (s := S.I 1), mul_rotate (y _)]; /-> ⊢ … * (16 / 7 * z * (16 / 7 * ((∫ (a : ℝ≥0), (∑ y_1 ∈ range S.m, ∑ x ∈ S.I 1, S.A 0 i y_1 x * S.e y_1 a * y x) ^ 2 ∂Mu) * …))) ≤ … * (… * (S.sg 0 i ^ 2 * ∫ (a : ℝ≥0), (∑ x ∈ range S.m, ∑ x_1 ∈ S.I (0 + 1), S.A 0 i x x_1 * S.e x a * y x_1) ^ 2 ∂Mu)) -/ linarith
def uE (E : Env) : Vf := fun b i s => ∑ a ∈ range S.ms, E b i a * S.F a s
lemma uE_bm (E) : BV (S.uE E) := by unfold uE BV; /-> ⊢ ∀ (b : Bool) (i : Row), Bm fun s => (fun b i s => ∑ a ∈ range S.ms, E b i a * S.F a s) b i s -/ fun_prop
def XE (E : Env) (i p a) := ∑ j ∈ S.I 1, S.A 0 i p j * E true j a
lemma Xf_uE (E) : S.Xf (S.uE E) i = fun x s => ∑ p ∈ range S.m, (∑ a ∈ range S.ms, S.XE E i p a * S.F a s) * S.e p x := by
  ext; simp only [Xf, XE, uE, Am, sum_mul_sum]; simp only [sum_mul, sum_comm (s := S.I 1)]; congr! 3; /-> x✝⁴ x✝³ : ℝ≥0;  x✝² : ℕ;  a✝² : x✝² ∈ range S.m;  x✝¹ : ℕ;  a✝¹ : x✝¹ ∈ range S.ms;  a✝ : x✝ ∈ S.I 1  ⊢ S.A 0 i x✝² x✝ * S.e x✝² x✝⁴ * (E true x✝ x✝¹ * S.F x✝¹ x✝³) = S.A 0 i x✝² x✝ * E true x✝ x✝¹ * S.F x✝¹ x✝³ * S.e x✝² x✝⁴ -/ ring
def mix (d : ℕ) (z : ℕ → ℝ) (E : ℕ → Env) : Env := fun b i a => ∑ c ∈ range d, z c * E c b i a
lemma uE_mix (d z E b i s) : S.uE (mix d z E) b i s = ∑ c ∈ range d, z c * S.uE (E c) b i s := by
  simp only [uE, mix, sum_mul, mul_sum, mul_assoc]; /-> ⊢ ∑ a ∈ range S.ms, ∑ x ∈ range d, z x * (E x b i a * S.F a s) = ∑ c ∈ range d, ∑ i_1 ∈ range S.ms, z c * (E c b i i_1 * S.F i_1 s) -/ exact sum_comm
lemma BB_mix (h : BV u) (d z E) : S.BB u (S.uE (mix d z E)) = ∑ c ∈ range d, z c * S.BB u (S.uE (E c)) := by
  obtain ⟨Λ, m, -, e⟩ := S.repr h
  --> Λ : Vf;  m : BV Λ
  --> e : ∀ (v : Vf), BV v → ∑ b, ∑ i ∈ S.I (sh b 0), ∫ (s : ℝ≥0), Λ b i s * v b i s ∂Nu = S.BB u v
  have := S.uE_bm; unfold BV at m this
  --> m : ∀ (b : Bool) (i : Row), Bm fun s => Λ b i s
  --> this : ∀ (E : Env) (b : Bool) (i : Row), Bm fun s => S.uE E b i s
  lin [← e _ (S.uE_bm _), uE_mix, mul_sum, mul_left_comm _ (z _), sum_comm (s := range d)]
def Gm (E E' : Env) := ∑ i ∈ S.I 0, (S.Pi i / S.sg 0 i) ^ 2 *
  (256 / 49 * ∑ p ∈ range S.m, ∑ a ∈ range S.ms, S.XE E i p a * S.XE E' i p a + ub (S.uE E) i * ub (S.uE E') i)
lemma nu_mix (d z E) : S.nu (S.uE (mix d z E)) ≤ √(∑ e ∈ range d, z e * ∑ c ∈ range d, z c * S.Gm (E e) (E c)) := by
  have := S.uE_bm; unfold BV at this
  --> this : ∀ (E : Env) (b : Bool) (i : Row), Bm fun s => S.uE E b i s
  refine Real.sqrt_le_sqrt (le_trans (b := S.Gm (mix d z E) (mix d z E)) ?_ (le_of_eq ?_))
  --> ⊢ ∑ i ∈ S.I 0, (S.Pi i / S.sg 0 i) ^ 2 * (256 / 49 * Nf (S.Xf (S.uE (mix d z E)) i) + ub (S.uE (mix d z E)) i ^ 2) ≤ S.Gm (mix d z E) (mix d z E)
  · simp only [Gm, ← sq]; gcongr; rw [Nf, int_swap, Xf_uE]; refine (int_mono fun _ => S.se _).trans ?_
    --> i : Row;  a✝ : i ∈ S.I 0
    --> ⊢ ∫ (x : ℝ≥0), ∑ p ∈ range S.m, (∑ a ∈ range S.ms, S.XE (mix d z E) i p a * S.F a x) ^ 2 ∂Nu ≤ ∑ x ∈ range S.m, ∑ x_1 ∈ range S.ms, S.XE (mix d z E) i x x_1 ^ 2
    lin []; /-> ⊢ ∑ i_1 ∈ range S.m, ∫ (x : ℝ≥0), (∑ a ∈ range S.ms, S.XE (mix d z E) i i_1 a * S.F a x) ^ 2 ∂Nu ≤ … -/ grw [S.sF _]
  --> ⊢ S.Gm (mix d z E) (mix d z E) = ∑ e ∈ range d, z e * ∑ c ∈ range d, z c * S.Gm (E e) (E c)
  · have a i p a : S.XE (mix d z E) i p a = ∑ c ∈ range d, z c * S.XE (E c) i p a := by
      simp only [XE, mix, mul_sum, sum_comm (s := range d), mul_left_comm]
    lin [Gm, a, ub, uE_mix]; simp only [sum_mul_sum]; simp only [mul_sum, ← sum_product' (range d) (range d)]
    simp only [sum_comm (t := range d ×ˢ range d), mul_sum, ← sum_add_distrib]
    congr! 2; simp only [mul_mul_mul_comm (z _) _ (z _), ← mul_sum]; /-> x✝¹ : ℕ × ℕ;  a✝¹ : x✝¹ ∈ range d ×ˢ range d;  x✝ : Row;  a✝ : x✝ ∈ S.I 0  ⊢ (long) -/ ring
variable {S} {W : S.Loc} {G : Rnd S.m} (T T' : Sweep W G)
lemma sweep (m : BV u) (h : Adapt a) (hK : 0 < K) (c : cost (S.wt 0) N a ≤ K ^ 2) (x) : G.Has (T.p S.L) (T.p 0) x
    (fun y => n2 G.d (fun e => S.BB u (S.uE (T.E 0 y e))) + S.nu u * T.tot 0 y) (G.θ * |S.BB u (S.U N (a N)) / K|) := by
  obtain ⟨Λ, m, p, e⟩ := S.repr m; unfold BV at m
  --> Λ : Vf;  m : ∀ (b : Bool) (i : Row), Bm fun s => Λ b i s
  --> p : ∀ (b : Bool), S.Ap (Measure.dirac ()) (sh b 0) (S.nu u) fun i x => Λ b i
  --> e : ∀ (v : Vf), BV v → ∑ b, ∑ i ∈ S.I (sh b 0), ∫ (s : ℝ≥0), Λ b i s * v b i s ∂Nu = S.BB u v
  have n n := (h n).1
  --> n : ∀ (n : ℕ), Bm (a n)
  have θ := G.θ0
  --> θ : 0 < G.θ
  obtain ⟨l, Z, r, s, t⟩ := S.run (machine T (Real.sqrt_nonneg _) x) (Real.sqrt_nonneg _) (S.BB u (S.U N (a N)) / K ^ 2) S.L.zero_le N _ (fun _ => a) fp p (fun _ => h) fp
  --> l : T.p S.L ≤ T.p 0;  Z : (ℕ → Draw) → ℝ
  --> r : Cert (iid law) G.t Z (G.θ * √(∫ (z : Unit), 2 * (S.BB u (S.U N (a N)) / K ^ 2) * ∑ b, ∑ i ∈ S.I (sh b 0), ∫ (s : ℝ≥0), Λ b i s * S.val b N (sh b 0) (a N) i s ∂Nu - (S.BB u (S.U N (a N)) / K ^ 2) ^ 2 * cost (S.wt 0) N a ∂Measure.dirac ()))
  --> s : ∀ (y y' : ℕ → Draw), (∀ (i : ℕ), T.p S.L ≤ i → i < T.p 0 → y i = y' i) → Z y = Z y'
  --> t : ∀ (y : Om), G.good y → G.Agr (T.p S.L) x y → Z y ≤ (fun y => (n2 (G.dk 0) fun e => ‖S.LC 0 (fun b => S.ell (Measure.dirac ()) fun i x => Λ b i) (T.E 0 y e)‖) + √(∑ i ∈ S.I 0, (S.Pi i / S.sg 0 i) ^ 2 * (256 / 49 * Nf (S.Xf u i) + ub u i ^ 2)) * T.tot 0 y) y
  refine ⟨l, Z, r.mono (fun _ => le_rfl) ?_ pz r.m, s, fun y g a => (t y g a).trans ?_⟩
  --> ⊢ G.θ * |S.BB u (S.U N (a N)) / K| ≤ G.θ * √(∫ (z : Unit), 2 * (S.BB u (S.U N (a N)) / K ^ 2) * ∑ b, ∑ i ∈ S.I (sh b 0), ∫ (s : ℝ≥0), Λ b i s * S.val b N (sh b 0) (a N) i s ∂Nu - (S.BB u (S.U N (a N)) / K ^ 2) ^ 2 * cost (S.wt 0) N a ∂Measure.dirac ())
  · gcongr; apply Real.abs_le_sqrt; erw [int_const, e _ (S.U_bm (n N) N)]; grw [c]; field_simp; /-> ⊢ S.BB u (S.U N (a N)) ^ 2 ≤ S.BB u (S.U N (a N)) ^ 2 * (2 - 1) -/ linarith
  --> h : Adapt a✝;  c : cost (S.wt 0) N a✝ ≤ K ^ 2;  n : ∀ (n : ℕ), Bm (a✝ n)
  --> r : Cert (iid law) G.t Z (G.θ * √(∫ (z : Unit), 2 * (S.BB u (S.U N (a✝ N)) / K ^ 2) * ∑ b, ∑ i ∈ S.I (sh b 0), ∫ (s : ℝ≥0), Λ b i s * S.val b N (sh b 0) (a✝ N) i s ∂Nu - (S.BB u (S.U N (a✝ N)) / K ^ 2) ^ 2 * cost (S.wt 0) N a✝ ∂Measure.dirac ()))
  --> y : Om;  g : G.good y;  a : G.Agr (T.p S.L) x y
  --> ⊢ (fun y => (n2 (G.dk 0) fun e => ‖S.LC 0 (fun b => S.ell (Measure.dirac ()) fun i x => Λ b i) (T.E 0 y e)‖) + √(∑ i ∈ S.I 0, (S.Pi i / S.sg 0 i) ^ 2 * (256 / 49 * Nf (S.Xf u i) + ub u i ^ 2)) * T.tot 0 y) y ≤ … y
  · refine add_le_add (Real.sqrt_le_sqrt (sum_le_sum fun _ _ => ?_)) le_rfl
    --> x✝ : x✝¹ ∈ range (G.dk 0)  ⊢ (fun e => …) x✝¹ ^ 2 ≤ (fun e => S.BB u (S.uE (T.E 0 y e))) x✝¹ ^ 2
    lin [LC, lc, ell, toL_smul, toL_sum', norm_toL, ← e _ (S.uE_bm _), uE, mul_sum, mul_left_comm (Λ _ _ _), sum_comm (s := range _), le_rfl]
def Out (y : Om) (o : ℝ) := ∃ r, ∀ z : ℕ → ℝ, ∑ c ∈ range G.d, z c ^ 2 ≤ 1 → n2 G.d (fun e => ∑ c ∈ range G.d, z c * S.BB (S.uE (T'.E 0 y e)) (S.uE (T.E 0 y c))) +
  √(∑ e ∈ range G.d, z e * ∑ c ∈ range G.d, z c * S.Gm (T.E 0 y e) (T.E 0 y c)) * T'.tot 0 y + G.θ * S.nu0 r * T.tot 0 y ≤ o
variable {o : Om → ℝ} (p0 : T.p S.L = 0) (p1 : T'.p S.L = T.p 0) (ho : ∀ y, G.good y → Out T T' y (o y))
include p0 p1 ho
lemma sweeps (ha : Adapt a) (hb : Adapt b) (c : √(cost (S.wt 0) N a) < K') (c' : √(cost (S.wt 0) N b) < K) :
    ∃ Z, Cert (iid law) G.t Z (G.θ / K' * (G.θ * |S.BB (S.U N (a N)) (S.U N (b N)) / K|)) ∧ ∀ y, G.good y → Z y ≤ o y := by
  have k' := (Real.sqrt_nonneg _).trans_lt c; have k := (Real.sqrt_nonneg _).trans_lt c'; have θ := G.θ0
  --> k' : 0 < K';  k : 0 < K;  θ : 0 < G.θ
  rw [Real.sqrt_lt' ‹_›] at c c'
  --> c : cost (S.wt 0) N a < K' ^ 2;  c' : cost (S.wt 0) N b < K ^ 2
  have m := S.U_bm (ha N).1 N
  --> m : BV (S.U N (a N))
  refine (G.bind (hi := T'.p 0) (Y' := o) (sweep T m hb k c'.le 0) (G.θ / K' * ·) (fun Z h => ?_) fun x => ?_).2.imp
    fun Z h => ⟨h.1, fun y g => h.2.2 y g (by simp [p0, Rnd.Agr])⟩
  --> Z : (ℕ → Draw) → ℝ;  h : Cert (iid law) G.t Z (G.θ * |S.BB (S.U N (a N)) (S.U N (b N)) / K|)
  --> ⊢ Cert (iid law) G.t (fun y => G.θ / K' * Z y) (G.θ / K' * (G.θ * |S.BB (S.U N (a N)) (S.U N (b N)) / K|))
  · have r : 0 < G.θ / K' := pz
    exact ⟨h.t0, h.m.const_mul _, by simp [r, h.z0], by simp [r, h.c0], by
      --> ⊢ 0 < G.θ / K' * … → ∫⁻ (x : ℕ → Draw), ph G.t (G.θ / K' * (G.θ * |S.BB (S.U N (a N)) (S.U N (b N)) / K|)) (G.θ / K' * Z x) ∂iid law ≤ 1
      simpa [r, ph, ENNReal.ofReal_mul r.le, ENNReal.mul_div_mul_left] using h.le⟩
  --> x : Om
  --> ⊢ ∃ V W_1, G.Has (T.p 0) (T'.p 0) x W_1 V ∧ ∀ (y : Om) (z : ℝ), G.good y → G.Agr (T.p 0) x y → 0 ≤ z → z ≤ (n2 G.d fun e => S.BB (S.U N (a N)) (S.uE (T.E 0 y e))) + S.nu (S.U N (a N)) * T.tot 0 y → W_1 y + max (G.θ / K' * z - V) 0 ≤ o y
  let v e := S.BB (S.U N (a N)) (S.uE (T.E 0 x e))
  have z1 : ∑ e ∈ range G.d, (v e / n2 G.d v) ^ 2 ≤ 1 := by simp only [div_pow, ← sum_div, n2_sq, div_self_le_one]
  have z2 : ∑ e ∈ range G.d, v e / n2 G.d v * v e = n2 G.d v := by simp only [div_mul_eq_mul_div, ← sq, ← sum_div, ← n2_sq]; /-> ⊢ n2 G.d v ^ 2 / n2 G.d v = n2 G.d v -/ simp [sq]
  refine ⟨_, _, p1 ▸ sweep T' (S.uE_bm (mix G.d (v · / n2 G.d v) (T.E 0 x))) ha k' c.le x, fun y z g e _ hz => ?_⟩
  --> y : Om;  z : ℝ;  g : G.good y;  e : G.Agr (T.p 0) x y;  x✝ : 0 ≤ z
  --> hz : z ≤ (n2 G.d fun e => S.BB (S.U N (a N)) (S.uE (T.E 0 y e))) + S.nu (S.U N (a N)) * T.tot 0 y
  --> ⊢ (n2 G.d fun e => S.BB (S.uE (mix G.d (fun x => v x / n2 G.d v) (T.E 0 x))) (S.uE (T'.E 0 y e))) + S.nu (S.uE (mix G.d (fun x => v x / n2 G.d v) (T.E 0 x))) * T'.tot 0 y + max (G.θ / K' * z - G.θ * |S.BB (S.uE (mix G.d (fun x => v x / n2 G.d v) (T.E 0 x))) (S.U N (a N)) / K'|) 0 ≤ o y
  have t := tot0 T 0 g; have t' := tot0 T' 0 g
  --> t : 0 ≤ T.tot 0 y;  t' : 0 ≤ T'.tot 0 y
  replace e := T.dep 0 pz x y e
  --> e : T.E 0 x = T.E 0 y
  obtain ⟨r, ho⟩ := ho y g
  --> r : ℝ
  --> ho : ∀ (z : ℕ → ℝ), ∑ c ∈ range G.d, z c ^ 2 ≤ 1 → (n2 G.d fun e => ∑ c ∈ range G.d, z c * S.BB (S.uE (T'.E 0 y e)) (S.uE (T.E 0 y c))) + √(∑ e ∈ range G.d, z e * ∑ c ∈ range G.d, z c * S.Gm (T.E 0 y e) (T.E 0 y c)) * T'.tot 0 y + G.θ * S.nu0 r * T.tot 0 y ≤ o y
  have : 0 ≤ S.nu0 r := Real.sqrt_nonneg _
  grw [← ho _ z1, S.nu_mix]; simp only [S.BB_symm (S.uE_bm (mix _ _ _)) m, S.BB_symm (S.uE_bm (mix _ _ _)) (S.uE_bm (T'.E _ _ _)), S.BB_mix m, S.BB_mix (S.uE_bm _), ← e]
  gcongr; refine max_le ?_ pz
  --> ⊢ G.θ / K' * z - G.θ * |(∑ c ∈ range G.d, v c / n2 G.d v * S.BB (S.U N (a N)) (S.uE (T.E 0 x c))) / K'| ≤ G.θ * S.nu0 r * T.tot 0 y
  grw [hz, S.nu_le ha k' c.le r, z2, ← le_abs_self, ← e]; field_simp; /-> ⊢ (n2 G.d fun e => S.BB (S.U N (a N)) (S.uE (T.E 0 x e))) + K' * S.nu0 r * T.tot 0 y - n2 G.d v ≤ K' * S.nu0 r * T.tot 0 y -/ linarith
theorem bounds {Y} {H B z lo hi m r : ℝ} {K} {np : ℕ} (n0 : 0 < np) {p : Draw → Prop} (hY : Cert law (np * G.t) Y H) (H0 : 0 < H) (hH : ∀ N ≥ K, HBd (S.wt 0) N H)
    (hp : 1 / 10 ^ 9 < law.real {d | p d}) (hz : 0 < z) (hB : 0 < B) (e : (10 ^ 9 : ℝ).log ≤ ((G.θ ^ 2 * B) ^ np / z).log * G.t)
    (h : ∀ d, p d → (∀ i < np, G.good (part (part d i))) ∧ (∏ i ∈ range np, o (part (part d i))) * Y (part d np) ^ np ≤ z)
    (hm : m = ∑ i ∈ S.I 0, S.Pi i * S.M 0 i ^ 2) (m0 : 0 < m) (φ : Row → ℝ≥0 → ℝ) (hφ : φ = fun i x => ∑ j ∈ S.I 1, S.Am 0 i j x * S.M 1 j)
    (hr : r = ∑ i ∈ S.I 0, S.Pi i * ∫ x, φ i x * ∫ y, φ i y * (max (x : ℝ) y + 3) ∂Mu ∂Mu)
    (l0 : 0 < lo) (l1 : m * lo ≤ r - B) (h1 : r + B ≤ m * hi) : 1 / hi ≤ value ∧ value ≤ 1 / lo := by
  have θ := G.θ0
  --> θ : 0 < G.θ
  refine (growth (ρ := S.rho) (m := m) (r := r) (R := B / H) (R0 := ∑ i ∈ S.I 0, |S.Pi i|) (S.wt_pos 0) pz pz (by unfold rho; /-> ⊢ ∀ (N : ℕ), Bm fun z => ∑ i ∈ S.I 0, S.Pi i * (S.Psi N 0 i z.1 * S.Psi N 0 i z.2) -/ fun_prop)
    (fun N => ?_) (fun N => ?_) (fun N a b ha hb => ?_) (fun N a b ha hb => ?_) hH).elim fun C h => value_bounds (C := C / m) l0 (by nlinarith) fun N => ?_
  --> N : ℕ  ⊢ ∫ (z : (ℕ → ℝ≥0) × (ℕ → ℝ≥0)), S.rho N z.1 z.2 ∂PX = m
  · lin [rho, int_prod, hm]; congr! 2 with i h; /-> i : Row;  h : i ∈ S.I 0  ⊢ (∫ (a : ℕ → ℝ≥0), S.Psi N 0 i a ∂iid Mu) * ∫ (a : ℕ → ℝ≥0), S.Psi N 0 i a ∂iid Mu = S.M 0 i ^ 2 -/ rw [S.Psi_int _ h, sq]
  --> N : ℕ  ⊢ ∫ (z : (ℕ → ℝ≥0) × (ℕ → ℝ≥0)), S.rho (N + 1) z.1 z.2 * (max ↑(z.1 0) ↑(z.2 0) + 3) ∂PX = r
  · have I {Z} [MeasurableSpace Z] {P : Measure Z} [IsFiniteMeasure P] {f : Z → ℝ} (h : Integrable f P) :
        Integrable (fun z => max (f z.1) (f z.2) + 3) (P.prod P) := ((h.comp_fst _).sup (h.comp_snd _)).add (integrable_const _)
    have x := @ex_int (7 / 8) nn
    --> x : Integrable (fun x => ↑x) Mu
    have y := I (@lin_id (7 / 8) nn 0)
    --> I : ∀ {Z : Type} [inst : MeasurableSpace Z] {P : Measure Z} [IsFiniteMeasure P] {f : Z → ℝ}, …
    --> y : Integrable (fun z => max ↑((fun x => x) z.1 0) ↑((fun x => x) z.2 0) + 3) ((iid Mu).prod (iid Mu))
    have k i {h : ℝ≥0 → ℝ} (k : Integrable h Mu) : ∫ x, S.Psi (N + 1) 0 i x * h (x 0) ∂iid Mu = ∫ x, φ i x * h x ∂Mu := by
      rw [mp_int2 (mp_cons _) (Bm.mul_int fp (by exact (measurePreserving_eval_infinitePi _ 0).integrable_comp_of_integrable k))]
      --> ⊢ ∫ (x : ℝ≥0), ∫ (y : ℕ → ℝ≥0), S.Psi (N + 1) 0 i (cons (x, y).1 (x, y).2) * h (cons (x, y).1 (x, y).2 0) ∂iid Mu ∂Mu = ∫ (x : ℝ≥0), φ i x * h x ∂Mu
      lin [Psi, cons_zero, tl_cons, hφ]; /-> ⊢ ∫ (x : ℝ≥0), (∑ x_1 ∈ S.I (0 + 1), S.Am 0 i x_1 x * ∫ (a : ℕ → ℝ≥0), S.Psi N (0 + 1) x_1 a ∂iid Mu) * h x ∂Mu = ∫ (x : ℝ≥0), (∑ j ∈ S.I 1, S.Am 0 i j x * S.M 1 j) * h x ∂Mu -/ simp +contextual [Psi_int]
    simp only [rho, sum_mul, hr]; rw [integral_finset_sum _ fun _ _ => Bm.mul_int fp y]; congr! 1 with i
    --> i : Row;  a✝ : i ∈ S.I 0
    --> ⊢ ∫ (a : (ℕ → ℝ≥0) × (ℕ → ℝ≥0)), S.Pi i * (S.Psi (N + 1) 0 i a.1 * S.Psi (N + 1) 0 i a.2) * (max ↑((fun x => x) a.1 0) ↑((fun x => x) a.2 0) + 3) ∂(iid Mu).prod (iid Mu) = S.Pi i * ∫ (x : ℝ≥0), φ i x * ∫ (y : ℝ≥0), φ i y * (max ↑x ↑y + 3) ∂Mu ∂Mu
    rw [integral_prod _ (Bm.mul_int fp y), ← k]
    --> ⊢ ∫ (x : ℕ → ℝ≥0), ∫ (y : ℕ → ℝ≥0), S.Pi i * (S.Psi (N + 1) 0 i (x, y).1 * S.Psi (N + 1) 0 i (x, y).2) * (max ↑((fun x => x) (x, y).1 0) ↑((fun x => x) (x, y).2 0) + 3) ∂iid Mu ∂iid Mu = S.Pi i * ∫ (x : ℕ → ℝ≥0), S.Psi (N + 1) 0 i x * ∫ (y : ℝ≥0), φ i y * (max ↑(x 0) ↑y + 3) ∂Mu ∂iid Mu
    · lin [mul_assoc]; congr! 4; /-> x✝ : ℕ → ℝ≥0  ⊢ ∫ (a : ℕ → ℝ≥0), S.Psi (N + 1) 0 i a * (max ↑(x✝ 0) ↑(a 0) + 3) ∂iid Mu = ∫ (y : ℝ≥0), φ i y * (max ↑(x✝ 0) ↑y + 3) ∂Mu -/ exact k i (((integrable_const _).sup x).add (integrable_const _))
    --> ⊢ Integrable (fun x => ∫ (y : ℝ≥0), φ i y * (max ↑x ↑y + 3) ∂Mu) Mu
    · exact (Bm.mul_int (ρ := fun z => φ i z.2) (by subst hφ; fun_prop) (I x)).integral_prod_left
  --> N : ℕ;  a b : ℕ → Sq → ℝ;  ha : Adapt a;  hb : Adapt b
  --> ⊢ |piF (S.rho N) (a N) (b N)| ≤ (∑ i ∈ S.I 0, |S.Pi i|) * (√(cost (S.wt 0) N a) * √(cost (S.wt 0) N b))
  · grw [S.piF_eq (ha N).1 (hb N).1, abs_sum_le_sum_abs, sum_mul]; simp only [abs_mul]
    --> ⊢ ∑ x ∈ S.I 0, |S.Pi x| * (|ub (S.U N (a N)) x| * |ub (S.U N (b N)) x|) ≤ ∑ i ∈ S.I 0, |S.Pi i| * …
    gcongr ∑ i ∈ _, _ * (?_ * ?_) with i h <;> exact Real.abs_le_sqrt (S.ub_le ‹_› h)
  --> N : ℕ;  a b : ℕ → Sq → ℝ;  ha : Adapt a;  hb : Adapt b
  --> ⊢ |(fun f g => tF (S.rho (N + 1)) f g - piF (S.rho N) f g) (a N) (b N)| ≤ B / H * (√(cost (S.wt 0) N a) * √(cost (S.wt 0) N b))
  · dsimp only; rw [S.tF_eq (ha N).1 (hb N).1, ← div_le_iff₀' pz]
    --> ⊢ |S.BB (S.U N (a N)) (S.U N (b N))| / (B / H) ≤ √(cost (S.wt 0) N a) * √(cost (S.wt 0) N b)
    refine le_mul_of_forall_lt₀ fun K c K' c' => ?_
    --> hH : ∀ N ≥ K✝, HBd (S.wt 0) N H;  K : ℝ;  c : K > √(cost (S.wt 0) N a);  K' : ℝ
    --> c' : K' > √(cost (S.wt 0) N b)  ⊢ |S.BB (S.U N (a N)) (S.U N (b N))| / (B / H) ≤ K * K'
    obtain ⟨Z, u, v⟩ := sweeps T T' p0 p1 ho ha hb c c'
    --> Z : (ℕ → Draw) → ℝ
    --> u : Cert (iid law) G.t Z (G.θ / K * (G.θ * |S.BB (S.U N (a N)) (S.U N (b N)) / K'|))
    --> v : ∀ (y : Om), G.good y → Z y ≤ o y
    have k := (Real.sqrt_nonneg _).trans_lt c; have k' := (Real.sqrt_nonneg _).trans_lt c'
    --> k : 0 < K;  k' : 0 < K'
    have := markov n0 (u.comp mp_parts) hY hp hz pz e fun d k => le_trans (mul_le_mul_of_nonneg_right
      (prod_le_prod (fun _ _ => u.z0 _) fun i n => v _ ((h d k).1 i (mem_range.1 n))) (pow_nonneg (hY.z0 _) _)) (h d k).2
    --> this : G.θ / K * (G.θ * |S.BB (S.U N (a N)) (S.U N (b N)) / K'|) * H ≤ G.θ ^ 2 * B
    rw [abs_div, abs_of_pos k'] at this; field_simp at this ⊢; /-> this : |S.BB (S.U N (a N)) (S.U N (b N))| * H ≤ K * K' * B  ⊢ |S.BB (S.U N (a N)) (S.U N (b N))| * H ≤ K * K' * B -/ linarith
  --> C : ℝ;  h : ∀ (N : ℕ), |m * EV (box N) - r * ↑N| ≤ B / H * H * ↑N + C;  N : ℕ
  --> ⊢ lo * ↑N - C / m ≤ EV (box N) ∧ EV (box N) ≤ hi * ↑N + C / m
  · have := abs_le.1 (h N); rw [div_mul_cancel₀ _ H0.ne'] at this; field_simp
    --> this : -(B * ↑N + C) ≤ m * EV (box N) - r * ↑N ∧ m * EV (box N) - r * ↑N ≤ B * ↑N + C
    --> ⊢ lo * ↑N * m - C ≤ m * EV (box N) ∧ m * EV (box N) ≤ ↑N * m * hi + C
    exact ⟨by linear_combination (N : ℝ) * l1 + this.1, by linear_combination (N : ℝ) * h1 + this.2⟩
end Sys

end SB
end
end

section -- S.Fix


open MeasureTheory ProbabilityTheory Finset Function
open Real (exp)
open MeasureTheory.Measure (infinitePi) set_option autoImplicit false set_option maxHeartbeats 400000
open scoped NNReal ENNReal RealInnerProductSpace
noncomputable section
namespace SB
open Numerics
macro "fact " n:num : term => do
  let t ← n.getNat.foldM (fun _ _ t => `(And.right $t)) (← `((Fact.out : Facts)))
  `(And.left $t)
/-- `rfl`, checked only by the kernel. -/
elab "krfl" : tactic => Lean.Elab.Tactic.liftMetaFinishingTactic fun g => do g.assign (← Lean.Meta.mkEqRefl (← g.getType').appArg!)
lemma of_ite {p} [Decidable p] (h : (if p then 1 else 0) = 1) : p := by simpa using h
variable {f g X Y : ℕ → ℕ} {r e : ℝ} {n s t x y z M : ℕ}
notation "HH" => (3458764513820540928 : ℕ)
notation "ZZ" => (18014398509481984 : ℕ)
notation "TW" => (4294967296 : ℕ)
notation "BAD" => (9223372036854775808 * 9223372036854775808 : ℕ)
@[simp] lemma dec_H : dec HH = 0 := by norm_num [dec, un]
lemma dl0 : 0 < dl := by norm_num [dl, un]
lemma scl0 (n) : 0 < scl n := by unfold scl; positivity
lemma scl_add (a b) : scl (a + b) = scl a * scl b := by unfold scl; field_simp; ring
@[simp] lemma scl_zero : scl 0 = 1 := by simp [scl]
@[gcongr] lemma scl_le (h : x ≤ y) : scl y ≤ scl x := by unfold scl; gcongr; /-> ⊢ 1 ≤ 2 -/ simp
lemma fix_eq (h : fix s n < 2 ^ 99) : (s < 2 ^ 64 ∧ n < 2 ^ 64) ∧ (fix s n : ℝ) = s - n := by rw [eq_sub_iff_add_eq]; norm_cast; /-> ⊢ (s < 2 ^ 64 ∧ n < 2 ^ 64) ∧ fix s n + n = s -/ grind [fix]
def vl (M : ℕ) (f : ℕ → ℝ) := f 0 + if M = 1 then f 1 / 2 ^ 27 else 0
lemma vl_sum (s : Finset ℕ) (f : ℕ → ℕ → ℝ) : vl M (fun m => ∑ i ∈ s, f i m) = ∑ i ∈ s, vl M (f i) := by simp [vl, sum_add_distrib, sum_div]
def Rep (M) (f : ℕ → ℕ) (r e : ℝ) := (∀ m, m = 0 ∨ M = 1 ∧ m = 1 → f m < 2 ^ 64) → |vl M (f · - ZZ) / 2 ^ 50 - r| ≤ e
lemma Rep.mono {r' e'} (h : Rep M f r e) (k : |r - r'| + e ≤ e') : Rep M f r' e' := fun a => by grw [← k, ← h a, abs_sub_le _ r, add_comm]
lemma abs_sum {s : Finset ℕ} {f g : ℕ → ℝ} (h : ∀ i ∈ s, |f i| ≤ g i) : |∑ i ∈ s, f i| ≤ ∑ i ∈ s, g i := norm_sum_le_of_le (E := ℝ) _ h
lemma rep_sum {f : ℕ → ℕ → ℕ} {r c : ℕ → ℝ} (h : ∀ q < n, Rep M (f q) (r q) (c q)) :
    Rep M (fun m => fixc (∑ q ∈ range n, f q m) n) (∑ q ∈ range n, r q) (∑ q ∈ range n, c q) := fun a => by
  --> ⊢ |(vl M fun x => ↑((fun m => fixc (∑ q ∈ range n, f q m) n) x) - ↑18014398509481984) / 2 ^ 50 - ∑ q ∈ range n, r q| ≤ ∑ q ∈ range n, c q
  refine le_of_eq_of_le ?_ (abs_sum fun q n => h q (mem_range.1 n) fun m k =>
    (single_le_sum_of_canonicallyOrdered (f := (f · m)) n).trans_lt (le_self_add.trans_lt (fix_eq ((a m k).trans nn)).1.1))
  --> ⊢ … = |∑ i ∈ range n, ((vl M fun x => ↑(f i x) - ↑18014398509481984) / 2 ^ 50 - r i)|
  have k m k := (fix_eq ((a m k).trans nn)).2
  --> k : ∀ (m : ℕ), m = 0 ∨ M = 1 ∧ m = 1 → ↑(fix (∑ q ∈ range n, f q m + 18014398509481984) (n * 18014398509481984)) = ↑(∑ q ∈ range n, f q m + 18014398509481984) - ↑(n * 18014398509481984)
  rw [sum_sub_distrib, ← sum_div, ← vl_sum]; /-> ⊢ … = |(vl M fun m => ∑ i ∈ range n, (↑(f i m) - ↑18014398509481984)) / 2 ^ 50 - ∑ x ∈ range n, r x| -/ simp +contextual [vl, fixc, k, add_sub_right_comm]
lemma rep_neg (h : Rep M f r e) (s : ℕ) : Rep M (fun m => if s = 0 then f m else fix (2 * ZZ) (f m)) ((if s = 0 then 1 else -1) * r) e := by
  split; /-> h✝ : s = 0  ⊢ Rep M (fun m => f m) (1 * r) e -/ simpa
  --> h✝ : ¬s = 0  ⊢ Rep M (fun m => fix (2 * 18014398509481984) (f m)) (-1 * r) e
  intro a; have k m k := fix_eq ((a m k).trans nn); grw [← h fun m h => (k m h).1.2, abs_sub_comm]
  --> a : ∀ (m : ℕ), m = 0 ∨ M = 1 ∧ m = 1 → (fun m => fix (2 * 18014398509481984) (f m)) m < 2 ^ 64
  --> k : ∀ (m : ℕ), m = 0 ∨ M = 1 ∧ m = 1 → (2 * 18014398509481984 < 2 ^ 64 ∧ f m < 2 ^ 64) ∧ ↑(fix (2 * 18014398509481984) (f m)) = ↑(2 * 18014398509481984) - ↑(f m)
  --> ⊢ |-1 * r - (vl M fun x => ↑(… x) - ↑18014398509481984) / 2 ^ 50| ≤ |(vl M fun x => ↑(f x) - ↑18014398509481984) / 2 ^ 50 - r|
  simp +contextual only [vl, k, true_or, or_true, and_self]; /-> ⊢ |-1 * r - (↑(2 * 18014398509481984) - ↑(f 0) - ↑18014398509481984 + if M = 1 then (↑(2 * 18014398509481984) - ↑(f 1) - ↑18014398509481984) / 2 ^ 27 else 0) / 2 ^ 50| ≤ |(↑(f 0) - ↑18014398509481984 + if M = 1 then (↑(f 1) - ↑18014398509481984) / 2 ^ 27 else 0) / 2 ^ 50 - r| -/ split <;> ring_nf <;> rfl
lemma prl (a b : ℕ) : ∃ R < TW, a * b = pr a b * 2 ^ 64 + pl a b * TW + R ∧ pl a b < 3 * TW := by
  have : a * b = a / TW * (b / TW) * 2 ^ 64 + (a / TW * (b % TW) + b / TW * (a % TW)) * TW + a % TW * (b % TW) := by
    conv_lhs => rw [← a.div_add_mod TW, ← b.div_add_mod TW]
    --> ⊢ (4294967296 * (a / 4294967296) + a % 4294967296) * (4294967296 * (b / 4294967296) + b % 4294967296) = …
    ring
  have := Nat.mul_lt_mul'' (@Nat.mod_lt a TW nn) (@Nat.mod_lt b TW nn)
  --> this : a % 4294967296 * (b % 4294967296) < 4294967296 * 4294967296
  use a % TW * (b % TW) % TW; unfold pr pl; omega
abbrev S4 (h : ℕ → ℕ) := h 0 + h 1 + h 2 + h 3
def blk (X Y : ℕ → ℕ) (m t : ℕ) := let S (h : ℕ → ℕ → ℕ) := S4 fun j => h (X (8 * t + 2 * j) + Y (8 * t + 2 * j + 1)) (X (8 * t + 2 * j + 1) + Y (8 * t + 2 * j))
  if m = 0 then S pr / 256 else S pr % 256 * 524288 + S pl / 8192
def ker (X Y n m) := ∑ t ∈ range n, blk X Y m t
def wn (X Y n m) := win (ker X Y n m) (ker (fun _ => HH) X n m) (ker (fun _ => HH) Y n m) n m
lemma sum_flat {M} [AddCommMonoid M] (n m) (f : ℕ → M) : ∑ j ∈ range (m * n), f j = ∑ t ∈ range n, ∑ j ∈ range m, f (m * t + j) := by
  induction n <;> simp [mul_add, sum_range_add, *]
lemma pr_comm (a b) : pr a b = pr b a ∧ pl a b = pl b a := by unfold pr pl; constructor <;> ring_nf
lemma rep_wn (X Y n) : Rep M (wn X Y n) (∑ j ∈ range (8 * n), dec (X j) * dec (Y j)) (n * ((if M = 1 then 1 / 2 ^ 25 else 17 / 8) / 2 ^ 50)) := fun a => by
  --> ⊢ |(vl M fun x => ↑(wn X Y n x) - ↑18014398509481984) / 2 ^ 50 - ∑ j ∈ range (8 * n), dec (X j) * dec (Y j)| ≤ ↑n * ((if M = 1 then 1 / 2 ^ 25 else 17 / 8) / 2 ^ 50)
  have b (a b : ℕ → ℕ) : (∑ j ∈ range 4, a j * b j) / 2 ^ 72 - vl M (fun m => (if m = 0 then S4 (fun j => pr (a j) (b j)) / 256 else
      S4 (fun j => pr (a j) (b j)) % 256 * 524288 + S4 (fun j => pl (a j) (b j)) / 8192 : ℕ)) ∈ Set.Icc 0 (if M = 1 then 1 / 2 ^ 26 else 17 / 16) := by
    have k j := prl (a j) (b j); choose R k using k
    --> R : ℕ → ℕ
    --> k : ∀ (j : ℕ), R j < 4294967296 ∧ a j * b j = pr (a j) (b j) * 2 ^ 64 + pl (a j) (b j) * 4294967296 + R j ∧ pl (a j) (b j) < 3 * 4294967296
    simp only [vl, if_true, one_ne_zero, if_false]; generalize p : _ / 256 = h, q : _ + _ / 8192 = l, r : (Finset.sum _ _ : ℕ) = s
    --> h l s : ℕ;  p : (S4 fun j => pr (a j) (b j)) / 256 = h
    --> q : (S4 fun j => pr (a j) (b j)) % 256 * 524288 + (S4 fun j => pl (a j) (b j)) / 8192 = l
    --> r : ∑ j ∈ range 4, a j * b j = s
    --> ⊢ ↑s / 2 ^ 72 - (↑h + if M = 1 then ↑l / 2 ^ 27 else 0) ∈ Set.Icc 0 (if M = 1 then 1 / 2 ^ 26 else 17 / 16)
    have : h * 2 ^ 72 + l * 2 ^ 45 ≤ s ∧ s ≤ h * 2 ^ 72 + 17 * 2 ^ 68 ∧ s ≤ h * 2 ^ 72 + (l + 2) * 2 ^ 45 := by
      simp only [sum_range_succ, sum_range_zero, S4] at p q r; have := k 0; have := k 1; have := k 2; have := k 3; omega
    rify at this; /-> this : ↑h * 2 ^ 72 + ↑l * 2 ^ 45 ≤ ↑s ∧ ↑s ≤ ↑h * 2 ^ 72 + 17 * 2 ^ 68 ∧ ↑s ≤ ↑h * 2 ^ 72 + (↑l + 2) * 2 ^ 45 -/ split <;> constructor <;> linarith [l.cast_nonneg (α := ℝ)]
  have k m (h : m = 0 ∨ M = 1 ∧ m = 1) : (wn X Y n m - ZZ : ℝ) = ∑ t ∈ range n, (blk X Y m t - blk X (fun _ => HH) m t - blk (fun _ => HH) Y m t + if m = 0 then 9 * 2 ^ 52 else 0 : ℝ) := by
    have k {g a b} (h : win g a b n m < 2 ^ 64) : (win g a b n m - ZZ : ℝ) = g + (if m = 0 then n * 40532396646334464 else 0 : ℕ) - (a + b) := by
      rw [sub_eq_sub_iff_add_eq_add]; simp only [← Nat.cast_add, Nat.cast_inj]; clear * - h; unfold win at *; generalize ite (m = 0) (_ : ℕ) _ = c at *
      --> c : ℕ
      --> h : fix (fix (g + 288230376151711744) a + c + 18014398509481984) (b + 288230376151711744) < 2 ^ 64
      --> ⊢ fix (fix (g + 288230376151711744) a + c + 18014398509481984) (b + 288230376151711744) + (a + b) = g + c + 18014398509481984
      have k {a b} (h : fix a b < 2 ^ 99) : a < 2 ^ 64 ∧ fix a b + b = a := by clear * - h; grind [Numerics.fix]
      have p := k (h.trans nn); have := @k (g + 288230376151711744) a; /-> p : fix (g + 288230376151711744) a + c + 18014398509481984 < 2 ^ 64 ∧ fix (fix (g + 288230376151711744) a + c + 18014398509481984) (b + 288230376151711744) + (b + 288230376151711744) = fix (g + 288230376151711744) a + c + 18014398509481984;  this : fix (g + 288230376151711744) a < 2 ^ 99 → g + 288230376151711744 < 2 ^ 64 ∧ fix (g + 288230376151711744) a + a = g + 288230376151711744 -/ omega
    delta wn at a ⊢; refine (k (a m h)).trans ?_
    --> a : ∀ (m : ℕ), m = 0 ∨ M = 1 ∧ m = 1 → win (ker X Y n m) (ker (fun x => 3458764513820540928) X n m) (ker (fun x => 3458764513820540928) Y n m) n m < 2 ^ 64
    --> ⊢ ↑(ker X Y n m) + ↑(if m = 0 then n * 40532396646334464 else 0) - (↑(ker (fun x => 3458764513820540928) X n m) + ↑(ker (fun x => 3458764513820540928) Y n m)) = …
    simp [ker, sum_add_distrib, show blk X (fun _ => HH) m = blk (fun _ => HH) X m by ext; simp only [blk, pr_comm, add_comm HH]]; /-> ⊢ (∑ x ∈ range n, ↑(blk X Y m x) + if m = 0 then ↑n * 40532396646334464 else 0) - (∑ x ∈ range n, ↑(blk (fun x => 3458764513820540928) X m x) + ∑ x ∈ range n, ↑(blk (fun x => 3458764513820540928) Y m x)) = ∑ x ∈ range n, ↑(blk X Y m x) - ∑ x ∈ range n, ↑(blk (fun x => 3458764513820540928) X m x) - ∑ x ∈ range n, ↑(blk (fun x => 3458764513820540928) Y m x) + if m = 0 then ↑n * (9 * 2 ^ 52) else 0 -/ split <;> ring
  --> k : ∀ (m : ℕ), m = 0 ∨ M = 1 ∧ m = 1 → ↑(wn X Y n m) - ↑18014398509481984 = ∑ t ∈ range n, (↑(blk X Y m t) - ↑(blk X (fun x => 3458764513820540928) m t) - ↑(blk (fun x => 3458764513820540928) Y m t) + if m = 0 then 9 * 2 ^ 52 else 0)
  have c {f g} (h : ∀ m, m = 0 ∨ M = 1 ∧ m = 1 → f m = g m) : vl M f = vl M g := by simp +contextual [vl, h]
  rw [c k, vl_sum, sum_flat, sum_div, ← sum_sub_distrib]
  --> ⊢ |∑ x ∈ range n, ((vl M fun m => ↑(blk X Y m x) - ↑(blk X (fun x => 3458764513820540928) m x) - ↑(blk (fun x => 3458764513820540928) Y m x) + if m = 0 then 9 * 2 ^ 52 else 0) / 2 ^ 50 - ∑ j ∈ range 8, dec (X (8 * x + j)) * dec (Y (8 * x + j)))| ≤ …
  refine (abs_sum fun t _ => ?_).trans_eq (by rw [sum_const, card_range, nsmul_eq_mul])
  --> t : ℕ;  x✝ : t ∈ range n
  --> ⊢ |(vl M fun m => ↑(blk X Y m t) - ↑(blk X (fun x => 3458764513820540928) m t) - ↑(blk (fun x => 3458764513820540928) Y m t) + if m = 0 then 9 * 2 ^ 52 else 0) / 2 ^ 50 - ∑ j ∈ range 8, dec (X (8 * t + j)) * dec (Y (8 * t + j))| ≤ … / 2 ^ 50
  have b X Y : _ - vl M (blk X Y · t) ∈ Set.Icc _ _ := b _ _
  --> b : ∀ (X Y : ℕ → ℕ), (↑(∑ j ∈ range 4, (X (8 * t + 2 * j) + Y (8 * t + 2 * j + 1)) * (X (8 * t + 2 * j + 1) + Y (8 * t + 2 * j))) / 2 ^ 72 - vl M fun x => ↑(blk X Y x t)) ∈ …
  have p := b X Y; have q := b X fun _ => HH; have r := b (fun _ => HH) Y; clear * - p q r
  --> p : (↑(∑ j ∈ range 4, (X (8 * t + 2 * j) + Y (8 * t + 2 * j + 1)) * (X (8 * t + 2 * j + 1) + Y (8 * t + 2 * j))) / 2 ^ 72 - vl M fun x => ↑(blk X Y x t)) ∈ Set.Icc 0 (if M = 1 then 1 / 2 ^ 26 else 17 / 16)
  --> q : (↑(∑ j ∈ range 4, (X (8 * t + 2 * j) + 3458764513820540928) * (X (8 * t + 2 * j + 1) + 3458764513820540928)) / 2 ^ 72 - vl M fun x => ↑(blk X (fun x => 3458764513820540928) x t)) ∈ Set.Icc 0 (if M = 1 then 1 / 2 ^ 26 else 17 / 16)
  --> r : (↑(∑ j ∈ range 4, (3458764513820540928 + Y (8 * t + 2 * j + 1)) * (3458764513820540928 + Y (8 * t + 2 * j))) / 2 ^ 72 - vl M fun x => ↑(blk (fun x => 3458764513820540928) Y x t)) ∈ Set.Icc 0 (if M = 1 then 1 / 2 ^ 26 else 17 / 16)
  push_cast [vl, sum_range_succ, sum_range_zero, Set.mem_Icc, abs_le, dec, un, add_assoc (8 * t), add_zero, one_ne_zero, if_true, if_false] at *
  split_ifs at * <;> constructor <;> linarith
lemma rep_one (x y) : Rep M (one x y) (dec x * dec y) ((if M = 1 then 1 / 2 ^ 25 else 17 / 8) / 2 ^ 50) := fun a => by
  --> ⊢ |(vl M fun x_1 => ↑(one x y x_1) - ↑18014398509481984) / 2 ^ 50 - dec x * dec y| ≤ (if M = 1 then 1 / 2 ^ 25 else 17 / 8) / 2 ^ 50
  obtain ⟨R, _, _⟩ := prl x y; replace a := a 0 (.inl rfl)
  --> R : ℕ;  left✝ : R < 4294967296
  --> right✝ : x * y = pr x y * 2 ^ 64 + pl x y * 4294967296 + R ∧ pl x y < 3 * 4294967296
  --> a : one x y 0 < 2 ^ 64
  have p := one.eq_1 x y 0; have q := one.eq_1 x y 1; rw [← pr, ← pl] at p q; rw [vl]
  --> ⊢ |(↑(one x y 0) - ↑18014398509481984 + if M = 1 then (↑(one x y 1) - ↑18014398509481984) / 2 ^ 27 else 0) / 2 ^ 50 - dec x * dec y| ≤ …
  generalize one x y 0 = h, one x y 1 = l at *; simp only [if_true, one_ne_zero, if_false] at p q
  --> h l : ℕ;  a : h < 2 ^ 64
  --> p : h = (if (x + y) / 16 * 3 ≤ pr x y + 5260204364768739328 ∧ pr x y + 5260204364768739328 ≤ 18446744073709551615 then pr x y + 5260204364768739328 - (x + y) / 16 * 3 else 9223372036854775808 * 9223372036854775808) / 256
  --> q : l = (if (x + y) / 16 * 3 ≤ pr x y + 5260204364768739328 ∧ pr x y + 5260204364768739328 ≤ 18446744073709551615 then pr x y + 5260204364768739328 - (x + y) / 16 * 3 else 9223372036854775808 * 9223372036854775808) % 256 * 524288 + (pl x y + 17179869184 - (x + y) % 16 * 805306368) / 8192 + 18014398507384832
  --> ⊢ |(↑h - ↑18014398509481984 + if M = 1 then (↑l - ↑18014398509481984) / 2 ^ 27 else 0) / 2 ^ 50 - dec x * dec y| ≤ …
  obtain ⟨R, u⟩ : ∃ R : ℤ, (h - ZZ) * 2 ^ 72 - ((x * y : ℕ) - HH * (x + y) + HH * HH) = R ∧ R ≤ 2 ^ 73 ∧ -R ≤ 2 ^ 73 ∧
    R + (l - ZZ) * 2 ^ 45 ≤ 0 ∧ 0 ≤ R + (l + 2 - ZZ) * 2 ^ 45 := ⟨_, rfl, by generalize x * y = z at *; /-> z : ℕ;  right✝ : z = pr x y * 2 ^ 64 + pl x y * 4294967296 + R ∧ pl x y < 3 * 4294967296  ⊢ (long) -/ split_ifs at p q <;> omega⟩
  rify at u; push_cast [dec, un, abs_le]; /-> u : (↑h - 18014398509481984) * 2 ^ 72 - (↑x * ↑y - 3458764513820540928 * (↑x + ↑y) + 3458764513820540928 * 3458764513820540928) = ↑R ∧ ↑R ≤ 2 ^ 73 ∧ -↑R ≤ 2 ^ 73 ∧ ↑R + (↑l - 18014398509481984) * 2 ^ 45 ≤ 0 ∧ 0 ≤ ↑R + (↑l + 2 - 18014398509481984) * 2 ^ 45  ⊢ (long) -/ split <;> constructor <;> linarith
def sf (z h s m : ℕ) := if h = 0 then z else sft z h (dmode s) m
lemma terr0 (s n d) : 0 ≤ terr s n d := by unfold terr scl; /-> ⊢ 0 ≤ (if dmode s = 1 ∧ d = 0 then ↑n / 33554432 else ↑n * (17 / 8) * (1 / 2 ^ d) + 1 / 2 ^ if dmode s = 1 then min d 27 else 0) / 1125899906842624 -/ positivity
lemma cast_md (x T : ℕ) : (x % T : ℕ) = (x - T * (x / T : ℕ) : ℝ) := eq_sub_of_add_eq (mod_cast x.mod_add_div T)
lemma shr_eq (z) (h : n ≤ 54) : (z / pw n + ZZ - ZZ / pw n : ℕ) = ZZ + (z - ZZ - (z % pw n : ℕ)) * scl n := by
  rw [Nat.cast_sub (le_add_left (Nat.div_le_self ..)), Nat.cast_div_charZero (show pw n ∣ ZZ from pow_dvd_pow 2 h), cast_md]; simp [pw, scl]; field_simp; /-> ⊢ (↑(z / 2 ^ n) + 18014398509481984) * 2 ^ n - 18014398509481984 = 18014398509481984 * 2 ^ n + (↑(z / 2 ^ n) * 2 ^ n - 18014398509481984) -/ ring
lemma rep_sf {d a ε} (h : ∀ M, Rep M f r (n * ((if M = 1 then 1 / 2 ^ 25 else 17 / 8) / 2 ^ 50))) (k : |r - a| ≤ ε) :
    Rep (dmode s) (fun m => sf (f (if d = 0 then m else 0)) (dsh x y (dmode s) d) s m) (a * (scl x / scl y)) (terr s n d + ε * scl d) := fun b => by
  --> ⊢ |(vl (dmode s) fun x_1 => ↑((fun m => sf (f (if d = 0 then m else 0)) (dsh x y (dmode s) d) s m) x_1) - ↑18014398509481984) / 2 ^ 50 - a * (scl x / scl y)| ≤ terr s n d + ε * scl d
  have c := b 0 (.inl rfl); simp only [ite_self] at c; unfold sf terr at *; generalize dmode s = M at *; generalize e : dsh x y M d = z at *
  --> M z : ℕ;  e : dsh x y M d = z
  --> b : ∀ (m : ℕ), m = 0 ∨ M = 1 ∧ m = 1 → (fun m => if z = 0 then f (if d = 0 then m else 0) else sft (f (if d = 0 then m else 0)) z M m) m < 2 ^ 64
  --> c : (if z = 0 then f 0 else sft (f 0) z M 0) < 2 ^ 64
  --> ⊢ |(vl M fun x => ↑((fun m => if z = 0 then f (if d = 0 then m else 0) else sft (f (if d = 0 then m else 0)) z M m) x) - ↑18014398509481984) / 2 ^ 50 - a * (scl x / scl y)| ≤ (if M = 1 ∧ d = 0 then ↑n / 33554432 else ↑n * (17 / 8) * scl d + scl (if M = 1 then min d 27 else 0)) / 1125899906842624 + ε * scl d
  obtain ⟨l, o⟩ : z ≤ 54 ∧ f 0 < 2 ^ 64 := by clear * - c; unfold sft at c; contrapose! c; split; omega; exact le_trans nn (if_pos (by omega)).ge
  obtain ⟨rfl, p, q⟩ : x = z + y ∧ d ≤ z ∧ (M = 1 → d = 0 → z = 0) := by clear * - e l; grind [dsh]
  --> ⊢ |… - a * (scl (z + y) / scl y)| ≤ …
  have z0 := (scl0 z).le; rw [scl_add, mul_div_cancel_right₀ _ (scl0 y).ne']
  --> z0 : 0 ≤ scl z  ⊢ |… - a * scl z| ≤ …
  have w {a b : ℝ} (h : |a| ≤ b) : |a * scl z| ≤ b * scl d := norm_mul_le_of_le (α := ℝ) h ((abs_of_nonneg z0).trans_le (scl_le p))
  refine (abs_sub_le _ (r * scl z) _).trans (add_le_add ?_ (sub_mul r .. ▸ w k))
  --> ⊢ |… - r * scl z| ≤ …
  clear k c e; by_cases e : z = 0
  --> e : z = 0
  · obtain rfl : d = 0 := by omega
    --> ⊢ |(vl M fun x => ↑((fun m => if z = 0 then f (if 0 = 0 then m else 0) else sft (f (if 0 = 0 then m else 0)) z M m) x) - ↑18014398509481984) / 2 ^ 50 - r * scl z| ≤ (if M = 1 ∧ 0 = 0 then ↑n / 33554432 else ↑n * (17 / 8) * scl 0 + scl (if M = 1 then min 0 27 else 0)) / 1125899906842624
    simp only [e, if_true, scl_zero, mul_one] at b ⊢; grw [h M b]; /-> b : ∀ (m : ℕ), m = 0 ∨ M = 1 ∧ m = 1 → f m < 2 ^ 64  ⊢ ↑n * ((if M = 1 then 1 / 2 ^ 25 else 17 / 8) / 2 ^ 50) ≤ (if M = 1 ∧ True then ↑n / 33554432 else ↑n * (17 / 8) + scl (if M = 1 then min 0 27 else 0)) / 1125899906842624 -/ split <;> simp [*] <;> linarith
  --> e : ¬z = 0
  replace h := abs_le.1 (w (h 0 (by simpa))); clear b w
  --> h : -(↑n * ((if 0 = 1 then 1 / 2 ^ 25 else 17 / 8) / 2 ^ 50) * scl d) ≤ ((vl 0 fun x => ↑(f x) - ↑18014398509481984) / 2 ^ 50 - r) * scl z ∧ ((vl 0 fun x => ↑(f x) - ↑18014398509481984) / 2 ^ 50 - r) * scl z ≤ ↑n * ((if 0 = 1 then 1 / 2 ^ 25 else 17 / 8) / 2 ^ 50) * scl d
  have m (a n k) : 0 ≤ (a % pw n : ℕ) * scl n * scl k ∧ (a % pw n : ℕ) * scl n * scl k ≤ scl k := by
    unfold scl pw; /-> ⊢ 0 ≤ ↑(a % 2 ^ n) * (1 / 2 ^ n) * (1 / 2 ^ k) ∧ ↑(a % 2 ^ n) * (1 / 2 ^ n) * (1 / 2 ^ k) ≤ 1 / 2 ^ k -/ exact ⟨pz, by grw [(Nat.mod_lt a pz).le]; /-> ⊢ ↑(2 ^ n) * (1 / 2 ^ n) * (1 / 2 ^ k) ≤ 1 / 2 ^ k -/ simp⟩
  rw [if_neg (c := _ ∧ _) (by omega)]; simp only [vl, e, sft, ite_self, l.not_gt, Nat.not_lt.2 (show f 0 ≤ 18446744073709551615 by omega), or_self, if_false, if_true, zero_ne_one, abs_le] at h ⊢
  --> h : -(↑n * (17 / 8 / 2 ^ 50) * scl d) ≤ ((↑(f 0) - ↑18014398509481984 + 0) / 2 ^ 50 - r) * scl z ∧ ((↑(f 0) - ↑18014398509481984 + 0) / 2 ^ 50 - r) * scl z ≤ ↑n * (17 / 8 / 2 ^ 50) * scl d
  --> ⊢ (long)
  by_cases a : M = 1 <;> simp (disch := omega) only [if_pos, if_neg, false_or, if_true]; swap
  --> a : ¬M = 1
  --> ⊢ -((↑n * (17 / 8) * scl d + scl 0) / 1125899906842624) ≤ (↑(f 0 / pw (z - 0) + 18014398509481984 - 18014398509481984 / pw (z - 0)) - ↑18014398509481984 + 0) / 2 ^ 50 - r * scl z ∧ (↑(f 0 / pw (z - 0) + 18014398509481984 - 18014398509481984 / pw (z - 0)) - ↑18014398509481984 + 0) / 2 ^ 50 - r * scl z ≤ (↑n * (17 / 8) * scl d + scl 0) / 1125899906842624
  · rw [Nat.sub_zero, shr_eq _ l]; have := m (f 0) z 0; rw [scl_zero] at *; /-> this : 0 ≤ ↑(f 0 % pw z) * scl z * 1 ∧ ↑(f 0 % pw z) * scl z * 1 ≤ 1  ⊢ -((↑n * (17 / 8) * scl d + 1) / 1125899906842624) ≤ (↑18014398509481984 + (↑(f 0) - ↑18014398509481984 - ↑(f 0 % pw z)) * scl z - ↑18014398509481984 + 0) / 2 ^ 50 - r * scl z ∧ (↑18014398509481984 + (↑(f 0) - ↑18014398509481984 - ↑(f 0 % pw z)) * scl z - ↑18014398509481984 + 0) / 2 ^ 50 - r * scl z ≤ (↑n * (17 / 8) * scl d + 1) / 1125899906842624 -/ constructor <;> linarith
  --> a : M = 1  ⊢ (long)
  have := scl_le (min_le_min_right 27 p); generalize u : min z 27 = s at *
  --> u : min z 27 = s;  this : scl s ≤ scl (min d 27)  ⊢ (long)
  have := m (f 0) (z - s) s; have v := @shr_eq (z - s) (f 0) (by omega); generalize f 0 / _ + _ - _ = y at *
  --> this : 0 ≤ ↑(f 0 % pw (z - s)) * scl (z - s) * scl s ∧ ↑(f 0 % pw (z - s)) * scl (z - s) * scl s ≤ scl s
  --> v : ↑y = ↑18014398509481984 + (↑(f 0) - ↑18014398509481984 - ↑(f 0 % pw (z - s))) * scl (z - s)
  --> ⊢ (long)
  rw [← Nat.sub_add_cancel (by omega : s ≤ z), scl_add] at h ⊢
  --> h : -(↑n * (17 / 8 / 2 ^ 50) * scl d) ≤ … * (scl (z - s) * scl s) ∧ … * (scl (z - s) * scl s) ≤ ↑n * (17 / 8 / 2 ^ 50) * scl d
  --> ⊢ (long)
  rw [shr_eq _ (by omega)]; push_cast [Nat.cast_div_charZero (show pw s ∣ 134217728 from pow_dvd_pow 2 (by omega : s ≤ 27)), v]
  rw [div_eq_mul_inv _ (pw s : ℝ), show (pw s : ℝ)⁻¹ = scl s by simp [pw, scl]]; constructor <;> linarith
abbrev fin (s) (f : ℕ → ℕ) := ∑ m ∈ range (if dmode s = 1 then 2 else 1), finc (dmode s) m (f m)
lemma rep_fin (h : Rep (dmode s) f (r * scl (6 * dp s)) e) (k : fin s f < 2 ^ 63) : epk s + |dec (fin s f) - r| ≤ eps s e := by
  generalize q : fin s f = x at *; unfold eps Rep dp at *; unfold fin at q; have : dmode s < 4 := Nat.mod_lt _ nn
  --> h : (∀ (m : ℕ), m = 0 ∨ dmode s = 1 ∧ m = 1 → f m < 2 ^ 64) → |(vl (dmode s) fun x => ↑(f x) - ↑18014398509481984) / 2 ^ 50 - r * scl (6 * (dmode s / 2))| ≤ e
  --> x : ℕ;  q : ∑ m ∈ range (if dmode s = 1 then 2 else 1), finc (dmode s) m (f m) = x;  k : x < 2 ^ 63
  --> ⊢ epk s + |dec x - r| ≤ epk s + (un / 2 + e) * ↑(if dmode s / 2 = 0 then 1 else 64)
  generalize dmode s = M at *; unfold finc Numerics.fix at q
  --> M : ℕ
  --> h : (∀ (m : ℕ), m = 0 ∨ M = 1 ∧ m = 1 → f m < 2 ^ 64) → |(vl M …) / 2 ^ 50 - r * scl (6 * (M / 2))| ≤ e
  --> this : M < 4  ⊢ epk s + |dec x - r| ≤ epk s + (un / 2 + e) * ↑(if M / 2 = 0 then 1 else 64)
  obtain ⟨a, b⟩ : (f 0 < 2 ^ 64 ∧ (M = 1 → f 1 < 2 ^ 64)) ∧ (M = 0 ∧ x + ZZ * 2048 = f 0 * 2048 + HH ∨ (M ≠ 1 ∧ M / 2 = 1) ∧ x + ZZ * 2 ^ 17 = f 0 * 2 ^ 17 + HH ∨
      M = 1 ∧ ∃ c < 2 ^ 16, x * 2 ^ 16 + c + ZZ * 2 ^ 27 + ZZ = f 0 * 2 ^ 27 + f 1 + HH * 2 ^ 16 + 2 ^ 15) := by
    suffices _ ∧ (_ ∨ _ ∨ _ ∧ _) from this.imp_right (.imp_right (.imp_right (.imp_right (.intro ((f 1 + 2 ^ 15) % 2 ^ 16)))))
    --> ⊢ … ∧ (… ∨ … ∨ M = 1 ∧ (f 1 + 2 ^ 15) % 2 ^ 16 < 2 ^ 16 ∧ x * 2 ^ 16 + (f 1 + 2 ^ 15) % 2 ^ 16 + 18014398509481984 * 2 ^ 27 + 18014398509481984 = …)
    clear h; interval_cases M <;> simp only [sum_range_succ, sum_range_zero, Nat.reduceEqDiff, Nat.reduceLT, ↓reduceIte] at q <;> (repeat' split at q) <;> omega
  replace h := abs_le.1 (h (by clear * - a; grind)); rw [add_le_add_iff_left, abs_le]
  --> h : -e ≤ … ∧ (vl M fun x => ↑(f x) - ↑18014398509481984) / 2 ^ 50 - r * scl (6 * (M / 2)) ≤ e
  --> ⊢ -((un / 2 + e) * ↑(if M / 2 = 0 then 1 else 64)) ≤ dec x - r ∧ dec x - r ≤ …
  obtain ⟨m, b⟩ | ⟨m, b⟩ | ⟨m, c, b⟩ := b <;> rify at b <;> norm_num [m, vl, dec, un, scl, -Nat.div_eq_zero_iff] at h ⊢ <;> constructor <;> (try have := c.cast_nonneg (α := ℝ)) <;> linarith
lemma enc_le (h : enc r < 2 ^ 63) : |dec (enc r) - r| ≤ dl := by unfold enc at *; /-> h : (have n := flo 63 (r * 2305843009213693952 + enc0); if |dec n - r| ≤ dl then n else 9223372036854775808 * 9223372036854775808) < 2 ^ 63  ⊢ |dec (have n := flo 63 (r * 2305843009213693952 + enc0); if |dec n - r| ≤ dl then n else 9223372036854775808 * 9223372036854775808) - r| ≤ dl -/ grind
abbrev In (s x y z) := x < d1 s ∧ y < d2 s ∧ z < d3 s
abbrev el (f : ℕ → ℕ) (s p q j : ℕ) := if p = 0 then f (q - j) else fld (f (q - j / 2)) (j + s)
def gt (f : ℕ → ℕ) (t x y z) := let s := desc t; if In s x y z then el f (swp t) (dp s) (top s (row s x y)) z else HH
lemma gt0 (h : ¬In (desc t) x y z) : gt f t x y z = HH := if_neg h
open Lean.Parser.Tactic in
macro "geo" "[" a:simpLemma,* "]" l:(location)? : tactic => `(tactic| simp +instances only [(by decide : ¬zz = 1), false_and, ↓reduceIte,
  abw, ab, gt, In, el, fld, swp, top, row, d1, d2, d3, d4, dw, dp, dmode, dbase, $a,*] $[$l]?)
lemma raw_eq (t x y z) : raw t x y z = gt tab0 t x y z := by geo [raw]; krfl
lemma tv0 (h : ¬In (desc t) x y z) : tv t x y z = 0 := by simp [tv, raw_eq, gt0 h]
lemma ab_le (h : ab x < 2 ^ 40) : x < 2 ^ 63 ∧ |dec x| ≤ ab x / 2097152 := by
  obtain ⟨c, a⟩ : x < 2 ^ 63 ∧ x ≤ HH + ab x * 2 ^ 40 ∧ HH ≤ x + ab x * 2 ^ 40 := by unfold ab at *; split_ifs at * <;> omega
  use c; rify at a; rw [abs_le, dec, un]; /-> a : ↑x ≤ 3458764513820540928 + ↑(ab x) * 2 ^ 40 ∧ 3458764513820540928 ≤ ↑x + ↑(ab x) * 2 ^ 40  ⊢ -(↑(ab x) / 2097152) ≤ ↑x * (1 / 2305843009213693952) - 3 / 2 ∧ ↑x * (1 / 2305843009213693952) - 3 / 2 ≤ ↑(ab x) / 2097152 -/ constructor <;> linarith
def Small (f : ℕ → ℕ) (t) (n : ℕ) := ∀ x y z, gt f t x y z < 2 ^ 63 ∧ ∑ z ∈ range z, |dec (gt f t x y z)| ≤ n / 2097152
lemma row_eq (a : x < d1 s) (b : y < d2 s) : row s x y = x * d2 s + y ∧ x * d2 s + y < d1 s * d2 s :=
  ⟨by rw [row, Nat.mod_eq_of_lt, Nat.mod_eq_of_lt] <;> unfold d1 d2 at * <;> omega, by nlinarith⟩
lemma dp_lt (s) : dp s = 0 ∧ dw s = d3 s ∨ dp s = 1 ∧ d3 s = 2 * dw s := by grind [dp, dmode, dw, d3]
lemma small (e : ∀ r, g r = if r = 0 then 0 else max (g (r - 1)) (∑ j ∈ range (dw (desc t)), abw (desc t) (f (top (desc t) (r - 1) - j))))
    (h : g (d1 (desc t) * d2 (desc t)) < 2 ^ 40) : Small f t (g (d1 (desc t) * d2 (desc t))) := fun x y z => by
  --> ⊢ gt f t x y z < 2 ^ 63 ∧ ∑ z ∈ range z, |dec (gt f t x y z)| ≤ ↑(g (d1 (desc t) * d2 (desc t))) / 2097152
  by_cases i : x < d1 (desc t) ∧ y < d2 (desc t); swap; simp [gt, ← and_assoc, i]; /-> i : ¬(x < d1 (desc t) ∧ y < d2 (desc t))  ⊢ 0 ≤ ↑(g (d1 (desc t) * d2 (desc t))) / 2097152 -/ positivity
  --> i : x < d1 (desc t) ∧ y < d2 (desc t)
  have k : ∑ z ∈ range (d3 (desc t)), ab (gt f t x y z) ≤ g (d1 (desc t) * d2 (desc t)) := by
    obtain ⟨a, b⟩ := row_eq i.1 i.2
    --> a : row (desc t) x y = x * d2 (desc t) + y;  b : x * d2 (desc t) + y < d1 (desc t) * d2 (desc t)
    grw [← monotone_nat_of_le_succ (f := g) (fun n => by simp [e (n + 1)]) b, e, if_neg nn, ← le_max_right]
    --> ⊢ … ≤ ∑ j ∈ range (dw (desc t)), abw (desc t) (f (top (desc t) ((x * d2 (desc t) + y).succ - 1) - j))
    simp +contextual only [gt, In, i, mem_range.1, and_self, if_true, a, el, abw]
    --> ⊢ ∑ x_1 ∈ range (d3 (desc t)), ab (if dp (desc t) = 0 then f (top (desc t) (x * d2 (desc t) + y) - x_1) else fld (f (top (desc t) (x * d2 (desc t) + y) - x_1 / 2)) (x_1 + swp t)) ≤ ∑ j ∈ range (dw (desc t)), if dp (desc t) = 0 then ab … else ab (f (top (desc t) ((x * d2 (desc t) + y).succ - 1) - j) % 4294967296 * 4294967296) + ab (f (top (desc t) ((x * d2 (desc t) + y).succ - 1) - j) / 4294967296 * 4294967296)
    obtain p | p := dp_lt (desc t) <;> simp [p, sum_flat, sum_range_succ, fld, swp, Nat.mul_add_div, add_assoc]; /-> p : dp (desc t) = 1 ∧ d3 (desc t) = 2 * dw (desc t)  ⊢ (long) -/ split <;> simp [add_comm]
  have l z (i : z ∈ range (d3 (desc t))) := @ab_le (gt f t x y z) (((single_le_sum_of_canonicallyOrdered i).trans k).trans_lt h)
  --> l : ∀ z ∈ range (d3 (desc t)), gt f t x y z < 2 ^ 63 ∧ |dec (gt f t x y z)| ≤ ↑(ab (gt f t x y z)) / 2097152
  constructor; by_cases i : z < d3 (desc t); exact (l z (mem_range.2 i)).1; /-> i : ¬z < d3 (desc t)  ⊢ gt f t x y z < 2 ^ 63 -/ simp [gt, In, i]
  --> ⊢ ∑ z ∈ range z, |dec (gt f t x y z)| ≤ ↑(g (d1 (desc t) * d2 (desc t))) / 2097152
  refine (sum_le_sum_of_subset_of_nonneg (range_mono (z.le_add_right (d3 (desc t)))) fun _ _ _ => pz).trans ?_
  --> ⊢ ∑ i ∈ range (z + d3 (desc t)), |dec (gt f t x y i)| ≤ ↑(g (d1 (desc t) * d2 (desc t))) / 2097152
  grw [eventually_constant_sum (fun j h => by simp [gt, In, h.not_gt]) le_add_self, ← k, Nat.cast_sum, sum_div]
  --> ⊢ ∑ k ∈ range (d3 (desc t)), |dec (gt f t x y k)| ≤ ∑ i ∈ range (d3 (desc t)), ↑(ab (gt f t x y i)) / 2097152
  exact sum_le_sum fun z i => (l z i).2
lemma cast_dv (a b : ℕ) : (a / b : ℕ) ≤ (a / b : ℝ) ∧ (a / b : ℝ) < (a / b : ℕ) + 1 := (Nat.floor_eq_iff pz).1 (Nat.floor_div_eq_div ..)
set_option allowUnsafeReducibility true in
attribute [irreducible] win sft resc dsh pr pl one fixc finc Numerics.fix enc d1 d2 d4 dmode dbase abase dna tid job tab0 tab1 tab2 fd nrs raw exo ab thr guess gau sgr co sgc

end SB
end
end

section -- S.Gram

open MeasureTheory ProbabilityTheory Finset Function
open Real (exp)
open MeasureTheory.Measure (infinitePi) set_option autoImplicit false set_option maxHeartbeats 400000
open scoped NNReal ENNReal RealInnerProductSpace
noncomputable section
namespace SB
open Numerics Chance
variable {n s a b : ℕ}
lemma gram_le {α β : Type} {R : Finset α} {C : Finset β} (X Y : α → β → ℝ) (Z : α → ℕ → ℝ) (e y : α → ℝ) (r : #R ≤ 2048) (c : #C ≤ 2048 * 64)
    (h : ∀ i ∈ R, ∀ c ∈ C, |X i c - Y i c| ≤ 1 / 2 ^ 23) (k : ∀ i ∈ R, ∑ j ∈ R, |∑ c ∈ C, Y i c * Y j c + ∑ c ∈ range n, Z i c * Z j c + e i * e j| ≤ 255 / 256) :
    (∑ i ∈ R, y i * e i) ^ 2 + ∑ c ∈ C, (∑ i ∈ R, y i * X i c) ^ 2 ≤ ∑ i ∈ R, y i ^ 2 := by
  have a {G : α → α → ℝ} (k : ∀ i ∈ R, ∑ j ∈ R, |G i j| ≤ 255 / 256) (s : ∀ i j, G i j = G j i) : ∑ i ∈ R, ∑ j ∈ R, y i * y j * G i j ≤ (∑ i ∈ R, y i ^ 2) * (255 / 256) := by
    trans ∑ i ∈ R, ∑ j ∈ R, (y i ^ 2 * |G i j| + y j ^ 2 * |G j i|) / 2
    --> ⊢ ∑ i ∈ R, ∑ j ∈ R, y i * y j * G i j ≤ ∑ i ∈ R, ∑ j ∈ R, (y i ^ 2 * |G i j| + y j ^ 2 * |G j i|) / 2
    · gcongr with i _ j; rw [s j]; /-> i : α;  a✝¹ : i ∈ R;  j : α;  a✝ : j ∈ R  ⊢ y i * y j * G i j ≤ (y i ^ 2 * |G i j| + y j ^ 2 * |G i j|) / 2 -/ obtain h | h := abs_cases (G i j) <;> rw [h.1] <;> nlinarith only [h.2, sq_nonneg (y i - y j), sq_nonneg (y i + y j)]
    --> ⊢ ∑ i ∈ R, ∑ j ∈ R, (y i ^ 2 * |G i j| + y j ^ 2 * |G j i|) / 2 ≤ (∑ i ∈ R, y i ^ 2) * (255 / 256)
    simp only [← sum_div, sum_add_distrib]; nth_rw 2 [sum_comm]; simp only [add_self_div_two, ← mul_sum, sum_mul]; gcongr; /-> x : α;  a✝ : x ∈ R  ⊢ ∑ i ∈ R, |G x i| ≤ 255 / 256 -/ exact k _ ‹_›
  replace a := a k (by simp [mul_comm])
  --> a : ∑ i ∈ R, ∑ j ∈ R, y i * y j * (∑ c ∈ C, Y i c * Y j c + ∑ c ∈ range n, Z i c * Z j c + e i * e j) ≤ (∑ i ∈ R, y i ^ 2) * (255 / 256)
  simp only [mul_add, sum_add_distrib, mul_sum, sum_comm (t := C), sum_comm (t := range n), mul_mul_mul_comm (y _) (y _)] at a
  --> a : ∑ y_1 ∈ C, ∑ x ∈ R, ∑ x_1 ∈ R, y x * Y x y_1 * (y x_1 * Y x_1 y_1) + ∑ y_1 ∈ range n, ∑ x ∈ R, ∑ x_1 ∈ R, y x * Z x y_1 * (y x_1 * Z x_1 y_1) + ∑ x ∈ R, ∑ x_1 ∈ R, y x * e x * (y x_1 * e x_1) ≤ (∑ i ∈ R, y i ^ 2) * (255 / 256)
  simp only [← sum_mul, ← mul_sum, ← sq] at a
  --> a : ∑ x ∈ C, (∑ i ∈ R, y i * Y i x) ^ 2 + ∑ x ∈ range n, (∑ i ∈ R, y i * Z i x) ^ 2 + (∑ i ∈ R, y i * e i) ^ 2 ≤ (∑ i ∈ R, y i ^ 2) * (255 / 256)
  have b c (n : c ∈ C) : (∑ i ∈ R, y i * X i c) ^ 2 ≤ (∑ i ∈ R, y i * Y i c) ^ 2 * (512 / 511) + (∑ i ∈ R, y i ^ 2) / 2 ^ 26 := by
    have := sum_mul_sq_le_sq_mul_sq R y fun i => X i c - Y i c
    --> this : (∑ i ∈ R, y i * (X i c - Y i c)) ^ 2 ≤ (∑ i ∈ R, y i ^ 2) * ∑ i ∈ R, (X i c - Y i c) ^ 2
    grw [sum_le_sum fun i m => (sq_abs _).ge.trans (pow_le_pow_left₀ pz (h i m c n) 2), sum_const, nsmul_eq_mul, r] at this
    --> this : (∑ i ∈ R, y i * (X i c - Y i c)) ^ 2 ≤ (∑ i ∈ R, y i ^ 2) * (↑2048 * (1 / 2 ^ 23) ^ 2)
    simp only [mul_sub, sum_sub_distrib] at this
    --> this : (∑ x ∈ R, y x * X x c - ∑ x ∈ R, y x * Y x c) ^ 2 ≤ (∑ i ∈ R, y i ^ 2) * (↑2048 * (1 / 2 ^ 23) ^ 2)
    linarith [sq_nonneg (511 * ∑ i ∈ R, y i * X i c - 512 * ∑ i ∈ R, y i * Y i c)]
  grw [sum_le_sum b, sum_add_distrib, sum_const, nsmul_eq_mul, c, ← sum_mul]; push_cast
  --> ⊢ (∑ i ∈ R, y i * e i) ^ 2 + ((∑ i ∈ C, (∑ i_1 ∈ R, y i_1 * Y i_1 i) ^ 2) * (512 / 511) + 131072 * ((∑ i ∈ R, y i ^ 2) / 2 ^ 26)) ≤ ∑ i ∈ R, y i ^ 2
  linarith [(pz : 0 ≤ ∑ i ∈ R, y i ^ 2), sq_nonneg (∑ i ∈ R, y i * e i), (pz : 0 ≤ ∑ c ∈ range n, (∑ i ∈ R, y i * Z i c) ^ 2)]
def II (k : ℕ) : Finset Row := (range 4).sigma fun I => range (dd k I)
@[simp, grind =] lemma mem_II {k i} : i ∈ II k ↔ i.1 < 4 ∧ i.2 < dd k i.1 := by simp [II]
lemma sum_II {M} [AddCommMonoid M] (k) (f : Row → M) : ∑ i ∈ II k, f i = ∑ I ∈ range 4, ∑ i ∈ range (dd k I), f ⟨I, i⟩ := sum_sigma ..
def sg (k : ℕ) (i : Row) := sig k i.1 i.2
lemma sg0 (k i) : 0 < sg k i := by unfold sg sig sgr un; /-> ⊢ 0 < ↑(2048 + sgc (ro k i.fst + i.snd) % 2048) * 2 ^ (sgc (ro k i.fst + i.snd) / 2048) * (1 / 2305843009213693952) * (1 / 2305843009213693952) * 16 -/ positivity
def flt (n : ℕ) : ℝ := (2048 + n % 2048 : ℕ) * 2 ^ (n / 2048)
def d23 (n : ℕ) : ℝ := n / 2 ^ 23 - 1
lemma resc_le {d} (h : resc a n d < 2 ^ 63) : |dec a * flt n / flt d - d23 (resc a n d)| ≤ 1 / 2 ^ 23 := by
  geo [resc] at *; generalize he : n / 2048 + 128 - _ = e, hb : max a _ - _ = b at *
  --> e b : ℕ;  he : n / 2048 + 128 - d / 2048 = e
  --> hb : max a 3458764513820540928 - min a 3458764513820540928 = b  ⊢ (long)
  generalize hB : ite (156 ≤ e) (_ : ℕ) _ = B at *; generalize hc : _ / 1024 = c at *
  --> B : ℕ;  hB : (if 156 ≤ e then b * pw (e - 156) else b / pw ((156 - e) / 2) / pw ((157 - e) / 2)) = B
  --> c : ℕ;  hc : (B * (2048 + n % 2048) / (2048 + d % 2048) + 512) / 1024 = c
  --> h : (if e = 0 ∨ 8388608 < c then 9223372036854775808 * 9223372036854775808 else if 3458764513820540928 < a then 8388608 + c else 8388608 - c) < 2 ^ 63
  --> ⊢ |dec a * flt n / flt d - d23 (if e = 0 ∨ 8388608 < c then 9223372036854775808 * 9223372036854775808 else if 3458764513820540928 < a then 8388608 + c else 8388608 - c)| ≤ 1 / 2 ^ 23
  obtain ⟨u, v⟩ : ¬e = 0 ∧ c ≤ 8388608 := by split_ifs at h <;> omega
  obtain ⟨f, p, q, r⟩ : ∃ f : ℝ, f = (2048 + n % 2048 : ℕ) / (2048 + d % 2048 : ℕ) ∧ 0 ≤ f ∧ f ≤ 2 := ⟨_, rfl, pz, by rw [div_le_iff₀ pz]; norm_cast; /-> ⊢ 2048 + n % 2048 ≤ 2 * (2048 + d % 2048) -/ omega⟩
  have w : flt n / flt d = 2 ^ e / 2 ^ 128 * f := by rw [← he, pow_sub₀ _ nn (by omega), p, flt, flt]; field_simp; /-> ⊢ 2 ^ (n / 2048) * 2 ^ 128 = 2 ^ (n / 2048 + 128) -/ ring
  replace hB : b * 2 ^ e / 2 ^ 156 = B := by
    subst hB; unfold pw; split_ifs with h; /-> hc : ((if 156 ≤ e then b * pw (e - 156) else b / pw ((156 - e) / 2) / pw ((157 - e) / 2)) * (2048 + n % 2048) / (2048 + d % 2048) + 512) / 1024 = c;  h : 156 ≤ e  ⊢ b * 2 ^ e / 2 ^ 156 = b * 2 ^ (e - 156) -/ rw [Nat.mul_div_assoc _ (pow_dvd_pow 2 h), Nat.pow_div h nn]
    --> hc : ((if 156 ≤ e then b * pw (e - 156) else b / pw ((156 - e) / 2) / pw ((157 - e) / 2)) * (2048 + n % 2048) / (2048 + d % 2048) + 512) / 1024 = c
    --> h : ¬156 ≤ e  ⊢ b * 2 ^ e / 2 ^ 156 = b / 2 ^ ((156 - e) / 2) / 2 ^ ((157 - e) / 2)
    rw [Nat.div_div_eq_div_mul, ← Nat.mul_div_mul_right b _ e.two_pow_pos, ← pow_add, ← pow_add]; congr 2; /-> ⊢ 156 = (156 - e) / 2 + (157 - e) / 2 + e -/ omega
  have x := cast_dv (b * 2 ^ e) (2 ^ 156); have y := cast_dv (B * (2048 + n % 2048)) (2048 + d % 2048)
  --> x : ↑(b * 2 ^ e / 2 ^ 156) ≤ ↑(b * 2 ^ e) / ↑(2 ^ 156) ∧ ↑(b * 2 ^ e) / ↑(2 ^ 156) < ↑(b * 2 ^ e / 2 ^ 156) + 1
  --> y : ↑(B * (2048 + n % 2048) / (2048 + d % 2048)) ≤ ↑(B * (2048 + n % 2048)) / ↑(2048 + d % 2048) ∧ ↑(B * (2048 + n % 2048)) / ↑(2048 + d % 2048) < ↑(B * (2048 + n % 2048) / (2048 + d % 2048)) + 1
  rw [Nat.cast_mul, mul_div_assoc, ← p] at y; generalize B * _ / _ = C at y hc
  --> C : ℕ;  y : ↑C ≤ ↑B * f ∧ ↑B * f < ↑C + 1;  hc : (C + 512) / 1024 = c
  have z := cast_dv (C + 512) 1024; rw [hB, hc] at *; push_cast at x z
  --> hB : B = B;  hc : c = c
  --> x : ↑B ≤ ↑b * 2 ^ e / 91343852333181432387730302044767688728495783936 ∧ ↑b * 2 ^ e / 91343852333181432387730302044767688728495783936 < ↑B + 1
  --> z : ↑c ≤ (↑C + 512) / 1024 ∧ (↑C + 512) / 1024 < ↑c + 1
  obtain ⟨_, _⟩ : c ≤ b * 2 ^ e * f / 2 ^ 166 + 1 ∧ b * 2 ^ e * f / 2 ^ 166 ≤ c + 1 := by constructor <;> nlinarith only [x, y, z, q, r]
  rw [if_neg (by omega), mul_div_assoc, w, abs_le, dec, un, d23]; split
  --> h✝ : 3458764513820540928 < a
  --> ⊢ -(1 / 2 ^ 23) ≤ (↑a * (1 / 2305843009213693952) - 3 / 2) * (2 ^ e / 2 ^ 128 * f) - (↑(8388608 + c) / 2 ^ 23 - 1) ∧ (↑a * (1 / 2305843009213693952) - 3 / 2) * (2 ^ e / 2 ^ 128 * f) - (↑(8388608 + c) / 2 ^ 23 - 1) ≤ 1 / 2 ^ 23
  · rw [show a = HH + b by omega]; push_cast; /-> ⊢ -(1 / 2 ^ 23) ≤ ((3458764513820540928 + ↑b) * (1 / 2305843009213693952) - 3 / 2) * (2 ^ e / 2 ^ 128 * f) - ((8388608 + ↑c) / 2 ^ 23 - 1) ∧ ((3458764513820540928 + ↑b) * (1 / 2305843009213693952) - 3 / 2) * (2 ^ e / 2 ^ 128 * f) - ((8388608 + ↑c) / 2 ^ 23 - 1) ≤ 1 / 2 ^ 23 -/ constructor <;> linarith
  --> h✝ : ¬3458764513820540928 < a
  --> ⊢ -(1 / 2 ^ 23) ≤ (↑a * (1 / 2305843009213693952) - 3 / 2) * (2 ^ e / 2 ^ 128 * f) - (↑(8388608 - c) / 2 ^ 23 - 1) ∧ (↑a * (1 / 2305843009213693952) - 3 / 2) * (2 ^ e / 2 ^ 128 * f) - (↑(8388608 - c) / 2 ^ 23 - 1) ≤ 1 / 2 ^ 23
  · rw [show a = HH - b by omega]; push_cast [v, show b ≤ HH by omega]; /-> ⊢ -(1 / 2 ^ 23) ≤ ((3458764513820540928 - ↑b) * (1 / 2305843009213693952) - 3 / 2) * (2 ^ e / 2 ^ 128 * f) - ((8388608 - ↑c) / 2 ^ 23 - 1) ∧ ((3458764513820540928 - ↑b) * (1 / 2305843009213693952) - 3 / 2) * (2 ^ e / 2 ^ 128 * f) - ((8388608 - ↑c) / 2 ^ 23 - 1) ≤ 1 / 2 ^ 23 -/ constructor <;> linarith
lemma sum_cut (f g : ℕ → ℝ) (h : a ≤ n) : ∑ c ∈ range n, (if c < a then f c else 0) * (if c < b then g c else 0) = ∑ c ∈ range (min a b), f c * g c := by
  simp only [ite_zero_mul_ite_zero, ← sum_filter]; congr 1; /-> ⊢ {a_1 ∈ range n | a_1 < a ∧ a_1 < b} = range (min a b) -/ grind
lemma un0 : 0 < un := by norm_num [un]
variable [Fact Facts]
lemma par : type_of% (fact 8) := fact 8
lemma rs_ro {k I i} (hk : k ≤ nL + 1) (a : I < 4) (b : i < dd k I) : rs (ro k I + i) / 4 = k ∧ rs (ro k I + i) % 4 = I := by
  have := (fact 9).1 k (by omega) I a i b; /-> this : rs (ro k I + i) = 4 * k + I -/ omega
lemma d2_le {k I J} (hk : k ≤ nL) (a : I < 4) (b : J < 4) : d2 (desc (tid k I J 0)) ≤ nM := (((fact 2) k (by omega)).2 I a).2.2 J b
lemma rep1 (w) : 1 ≤ rep w / un := by
  have k {p} [Decidable p] (x) : un ≤ if p then max x un else un * (goal + 1) := by split <;> simp [un0, (fact 11).2.2.1.le]
  rw [one_le_div un0]; /-> ⊢ un ≤ rep w -/ exact k _
lemma le_prod {f : ℕ → ℝ} (h : ∀ i, 1 ≤ f i) (k : a < n) : f a ≤ ∏ i ∈ range n, f i := by
  grw [← mul_prod_erase _ _ (mem_range.2 k), ← one_le_prod fun _ _ => h _, mul_one]; /-> ⊢ 0 ≤ f a -/ linarith [h a]
lemma item1 (w i) : 1 ≤ item w i := by
  unfold item; split_ifs; /-> h✝ : i < nU  ⊢ 1 ≤ ∏ j ∈ range nV, rep (part w (nV * i + j)) / un -/ exacts [one_le_prod fun _ _ => rep1 _, one_le_pow₀ (by simp [one_le_div un0]), le_rfl, by simp [(fact 11).2.2.1.le]]
lemma item_le {w} (h : Passes w) (k : a < nU + 1 + 16) : item w a ≤ goal := (le_prod (item1 w) k).trans ((div_le_one (fact 11).2.2.1).1 h.1)
lemma side1 (k : a < 2 * nL + 2) : side a = 1 := by
  obtain ⟨w, h⟩ := nonempty_of_measureReal_ne_zero ((fact 12).trans' nn).ne'
  --> w : Draw;  h : w ∈ {d | Passes d}
  have := item_le (a := nU + 1 + a % 16) h (by omega); unfold item at this; split_ifs at this with _ _ h <;> try omega
  --> _✝ : ¬nU + 1 + a % 16 < nU;  _ : ¬nU + 1 + a % 16 = nU
  --> h : ∀ j < 2 * nL + 2, j % 16 ≠ nU + 1 + a % 16 - nU - 1 ∨ side j = 1;  this : 1 ≤ goal
  exact (h a k).resolve_left (by omega); /-> _✝ : ¬nU + 1 + a % 16 < nU;  _ : ¬nU + 1 + a % 16 = nU;  h : ¬∀ j < 2 * nL + 2, j % 16 ≠ nU + 1 + a % 16 - nU - 1 ∨ side j = 1;  this : goal + 1 ≤ goal -/ linarith
unseal d2 tid in
theorem lmi_le {k} (hk : k ≤ nL) (hs : s < 2) (y : Row → ℝ) : (∑ i ∈ II (k + s), y i * lm s k i.1 i.2) ^ 2 + ∑ j ∈ II (k + 1 - s), ∑ p ∈ range nM,
    (∑ i ∈ II (k + s), y i * (tv (lt s k i.1 j.1) (if s = 0 then i.2 else j.2) p (if s = 0 then j.2 else i.2) *
      flt (lco s (ro (k + 1 - s) j.1 + j.2)) / flt (lco s (ro (k + s) i.1 + i.2)))) ^ 2 ≤ ∑ i ∈ II (k + s), y i ^ 2 := by
  have h : lmi s k = 1 := by convert Nat.eq_one_of_mul_eq_one_right (@side1 (2 * k + s) _ (by omega)) using 2 <;> omega
  have c k (h : k < nL + 2) : #(II k) ≤ 2048 ∧ ∀ I < 4, ro k 0 ≤ ro k I ∧ ro k I + dd k I ≤ ro k 3 + dd k 3 := by
    obtain ⟨_, h⟩ := (fact 2) k h; have := (h 0 nn).2.1; have := (h 1 nn).2.1; have := (h 2 nn).2.1; clear h
    --> left✝ : ro k 3 + dd k 3 ≤ ro k 0 + 2048;  this✝¹ : 0 = 3 ∨ ro k (0 + 1) = ro k 0 + dd k 0
    --> this✝ : 1 = 3 ∨ ro k (1 + 1) = ro k 1 + dd k 1;  this : 2 = 3 ∨ ro k (2 + 1) = ro k 2 + dd k 2
    simp [II, sum_range_succ] at *; /-> hs : s ≤ 1;  this✝¹ : ro k 1 = ro k 0 + dd k 0;  this✝ : ro k 2 = ro k 1 + dd k 1;  this : ro k 3 = ro k 2 + dd k 2  ⊢ dd k 0 + dd k 1 + dd k 2 + dd k 3 ≤ 2048 ∧ ∀ I < 4, ro k 0 ≤ ro k I ∧ ro k I + dd k I ≤ ro k 3 + dd k 3 -/ exact ⟨by omega, fun I _ => by interval_cases I <;> omega⟩
  unfold lmi at h; extract_lets -underBinder r0 c0 n w _ x ad ln sm dot g e en ll gm ok ge ix at h
  --> r0 c0 n w : ℕ;  geo✝ x : ℕ → ℕ;  ad : ℕ → ℕ → ℕ;  ln : ℕ → ℕ → ℕ → ℕ;  sm : ℕ → ℕ → ℕ
  --> dot g : ℕ → ℕ → ℕ → ℕ;  e : ℕ → ℝ;  en : ℕ → ℕ;  ll : ℕ → ℕ → ℕ;  gm : ℕ → ℕ → ℝ
  --> ok : ℕ → ℕ → ℕ → ℕ → ℕ → ℕ → ℕ → ℕ → ℕ;  ge : ℕ → ℕ → ℝ;  ix : ℕ → ℕ → ℕ
  --> h : (if ∀ I < 4, ∀ i < dd (k + s) I, (∀ J < 4, ok I i J (ad (ix I i) J) (if s = 0 then ((k * 4 + I) * 4 + J) * 32 + 0 else ((k * 4 + J) * 4 + I) * 32 + 0) (dd (k + 1 - s) J) (ro (k + s) I + i) (ro (k + 1 - s) J) = 1) ∧ ∑ U ∈ range 4, ∑ j ∈ range (dd (k + s) U), ge (ix I i) (ix U j) ≤ 255 / 256 then 1 else 0) = 1
  replace h := of_ite h; clear_value ad; clear_value x; have hl I U J : ln I U J = dd (k + 1 - s) J * min (d2 (desc (lt s k I J))) (d2 (desc (lt s k U J))) := rfl
  --> h : ∀ I < 4, ∀ i < dd (k + s) I, (∀ J < 4, ok I i J (ad (ix I i) J) (if s = 0 then ((k * 4 + I) * 4 + J) * 32 + 0 else ((k * 4 + J) * 4 + I) * 32 + 0) (dd (k + 1 - s) J) (ro (k + s) I + i) (ro (k + 1 - s) J) = 1) ∧ ∑ U ∈ range 4, ∑ j ∈ range (dd (k + s) U), ge (ix I i) (ix U j) ≤ 255 / 256
  rw [← sum_product']
  --> ⊢ … + ∑ x ∈ II (k + 1 - s) ×ˢ range nM, (∑ i ∈ II (k + s), y i * (tv (lt s k i.fst x.1.fst) (if s = 0 then i.snd else x.1.snd) x.2 (if s = 0 then x.1.snd else i.snd) * flt (lco s (ro (k + 1 - s) x.1.fst + x.1.snd)) / …)) ^ 2 ≤ ∑ i ∈ II (k + s), y i ^ 2
  refine gram_le (α := Row) (β := Row × ℕ) (n := n) _ (fun i c => if c.2 < d2 (desc (lt s k i.1 c.1.1)) then d23 (x (ad (ix i.1 i.2) c.1.1 - (dd (k + 1 - s) c.1.1 * c.2 + c.1.2))) else 0)
    (fun i c => if c < ix i.1 i.2 + 1 then d23 (lmi.l r0 n sm g en (ix i.1 i.2 * n + c) % 16777216) else 0) (fun i => lm s k i.1 i.2) y
    (c (k + s) (by omega)).1 ((card_product ..).trans_le (Nat.mul_le_mul (c (k + 1 - s) (by omega)).1 (by simp [par]))) (fun i a c b => ?_) fun i a => ?_
  --> i : Row;  a : i ∈ II (k + s);  c : Row × ℕ;  b : c ∈ II (k + 1 - s) ×ˢ range nM
  --> ⊢ |tv (lt s k i.fst c.1.fst) (if s = 0 then i.snd else c.1.snd) c.2 (if s = 0 then c.1.snd else i.snd) * flt (lco s (ro (k + 1 - s) c.1.fst + c.1.snd)) / … - if c.2 < d2 (desc (lt s k i.fst c.1.fst)) then d23 (x (ad (ix i.fst i.snd) c.1.fst - (dd (k + 1 - s) c.1.fst * c.2 + c.1.snd))) else 0| ≤ 1 / 2 ^ 23
  · simp at a b; by_cases p : c.2 < d2 (desc (lt s k i.1 c.1.1)); swap; /-> a : i.fst < 4 ∧ i.snd < dd (k + s) i.fst;  b : (c.1.fst < 4 ∧ c.1.snd < dd (k + 1 - s) c.1.fst) ∧ c.2 < nM;  p : ¬c.2 < d2 (desc (lt s k i.fst c.1.fst)) -/ simp [tv0, In, p]
    --> a : i.fst < 4 ∧ i.snd < dd (k + s) i.fst
    --> b : (c.1.fst < 4 ∧ c.1.snd < dd (k + 1 - s) c.1.fst) ∧ c.2 < nM
    --> p : c.2 < d2 (desc (lt s k i.fst c.1.fst))
    obtain ⟨u, v⟩ : _ ∧ _ = lx s k (lt s k i.1 c.1.1) _ _ _ _ _ := of_ite ((of_ite ((h _ a.1 _ a.2).1 _ b.1.1)).2 _ p _ b.1.2)
    --> u : x (ad (ix i.fst i.snd) c.1.fst - (dd (k + 1 - s) c.1.fst * c.2 + c.1.snd)) < 9223372036854775808
    --> v : x (ad (ix i.fst i.snd) c.1.fst - (dd (k + 1 - s) c.1.fst * c.2 + c.1.snd)) = lx s k (lt s k i.fst c.1.fst) i.snd c.2 c.1.snd (ro (k + s) i.fst + i.snd) (ro (k + 1 - s) c.1.fst + c.1.snd)
    have e t i p j r c : lx s k t i p j r c = resc (raw t (if s = 0 then i else j) p (if s = 0 then j else i)) (lco s c) (lco s r + 2048 * exo t (if s = 0 then i else j)) := by geo [lx, lco, exo, dex]
    rw [if_pos p]; rw [v, e] at u ⊢; convert resc_le u using 3; simp [tv, flt, scl, Nat.add_mul_div_left]; field_simp; /-> u : resc (raw (lt s k i.fst c.1.fst) (if s = 0 then i.snd else c.1.snd) c.2 (if s = 0 then c.1.snd else i.snd)) (lco s (ro (k + 1 - s) c.1.fst + c.1.snd)) (lco s (ro (k + s) i.fst + i.snd) + 2048 * exo (lt s k i.fst c.1.fst) (if s = 0 then i.snd else c.1.snd)) < 9223372036854775808  ⊢ (long) -/ ring
  --> i : Row;  a : i ∈ II (k + s)  ⊢ (long)
  rw [mem_II] at a; refine le_of_eq_of_le (.trans (sum_congr rfl fun j b => congrArg abs ?_) (sum_II _ fun j => ge (ix i.1 i.2) (ix j.1 j.2))) (h _ a.1 _ a.2).2
  --> a : i.fst < 4 ∧ i.snd < dd (k + s) i.fst;  j : Row;  b : j ∈ II (k + s)  ⊢ (long)
  rw [mem_II] at b; replace h I a i b J c := (of_ite ((h I a i b).1 J c)).1
  --> b : j.fst < 4 ∧ j.snd < dd (k + s) j.fst
  --> h : ∀ I < 4, ∀ i < dd (k + s) I, ∀ J < 4, dd (k + 1 - s) J * nM + 63 ≤ ad (ix I i) J  ⊢ (long)
  wlog o : ix j.1 j.2 ≤ ix i.1 i.2 generalizing i j
  --> o : ¬ix j.fst j.snd ≤ ix i.fst i.snd  ⊢ (long)
  · rw [max_comm, min_comm, mul_comm (e _), ← this j b i a (by omega)]
    exact congr($(sum_congr rfl fun _ _ => mul_comm ..) + $(sum_congr rfl fun _ _ => mul_comm ..) + $(mul_comm ..))
  --> o : ix j.fst j.snd ≤ ix i.fst i.snd  ⊢ (long)
  have r {I i} (h : I < 4 ∧ i < dd (k + s) I) : r0 + ix I i = ro (k + s) I + i ∧ ix I i < n ∧ min (ix I i) (n - 1) = ix I i ∧ rs (ro (k + s) I + i) % 4 = I := by
    have := (c (k + s) (by omega)).2 I h.1; have := rs_ro (by omega) h.1 h.2; simp only [ix]; /-> this✝ : ro (k + s) 0 ≤ ro (k + s) I ∧ ro (k + s) I + dd (k + s) I ≤ ro (k + s) 3 + dd (k + s) 3;  this : rs (ro (k + s) I + i) / 4 = k + s ∧ rs (ro (k + s) I + i) % 4 = I  ⊢ r0 + (ro (k + s) I + i - r0) = ro (k + s) I + i ∧ ro (k + s) I + i - r0 < n ∧ min (ro (k + s) I + i - r0) (n - 1) = ro (k + s) I + i - r0 ∧ rs (ro (k + s) I + i) % 4 = I -/ omega
  have m {I J} (a : I < 4) (b : J < 4) : d2 (desc (lt s k I J)) ≤ nM := by unfold lt; /-> ⊢ d2 (desc (if s = 0 then tid k I J 0 else tid k J I 0)) ≤ nM -/ split <;> apply d2_le <;> assumption
  have d a b l (_ : 63 + l ≤ a ∧ 63 + l ≤ b) (h : 8 ∣ l) : ∑ j ∈ range l, d23 (x (a - j)) * d23 (x (b - j)) =
      (dot a b (l / 8) + l * 70368744177664 : ℕ) / 2 ^ 46 - (∑ j ∈ range l, x (a - j) + ∑ j ∈ range l, x (b - j) : ℕ) / 2 ^ 23 := by
    have : dot a b (l / 8) = ∑ j ∈ range l, x (a - j) * x (b - j) := by
      obtain ⟨l, rfl⟩ := h; rw [sum_flat, ← sum_range_reflect, Nat.mul_div_cancel_left _ nn]; refine sum_congr rfl fun t h => ?_; rw [mem_range] at h
      --> x✝ : 63 + 8 * l ≤ a ∧ 63 + 8 * l ≤ b;  t : ℕ;  h : t < l  ⊢ (long)
      geo [sum_range_succ, sum_range_zero]; simp (disch := omega) only [max_eq_left, Nat.sub_sub, zero_add]
    rw [this, show l * _ = ∑ _ ∈ range l, 70368744177664 by simp]; push_cast; simp only [← sum_add_distrib, sum_div, ← sum_sub_distrib, d23]; congr! 1; /-> a✝ : x✝ ∈ range l  ⊢ (↑(x (a - x✝)) / 2 ^ 23 - 1) * (↑(x (b - x✝)) / 2 ^ 23 - 1) = (↑(x (a - x✝)) * ↑(x (b - x✝)) + 70368744177664) / 2 ^ 46 - (↑(x (a - x✝)) + ↑(x (b - x✝))) / 2 ^ 23 -/ ring
  have p a b : d23 (a % 16777216) * d23 (b % 16777216) = sp a b / 2 ^ 46 - 1 := by
    rw [sp, Nat.cast_sub, d23, d23]; push_cast; /-> ⊢ (↑(a % 16777216) / 2 ^ 23 - 1) * (↑(b % 16777216) / 2 ^ 23 - 1) = (↑(a % 16777216) * ↑(b % 16777216) + 140737488355328 - (↑(a % 16777216) + ↑(b % 16777216)) * 8388608) / 2 ^ 46 - 1 -/ ring
    --> ⊢ (a % 16777216 + b % 16777216) * 8388608 ≤ a % 16777216 * (b % 16777216) + 140737488355328
    have u := @Nat.mod_lt a 16777216 nn; have v := @Nat.mod_lt b 16777216 nn; /-> u : a % 16777216 < 16777216;  v : b % 16777216 < 16777216 -/ nlinarith only [u, v, Nat.zero_le (a % 16777216 * (b % 16777216))]
  rw [max_eq_left o, min_eq_right o, sum_cut _ _ (r a).2.1, min_eq_right (by omega), sum_product, sum_II, sum_congr rfl fun J hJ => .trans _
    (d (ad (ix i.1 i.2) J) (ad (ix j.1 j.2) J) (ln i.1 j.1 J) _ _)]
  · have c J : ln j.1 i.1 J = ln i.1 j.1 J := by rw [hl, hl, min_comm]
    clear d; clear_value dot ln; geo [c, Nat.div_add_mod, gm, g, ll, sm, e, r a, r b, o, and_self, ← sp.eq_1, p, Nat.add_sub_cancel_left]
    push_cast [scl, sum_sub_distrib, sum_add_distrib, ← sum_div, sum_const, card_range, nsmul_eq_mul]; linear_combination
  all_goals intro J hJ; rw [mem_range] at hJ; rw [hl]
  --> J : ℕ;  hJ : J < 4  ⊢ (long)
  · simp only [sum_cut _ _ (m a.1 hJ)]; /-> ⊢ ∑ x_1 ∈ range (dd (k + 1 - s) J), ∑ c ∈ range (min (d2 (desc (lt s k i.fst J))) (d2 (desc (lt s k j.fst J)))), d23 (x (ad (ix i.fst i.snd) J - (dd (k + 1 - s) J * c + x_1))) * d23 (x (ad (ix j.fst j.snd) J - (dd (k + 1 - s) J * c + x_1))) = ∑ j_1 ∈ range (dd (k + 1 - s) J * min (d2 (desc (lt s k i.fst J))) (d2 (desc (lt s k j.fst J)))), d23 (x (ad (ix i.fst i.snd) J - j_1)) * d23 (x (ad (ix j.fst j.snd) J - j_1)) -/ rw [sum_flat, sum_comm]
  --> J : ℕ;  hJ : J < 4
  --> ⊢ 63 + dd (k + 1 - s) J * min (d2 (desc (lt s k i.fst J))) (d2 (desc (lt s k j.fst J))) ≤ ad (ix i.fst i.snd) J ∧ 63 + dd (k + 1 - s) J * min (d2 (desc (lt s k i.fst J))) (d2 (desc (lt s k j.fst J))) ≤ ad (ix j.fst j.snd) J
  · grw [← h _ a.1 _ a.2 J hJ, ← h _ b.1 _ b.2 J hJ, min_le_left, m a.1 hJ]; /-> ⊢ 63 + dd (k + 1 - s) J * nM ≤ dd (k + 1 - s) J * nM + 63 ∧ 63 + dd (k + 1 - s) J * nM ≤ dd (k + 1 - s) J * nM + 63 -/ omega
  --> J : ℕ;  hJ : J < 4
  --> ⊢ 8 ∣ dd (k + 1 - s) J * min (d2 (desc (lt s k i.fst J))) (d2 (desc (lt s k j.fst J)))
  · exact (Nat.dvd_of_mod_eq_zero (((fact 2) _ (by omega)).2 J hJ).1).mul_right _

end SB
end
end

section -- S.Basis

open MeasureTheory ProbabilityTheory Finset Function
open Real (exp)
open MeasureTheory.Measure (infinitePi) set_option autoImplicit false set_option maxHeartbeats 400000
open scoped NNReal ENNReal RealInnerProductSpace
noncomputable section
namespace SB
open Numerics
variable {r : ℝ} {z k c o p a : ℕ} {l Y : ℝ≥0 → ℝ}
def Ex (n : ℕ) (x : ℝ≥0) := exp (-(n / 16384) * x)
@[fun_prop] lemma Ex_bm (n) : Bm fun x => Ex n x := exp_bm pz fp
lemma Ex_add (a b x) : Ex (a + b) x = Ex a x * Ex b x := by simp only [Ex, ← Real.exp_add]; push_cast; /-> ⊢ exp (-((↑a + ↑b) / 16384) * ↑x) = exp (-(↑a / 16384) * ↑x + -(↑b / 16384) * ↑x) -/ ring_nf
lemma Ex_tilt (h : 0 < r) (_ : Measurable l) (n) : ∫ x, l x * Ex n x ∂ex r = lpl r n * ∫ x, l x ∂ex (r + n / 16384) := by
  simp only [mul_comm (l _)]; /-> ⊢ ∫ (x : ℝ≥0), Ex n x * l x ∂ex r = lpl r n * ∫ (x : ℝ≥0), l x ∂ex (r + ↑n / 16384) -/ exact ex_tilt h pz rfl
lemma Ex_int (h : 0 < r) (n) : ∫ x, Ex n x ∂ex r = lpl r n := ex_exp h pz
def ff (z a : ℕ) (x) := ∑ b ∈ range nE, co z a b * Ex (ea z b) x
@[fun_prop] lemma ff_bm (z a) : Bm fun x => ff z a x := by unfold ff; /-> ⊢ Bm fun x => ∑ b ∈ range nE, co z a b * Ex (ea z b) x -/ fun_prop
lemma int_ff (_ : Bm l) : ∫ x, l x * ff z a x ∂ex r = ∑ b ∈ range nE, co z a b * ∫ x, l x * Ex (ea z b) x ∂ex r := by
  lin [ff, mul_sum, mul_left_comm (l _)]
lemma ff_add (_ : Bm l) (d) : ∫ x, ff z a (d + x) * l x ∂ex r = ∑ b ∈ range nE, Ex (ea z b) d * (co z a b * ∫ x, Ex (ea z b) x * l x ∂ex r) := by
  lin [ff, sum_mul]; simp only [← integral_const_mul, Ex, NNReal.coe_add, mul_add, Real.exp_add]; congr! 3; /-> a✝ : x✝¹ ∈ range nE  ⊢ co z a x✝¹ * (exp (-(↑(ea z x✝¹) / 16384) * ↑d) * exp (-(↑(ea z x✝¹) / 16384) * ↑x✝)) * l x✝ = exp (-(↑(ea z x✝¹) / 16384) * ↑d) * (co z a x✝¹ * (exp (-(↑(ea z x✝¹) / 16384) * ↑x✝) * l x✝)) -/ ring
def ap (z p k b : ℕ) (f : ℕ → ℕ → ℝ) := if k = 0 then ∑ l ∈ range nE, kk z p b l * (f 0 b - f 1 l) else co (1 - z) p b * f 1 b
def Uf (z p k b : ℕ) (x) := ap z p k b fun j c => Ex (xp z j c) x
@[fun_prop] lemma Uf_bm (z p k b) : Bm fun x => Uf z p k b x := by unfold Uf ap; /-> ⊢ Bm fun x => if k = 0 then ∑ l ∈ range nE, kk z p b l * ((fun j c => Ex (xp z j c) x) 0 b - (fun j c => Ex (xp z j c) x) 1 l) else co (1 - z) p b * (fun j c => Ex (xp z j c) x) 1 b -/ fun_prop
lemma int_Uf (_ : Bm l) (b) : ∫ x, l x * Uf z p k b x ∂ex r = ap z p k b fun j c => ∫ x, l x * Ex (xp z j c) x ∂ex r := by
  unfold Uf ap; /-> ⊢ ∫ (x : ℝ≥0), l x * if k = 0 then ∑ l ∈ range nE, kk z p b l * ((fun j c => Ex (xp z j c) x) 0 b - (fun j c => Ex (xp z j c) x) 1 l) else co (1 - z) p b * (fun j c => Ex (xp z j c) x) 1 b ∂ex r = if k = 0 then ∑ l_1 ∈ range nE, kk z p b l_1 * ((fun j c => …) 0 b - (fun j c => ∫ (x : ℝ≥0), l x * Ex (xp z j c) x ∂ex r) 1 l_1) else co (1 - z) p b * (fun j c => ∫ (x : ℝ≥0), l x * Ex (xp z j c) x ∂ex r) 1 b -/ split <;> lin [mul_sum, mul_left_comm (l _), mul_sub (l _)]
lemma rte0 (z) : 0 < (rte z / 16384 : ℝ) := by unfold rte; /-> ⊢ 0 < ↑(if z = 0 then 2048 else 14336) / 16384 -/ positivity
notation "Pz" z:max => ex (rte z / 16384)
lemma lap_eq (b j) : ∫ x, Uf z p k b x * Ex (xp z j c) x ∂Pz z = lap z p k b j c := by
  lin [mul_comm (Uf ..), int_Uf, ← Ex_add, Ex_int (rte0 z), add_comm (xp z j c)]; /-> ⊢ (ap z p k b fun j_1 c_1 => lpl (↑(rte z) / 16384) (xp z j_1 c_1 + xp z j c)) = lap z p k b j c -/ rfl
lemma conv {a b : ℝ} (ha : 0 < a) (hb : 0 < b) (h : a ≠ b) (_ : Bm l) :
    ∫ d, ∫ m, l (d + m) ∂ex b ∂ex a = (a * ∫ x, l x ∂ex b - b * ∫ x, l x ∂ex a) / (a - b) := by
  wlog o : 0 < a - b generalizing a b
  --> this : ∀ {a b : ℝ}, 0 < a → 0 < b → a ≠ b → 0 < a - b → ∫ (d : ℝ≥0), ∫ (m : ℝ≥0), l (d + m) ∂ex b ∂ex a = (a * ∫ (x : ℝ≥0), l x ∂ex b - b * ∫ (x : ℝ≥0), l x ∂ex a) / (a - b)
  --> o : ¬0 < a - b
  · have := this hb ha h.symm (by grind); rw [int_swap] at this; simp only [add_comm] at this ⊢; rw [this, ← neg_div_neg_eq]; /-> this : ∫ (y : ℝ≥0), ∫ (x : ℝ≥0), l (y + x) ∂ex b ∂ex a = (b * ∫ (x : ℝ≥0), l x ∂ex a - a * ∫ (x : ℝ≥0), l x ∂ex b) / (b - a)  ⊢ -(b * ∫ (x : ℝ≥0), l x ∂ex a - a * ∫ (x : ℝ≥0), l x ∂ex b) / -(b - a) = … -/ simp
  --> o : 0 < a - b
  trans ∫ d : ℝ≥0, exp (-(-b) * d) * ∫ s, l s * if d ≤ s then 1 else 0 ∂ex b ∂ex a
  --> ⊢ … = ∫ (d : ℝ≥0), exp (- -b * ↑d) * ∫ (s : ℝ≥0), l s * if d ≤ s then 1 else 0 ∂ex b ∂ex a
  · congr! 2 with d; rw [eq_comm, @ex_shift b hb d _ (fun m => l (d + m)) (by grind) (by simp [add_comm]) fp fp]; /-> d : ℝ≥0  ⊢ exp (- -b * ↑d) * (exp (-b * ↑d) * ∫ (x : ℝ≥0), l (d + x) ∂ex b) = ∫ (m : ℝ≥0), l (d + m) ∂ex b -/ simp [Real.exp_neg]
  --> ⊢ ∫ (d : ℝ≥0), exp (- -b * ↑d) * ∫ (s : ℝ≥0), l s * if d ≤ s then 1 else 0 ∂ex b ∂ex a = …
  have := ex_Iic (a := 0) o pz; simp only [neg_zero, zero_mul, Real.exp_zero, add_zero, mul_div_cancel_left₀ _ o.ne'] at this
  --> this : ∀ (t : ℝ≥0), ∫ (x : ℝ≥0), if x ≤ t then 1 else 0 ∂ex (a - b) = 1 - exp (-(a - b) * ↑t)
  have m := exp_bm o.le measurable_id'
  --> m : Bm fun z => exp (-(a - b) * ↑z)
  rw [ex_tilt' _ _ _ ha o (by ring) _ fp, int_swap]; lin [this, mul_sub, mul_comm (l _) (exp _), ex_tilt' b (a - b) a hb ha (by ring)]; /-> ⊢ a / (a - b) * ((∫ (a : ℝ≥0), l a ∂ex b) * 1) - a / (a - b) * (b / a * ∫ (a : ℝ≥0), l a ∂ex a) = (a * ∫ (a : ℝ≥0), l a ∂ex b - b * ∫ (a : ℝ≥0), l a ∂ex a) / (a - b) -/ field_simp
variable [Fact Facts]
lemma half (hz : z < 2) (hl : Bm l) (_ : Bm Y) (p a) : rte (1 - z) / 16384 * ∫ d, (∫ m, l (d + m) * ff (1 - z) p m ∂ex 1) * ∫ w, ff z a (d + w) * Y w ∂ex 1 ∂Pz z =
    ∑ b ∈ range nE, (∫ x, l x * Uf z p 0 b x ∂Pz z) * ∫ x, Y x * Uf (1 - z) a 1 b x ∂Pz (1 - z) := by
  lin [ff_add, mul_sum (range nE) (fun _ => Ex _ _ * _), ← mul_assoc (integral ..) (Ex ..)]; rw [mul_sum]; congr! 1 with b hb
  --> b : ℕ;  hb : b ∈ range nE
  --> ⊢ ↑(rte (1 - z)) / 16384 * ((∫ (a : ℝ≥0), (∫ (m : ℝ≥0), l (a + m) * ff (1 - z) p m ∂ex 1) * Ex (ea z b) a ∂ex (↑(rte z) / 16384)) * (co z a b * ∫ (x : ℝ≥0), Ex (ea z b) x * Y x ∂ex 1)) = …
  lin [int_Uf, int_ff, ap, if_true, one_ne_zero, if_false, sum_mul, mul_assoc (co ..), mul_comm _ (Y _),
    Ex_tilt one_pos, Ex_tilt (rte0 _)]; rw [mul_sum]; congr! 1 with j hj
  --> j : ℕ;  hj : j ∈ range nE  ⊢ (long)
  have n := ((fact 0).2.2.2 z hz).1 b (mem_range.1 hb) j (mem_range.1 hj)
  --> n : xp z 1 j ≠ xp z 0 b  ⊢ (long)
  have e : (1 : ℝ) + ea (1 - z) j / 16384 = rte z / 16384 + (rte (1 - z) + ea (1 - z) j) / 16384 := by interval_cases z <;> simp [rte] <;> ring
  have u := rte0 z; have v := rte0 (1 - z); simp at u v; rify at n
  --> u : 0 < rte z;  v : 0 < rte (1 - z);  n : ↑(xp z 1 j) ≠ ↑(xp z 0 b)  ⊢ (long)
  simp [kk, xp, (by omega : 1 - (1 - z) = z)] at n ⊢
  --> n : ¬↑(rte (1 - z)) + ↑(ea (1 - z) j) = ↑(ea z b)  ⊢ (long)
  have f : (1 : ℝ) + ea z b / 16384 = rte (1 - z) / 16384 + (rte z + ea z b) / 16384 := by linarith
  simp only [lpl, e, f]; rw [conv pz pz (by simpa [eq_comm] using n) hl, add_sub_add_left_eq_sub, ← sub_div, ← neg_sub _ (ea z b : ℝ)]
  push_cast; field_simp; ring
lemma bes (hz : z < 2) : Bes (Pz z) (ff z) (nB z) := fun c => by
  --> ⊢ ∫ (x : ℝ≥0), (∑ p ∈ range (nB z), c p * ff z p x) ^ 2 ∂ex (↑(rte z) / 16384) ≤ ∑ p ∈ range (nB z), c p ^ 2
  have e a p : ∑ b ∈ range nE, co z a b * ∑ l ∈ range nE, co z p l * cy z 0 b 0 l = ∫ x, ff z p x * ff z a x ∂Pz z := by
    rw [int_ff fp]; lin [ff, sum_mul, mul_assoc, ← Ex_add, Ex_int (rte0 z)]; /-> ⊢ … = ∑ x ∈ range nE, co z a x * ∑ x_1 ∈ range nE, co z p x_1 * lpl (↑(rte z) / 16384) (ea z x_1 + ea z x) -/ rfl
  have := ((fact 0).2.2.2 z hz).2 c; simp only [e] at this; simp +contextual [-mem_range, mul_sub, sub_mul] at this
  --> this : ∑ x ∈ range (nB z), ∑ x_1 ∈ range (nB z), (c x * ∫ (x_2 : ℝ≥0), ff z x_1 x_2 * ff z x x_2 ∂ex (↑(rte z) / 16384)) * c x_1 ≤ ∑ x ∈ range (nB z), c x * c x
  lin [sq, sum_mul_sum, mul_mul_mul_comm _ (ff ..)]; rw [sum_comm]; convert this using 3; /-> a✝¹ : x✝¹ ∈ range (nB z);  a✝ : x✝ ∈ range (nB z)  ⊢ c x✝ * c x✝¹ * ∫ (a : ℝ≥0), ff z x✝ a * ff z x✝¹ a ∂ex (↑(rte z) / 16384) = (c x✝¹ * ∫ (x : ℝ≥0), ff z x✝ x * ff z x✝¹ x ∂ex (↑(rte z) / 16384)) * c x✝ -/ ring

def gm := tau / mx 0
def AA (k : ℕ) (i : Row) (p : ℕ) (j : Row) := if k ≤ nL then tv (tid k i.1 j.1 0) i.2 p j.2 else if p = 0 then if i = j then gm else 0 else 0
def MM (k : ℕ) (i : Row) := mas (min k (nL + 1)) i.1 i.2 / tau ^ (k - (nL + 1))
lemma tt0 (k) : 0 < tt k := mul_pos ((fact 9).2.1 _ (by omega)).1 (pow_pos (by simp [par]) _)
lemma ff0 (x) : ff 0 0 x = co 0 0 0 := by
  rw [ff, sum_eq_single_of_mem 0 (by simp [par]) fun b h n => by simp [((fact 0).2.2.1 b (mem_range.1 h)).resolve_left n]]; /-> ⊢ co 0 0 0 * Ex (ea 0 0) x = co 0 0 0 -/ simp [Ex, (fact 0).1]
lemma tv_eq (t i p j) : tv t i p j = (raw t i p j - rH) * (un * scl (exo t i)) := by simp only [tv, dec, rH, un]; /-> ⊢ (↑(raw t i p j) * (1 / 2305843009213693952) - 3 / 2) * scl (exo t i) = (↑(raw t i p j) - 3458764513820540928) * (1 / 2305843009213693952 * scl (exo t i)) -/ ring
@[reducible] def S : Sys Row where
  m := nM; ms := nS; L := nL; e := ff 1; F := ff 0; I k := II (min k (nL + 1)); A := AA; M := MM; sg := sg
  Pi i := pid i.1 i.2; t := tt; u k := tt (k - 1); c0 := 1 / co 0 0 0; be := fp; bF := fp; t0 := tt0
  se := by have := bes one_lt_two; norm_num [rte, nB] at this; /-> this : Bes Mu (ff 1) nM  ⊢ Bes Mu (ff 1) nM -/ exact this
  sF := by have := bes two_pos; norm_num [rte, nB] at this; /-> this : Bes Nu (ff 0) nS  ⊢ Bes Nu (ff 0) nS -/ exact this
  F0 := by simp [ff0, (fact 0).2.1.ne']
  tu b k := by
    --> ⊢ tt k ≤ tt (sh b k - 1)
    cases b <;> simp [sh]; by_cases h : k < nL + 1; /-> h : k < nL + 1  ⊢ tt k ≤ tt (k - 1) -/ exact ((fact 9).2.1 _ h).2.1
    --> h : ¬k < nL + 1  ⊢ tt k ≤ tt (k - 1)
    rw [tt, tt, min_eq_right (by omega), min_eq_right (by omega)]
    --> ⊢ td nL * tau ^ (k - nL) ≤ td nL * tau ^ (k - 1 - nL)
    exact mul_le_mul_of_nonneg_left (pow_le_pow_of_le_one (le_of_lt (by simp [par])) (by simp [par]) (by omega)) ((fact 9).2.1 _ (by omega)).1.le
  pi i h := by simp at h; /-> h : i.fst < 4 ∧ i.snd < dd 0 i.fst  ⊢ pid i.fst i.snd ^ 2 ≤ sg 0 i ^ 2 -/ exact (fact 9).2.2.1 _ h.1 _ h.2
  mass k i h := by
    --> ⊢ ∑ j ∈ II (min (k + 1) (nL + 1)), (∑ p ∈ range nM, AA k i p j * ∫ (x : ℝ≥0), ff 1 p x ∂Mu) * MM (k + 1) j = MM k i
    lin [ff, @Ex_int (7 / 8) nn, ← mx.eq_1]; by_cases! o : k ≤ nL
    --> o : k ≤ nL
    --> ⊢ ∑ x ∈ II (min (k + 1) (nL + 1)), (∑ x_1 ∈ range nM, AA k i x_1 x * mx x_1) * MM (k + 1) x = MM k i
    · have o' : k ≤ nL + 1 := by omega
      simp [AA, MM, o, o', sum_II, mas] at h ⊢; rw [mst]; simp only [rs_ro o' h.1 h.2, o.not_gt, if_false]; simp only [sum_mul (range nM)]; rw [sum_comm (t := range 4)]; congr! 1 with J a
      --> h : i.fst < 4 ∧ i.snd < dd k i.fst;  J : ℕ;  a : J ∈ range 4  ⊢ (long)
      rw [sum_comm]; congr! 1; split_ifs with c; /-> a✝ : x✝ ∈ range nM;  c : d2 (desc (tid k i.fst J 0)) ≤ x✝  ⊢ ∑ x ∈ range (dd (k + 1) J), tv (tid k i.fst J 0) i.snd x✝ x * mx x✝ * mst (ro (k + 1) J + x) = 0 * mx x✝ -/ simp [tv0, In, c.not_gt]
      --> a✝ : x✝ ∈ range nM;  c : ¬d2 (desc (tid k i.fst J 0)) ≤ x✝
      --> ⊢ ∑ x ∈ range (dd (k + 1) J), tv (tid k i.fst J 0) i.snd x✝ x * mx x✝ * mst (ro (k + 1) J + x) = (∑ x ∈ range (dd (k + 1) J), (↑(raw (tid k i.fst J 0) (ro k i.fst + i.snd - ro k i.fst) x✝ x) - rH) * if ro (k + 1) J + x < ro k i.fst + i.snd then mst (ro (k + 1) J + x) else 0) * (un * scl (exo (tid k i.fst J 0) (ro k i.fst + i.snd - ro k i.fst))) * mx x✝
      rw [sum_mul, sum_mul]; congr! 1 with j b; rw [if_pos, tv_eq, Nat.add_sub_cancel_left]; /-> j : ℕ;  b : j ∈ range (dd (k + 1) J)  ⊢ (↑(raw (tid k i.fst J 0) i.snd x✝ j) - rH) * (un * scl (exo (tid k i.fst J 0) i.snd)) * mx x✝ * mst (ro (k + 1) J + j) = (↑(raw (tid k i.fst J 0) i.snd x✝ j) - rH) * mst (ro (k + 1) J + j) * (un * scl (exo (tid k i.fst J 0) i.snd)) * mx x✝ -/ ring
      --> j : ℕ;  b : j ∈ range (dd (k + 1) J)  ⊢ ro (k + 1) J + j < ro k i.fst + i.snd
      have := ((fact 9).2.1 k (by omega)).2.2 _ h.1 J (mem_range.1 a); rw [mem_range] at b; /-> b : j < dd (k + 1) J;  this : ro (k + 1) J + dd (k + 1) J ≤ ro k i.fst -/ omega
    --> o : nL < k
    --> ⊢ ∑ x ∈ II (min (k + 1) (nL + 1)), (∑ x_1 ∈ range nM, AA k i x_1 x * mx x_1) * MM (k + 1) x = MM k i
    · simp [o] at h; simp [AA, MM, o, o.le, o.not_ge, par, h, gm, (by omega : k - nL = k - (nL + 1) + 1)]
      --> h : i.fst < 4 ∧ i.snd < dd (nL + 1) i.fst
      --> ⊢ tau / mx 0 * mx 0 * (mas (nL + 1) i.fst i.snd / tau ^ (k - (nL + 1) + 1)) = mas (nL + 1) i.fst i.snd / tau ^ (k - (nL + 1))
      obtain ⟨_, _⟩ : 0 < tau ∧ 0 < mx 0 := by simp [par]
      rw [pow_succ]; /-> ⊢ tau / mx 0 * mx 0 * (mas (nL + 1) i.fst i.snd / (tau ^ (k - (nL + 1)) * tau)) = … -/ field_simp
  right k y := by
    --> ⊢ (∑ i ∈ II (min k (nL + 1)), y i * (tt (k - 1) * MM k i)) ^ 2 + ∑ j ∈ II (min (k + 1) (nL + 1)), ∑ p ∈ range nM, (∑ i ∈ II (min k (nL + 1)), y i * AA k i p j) ^ 2 ≤ ∑ i ∈ II (min k (nL + 1)), y i ^ 2
    by_cases! o : k ≤ nL
    --> o : k ≤ nL
    · simpa [AA, MM, o, Nat.le_add_right_of_le o, lm, lt, lco, flt] using lmi_le o two_pos y
    --> o : nL < k
    obtain ⟨k, rfl⟩ := Nat.exists_eq_add_of_lt o
    --> o : nL < nL + k + 1
    --> ⊢ (∑ i ∈ II (min (nL + k + 1) (nL + 1)), y i * (tt (nL + k + 1 - 1) * MM (nL + k + 1) i)) ^ 2 + ∑ j ∈ II (min (nL + k + 1 + 1) (nL + 1)), ∑ p ∈ range nM, (∑ i ∈ II (min (nL + k + 1) (nL + 1)), y i * AA (nL + k + 1) i p j) ^ 2 ≤ ∑ i ∈ II (min (nL + k + 1) (nL + 1)), y i ^ 2
    have : 0 < tau := by simp [par]
    have e i : tt (nL + k + 1 - 1) * MM (nL + k + 1) i = tt nL * mas (nL + 1) i.1 i.2 := by simp [tt, MM]; /-> ⊢ td nL * tau ^ k * (mas (nL + 1) i.fst i.snd / tau ^ k) = td nL * mas (nL + 1) i.fst i.snd -/ field_simp
    simp only [e]; grw [sum_mul_sq_le_sq_mul_sq]; simp +contextual [-mem_II, AA, o.le, o.not_ge, par, mul_pow _ gm, ← sum_mul, ← mul_add]
    --> ⊢ (∑ x ∈ II (nL + 1), y x ^ 2) * (∑ x ∈ II (nL + 1), (tt nL * mas (nL + 1) x.fst x.snd) ^ 2 + gm ^ 2) ≤ ∑ x ∈ II (nL + 1), y x ^ 2
    refine mul_le_of_le_one_right pz ?_; rw [sum_II]; /-> ⊢ ∑ I ∈ range 4, ∑ i ∈ range (dd (nL + 1) I), (tt nL * mas (nL + 1) ⟨I, i⟩.fst ⟨I, i⟩.snd) ^ 2 + gm ^ 2 ≤ 1 -/ exact (fact 9).2.2.2
  left k o y := by
    --> ⊢ ∑ p ∈ range nM, ∑ i ∈ II (min k (nL + 1)), (sg k i * ∑ j ∈ II (min (k + 1) (nL + 1)), y j * AA k i p j) ^ 2 ≤ ∑ j ∈ II (min (k + 1) (nL + 1)), (sg (k + 1) j * y j) ^ 2
    rw [sum_comm]; have := lmi_le o one_lt_two fun i => sg (k + 1) i * y i
    --> this : (∑ i ∈ II (k + 1), sg (k + 1) i * y i * lm 1 k i.fst i.snd) ^ 2 + ∑ j ∈ II (k + 1 - 1), ∑ p ∈ range nM, (∑ i ∈ II (k + 1), sg (k + 1) i * y i * (tv (lt 1 k i.fst j.fst) (if 1 = 0 then i.snd else j.snd) p (if 1 = 0 then j.snd else i.snd) * flt (lco 1 (ro (k + 1 - 1) j.fst + j.snd)) / flt (lco 1 (ro (k + 1) i.fst + i.snd)))) ^ 2 ≤ ∑ i ∈ II (k + 1), (sg (k + 1) i * y i) ^ 2
    --> ⊢ ∑ y_1 ∈ II (min k (nL + 1)), ∑ x ∈ range nM, (sg k y_1 * ∑ j ∈ II (min (k + 1) (nL + 1)), y j * AA k y_1 x j) ^ 2 ≤ …
    simp [AA, o, Nat.le_add_right_of_le o, lm, lt, lco, mul_sum] at this ⊢
    --> this : ∑ x ∈ II k, ∑ x_1 ∈ range nM, (∑ x_2 ∈ II (k + 1), sg (k + 1) x_2 * y x_2 * (tv (tid k x.fst x_2.fst 0) x.snd x_1 x_2.snd * flt (sgc (ro k x.fst + x.snd)) / flt (sgc (ro (k + 1) x_2.fst + x_2.snd)))) ^ 2 ≤ …
    --> ⊢ ∑ x ∈ II k, ∑ x_1 ∈ range nM, (∑ i ∈ II (k + 1), sg k x * (y i * tv (tid k x.fst i.fst 0) x.snd x_1 i.snd)) ^ 2 ≤ ∑ x ∈ II (k + 1), (sg (k + 1) x * y x) ^ 2
    refine le_of_eq_of_le ?_ this; congr! 4 with _ _ _ _ j; simp only [sg, sig, sgr, flt]; /-> x✝¹ : Row;  a✝² : x✝¹ ∈ II k;  a✝¹ : x✝ ∈ range nM;  j : Row;  a✝ : j ∈ II (k + 1)  ⊢ (long) -/ field_simp

lemma hs_le {ι : Type} (T : Finset ι) (U V : ι → ℝ≥0 → ℝ) (w : ℕ → ℕ → ℝ) (_ : ∀ t, Bm fun x => U t x) (_ : ∀ t, Bm fun x => V t x) (hl : Bm l) (hY : Bm Y) :
    (∑ t ∈ T, (∫ s, l s * U t s ∂Nu) * ∫ x, Y x * V t x ∂Mu - ∑ q ∈ range nM, (∑ a ∈ range nS, w a q * ∫ s, l s * ff 0 a s ∂Nu) * ∫ x, Y x * ff 1 q x ∂Mu) ^ 2 ≤
    (∫ x, Y x ^ 2 ∂Mu) * ((∑ t ∈ T, ∑ u ∈ T, (∫ s, U u s * U t s ∂Nu) * ∫ x, V u x * V t x ∂Mu -
    2 * ∑ t ∈ T, ∑ q ∈ range nM, (∑ a ∈ range nS, w a q * ∫ s, U t s * ff 0 a s ∂Nu) * ∫ x, V t x * ff 1 q x ∂Mu +
    ∑ q ∈ range nM, ∑ a ∈ range nS, w a q ^ 2) * ∫ s, l s ^ 2 ∂Nu) := by
  obtain ⟨F, m, e⟩ : ∃ F : ℕ → ℝ≥0 → ℝ, (∀ q, Bm fun s => F q s) ∧ ∀ q s, F q s = ∑ a ∈ range nS, w a q * ff 0 a s := ⟨_, fp, fun _ _ => rfl⟩
  have k (l : ℝ≥0 → ℝ) q (_ : Bm l) : ∑ a ∈ range nS, w a q * ∫ s, l s * ff 0 a s ∂Nu = ∫ s, l s * F q s ∂Nu := by lin [e, mul_sum, mul_left_comm (l _)]
  lin [k]; trans (∫ s, l s * ∫ x, Y x * (∑ t ∈ T, U t s * V t x - ∑ q ∈ range nM, F q s * ff 1 q x) ∂Mu ∂Nu) ^ 2
  --> ⊢ (… - ∑ x ∈ range nM, (∫ (s : ℝ≥0), l s * F x s ∂Nu) * ∫ (x_1 : ℝ≥0), Y x_1 * ff 1 x x_1 ∂Mu) ^ 2 ≤ (∫ (s : ℝ≥0), l s * ∫ (x : ℝ≥0), Y x * (∑ t ∈ T, U t s * V t x - ∑ q ∈ range nM, F q s * ff 1 q x) ∂Mu ∂Nu) ^ 2
  · lin [mul_sub, mul_sum, mul_left_comm (Y _), ← mul_assoc (l _), le_rfl]
  --> ⊢ (∫ (s : ℝ≥0), l s * ∫ (x : ℝ≥0), Y x * (∑ t ∈ T, U t s * V t x - ∑ q ∈ range nM, F q s * ff 1 q x) ∂Mu ∂Nu) ^ 2 ≤ (∫ (x : ℝ≥0), Y x ^ 2 ∂Mu) * ((… - 2 * ∑ x ∈ T, ∑ x_1 ∈ range nM, (∫ (s : ℝ≥0), U x s * F x_1 s ∂Nu) * ∫ (x_2 : ℝ≥0), V x x_2 * ff 1 x_1 x_2 ∂Mu + …) * ∫ (s : ℝ≥0), l s ^ 2 ∂Nu)
  grw [int_cs hl fp, int_mono fun _ => int_cs hY fp, integral_const_mul, mul_rotate']; gcongr
  --> ⊢ ∫ (a : ℝ≥0), ∫ (x : ℝ≥0), (∑ t ∈ T, U t a * V t x - ∑ q ∈ range nM, F q a * ff 1 q x) ^ 2 ∂Mu ∂Nu ≤ … + …
  lin [sub_sq, mul_assoc 2]; gcongr ?_ - ?_ + ?_
  --> ⊢ ∫ (x : ℝ≥0), ∫ (x_1 : ℝ≥0), (∑ t ∈ T, U t x * V t x_1) ^ 2 ∂Mu ∂Nu ≤ …
  · rw [sum_comm]; /-> ⊢ … ≤ ∑ y ∈ T, ∑ x ∈ T, (∫ (s : ℝ≥0), U y s * U x s ∂Nu) * ∫ (x_1 : ℝ≥0), V y x_1 * V x x_1 ∂Mu -/ lin [sq, sum_mul_sum, mul_mul_mul_comm _ (V ..), le_rfl]
  --> ⊢ … ≤ ∫ (x : ℝ≥0), ∫ (x_1 : ℝ≥0), (2 * ∑ t ∈ T, U t x * V t x_1) * ∑ q ∈ range nM, F q x * ff 1 q x_1 ∂Mu ∂Nu
  · lin [mul_assoc (2 : ℝ), sum_mul_sum, mul_mul_mul_comm _ (V ..), le_rfl]
  --> ⊢ ∫ (x : ℝ≥0), ∫ (x_1 : ℝ≥0), (∑ q ∈ range nM, F q x * ff 1 q x_1) ^ 2 ∂Mu ∂Nu ≤ …
  · refine (int_mono fun _ => S.se _).trans ?_; lin [e]; /-> ⊢ ∑ i ∈ range nM, ∫ (x : ℝ≥0), (∑ a ∈ range nS, w a i * ff 0 a x) ^ 2 ∂Nu ≤ … -/ exact sum_le_sum fun _ _ => S.sF _
def wc (c o p e a q : ℕ) := ∑ g ∈ range (nG c), kn c o 0 p g a * kn c o 1 e g q
def gg (c o z p g h : ℕ) := ∑ a ∈ range (nB z), kn c o z p g a * kn c o z p h a
lemma rhoc0 (c o p a) : 0 ≤ rhoc c o p a := by unfold rhoc rhot scl; /-> ⊢ 0 ≤ ↑(8 - rhod c o p a % 4) * (1 / 2 ^ (rhod c o p a / 4)) / 4 -/ positivity
lemma cls_ok (h : c < nC) (ho : o < nC) (u : 0 < used c o) (hp : p < nM) : (∀ e < nS, S.Rem true p e (wc c o p e) (rhoc c o p e) ∧ ∑ q ∈ range nM, ∑ a ∈ range nS, wc c o p e a q ^ 2 ≤ 9 / 4) ∧
    √(∑ g ∈ range (nG c), ∑ h ∈ range (nG c), |gg c o 0 p g h|) ≤ kapd c o p ∧ ∀ g < nG o, |cf o 4 g p| ≤ 1 := by
  have l : nC * c + o < nC * nC := by nlinarith
  replace h : cok c o = 1 := by
    simpa [l.not_ge, Nat.mul_add_div h.pos, Nat.div_eq_of_lt ho, Nat.mod_eq_of_lt ho, u.ne'] using Nat.eq_one_of_mul_eq_one_left (side1 (l.trans_le (le_add_right (fact 1).1)))
  refine (of_ite h p hp).imp_left fun h e he => ?_
  --> e : ℕ;  he : e < nS
  --> ⊢ S.Rem true p e (wc c o p e) (rhoc c o p e) ∧ ∑ q ∈ range nM, ∑ a ∈ range nS, wc c o p e a q ^ 2 ≤ 9 / 4
  obtain ⟨u, v⟩ := h e he
  have k : ∑ q ∈ range nM, ∑ a ∈ range nS, wc c o p e a q ^ 2 = ∑ g ∈ range (nG c), ∑ h ∈ range (nG c), gg c o 0 p g h * gg c o 1 e g h := by
    rw [sum_comm]; simp [sq, wc, gg, nB, sum_mul_sum, sum_comm (s := range nM) (t := range (nG c)), sum_comm (s := range nS) (t := range (nG c))]; congr! 4; /-> a✝³ : x✝³ ∈ range (nG c);  a✝² : x✝² ∈ range (nG c);  a✝¹ : x✝¹ ∈ range nS;  a✝ : x✝ ∈ range nM  ⊢ kn c o 0 p x✝³ x✝¹ * kn c o 1 e x✝³ x✝ * (kn c o 0 p x✝² x✝¹ * kn c o 1 e x✝² x✝) = kn c o 0 p x✝³ x✝¹ * kn c o 0 p x✝² x✝¹ * (kn c o 1 e x✝³ x✝ * kn c o 1 e x✝² x✝) -/ ring
  refine ⟨⟨rhoc0 .., fun l Y hl hY => ?_⟩, k.trans_le v⟩
  --> l Y : ℝ≥0 → ℝ;  hl : Bm l;  hY : Bm Y
  --> ⊢ (∫ (s : ℝ≥0), ∫ (x : ℝ≥0), l s * S.e p x * cel true 1 (fun s x => S.F e s * Y x) s x ∂Mu ∂Nu - ∑ q ∈ range S.m, (∑ a ∈ range S.ms, wc c o p e a q * ∫ (s : ℝ≥0), l s * S.F a s ∂Nu) * ∫ (x : ℝ≥0), S.e q x * Y x ∂Mu) ^ 2 ≤ (∫ (x : ℝ≥0), Y x ^ 2 ∂Mu) * (rhoc c o p e ^ 2 * ∫ (s : ℝ≥0), l s ^ 2 ∂Nu)
  grw [← u]; clear * - k hl hY
  obtain ⟨n, m⟩ : (1 / 8 : ℝ) = rte 0 / 16384 ∧ (7 / 8 : ℝ) = rte 1 / 16384 := by norm_num [rte]
  convert hs_le (range 2 ×ˢ range nE) (fun t => Uf 0 p t.1 t.2) (fun t => Uf 1 e (1 - t.1) t.2) (wc c o p e) fp fp hl hY using 2
  --> ⊢ Real.instPreorder.toLE = Real.instLE
  · rfl
  --> ⊢ … - … = ∑ t ∈ range 2 ×ˢ range nE, (∫ (s : ℝ≥0), l s * Uf 0 p t.1 t.2 s ∂Nu) * ∫ (x : ℝ≥0), Y x * Uf 1 e (1 - t.1) t.2 x ∂Mu - ∑ q ∈ range nM, (∑ a ∈ range nS, wc c o p e a q * ∫ (s : ℝ≥0), l s * ff 0 a s ∂Nu) * ∫ (x : ℝ≥0), Y x * ff 1 q x ∂Mu
  · congr 1; swap; /-> ⊢ ∑ q ∈ range S.m, (∑ a ∈ range S.ms, wc c o p e a q * ∫ (s : ℝ≥0), l s * S.F a s ∂Nu) * ∫ (x : ℝ≥0), S.e q x * Y x ∂Mu = ∑ q ∈ range nM, (∑ a ∈ range nS, wc c o p e a q * ∫ (s : ℝ≥0), l s * ff 0 a s ∂Nu) * ∫ (x : ℝ≥0), Y x * ff 1 q x ∂Mu -/ simp only [mul_comm]
    --> ⊢ ∫ (s : ℝ≥0), ∫ (x : ℝ≥0), l s * S.e p x * cel true 1 (fun s x => S.F e s * Y x) s x ∂Mu ∂Nu = ∑ t ∈ range 2 ×ˢ range nE, (∫ (s : ℝ≥0), l s * Uf 0 p t.1 t.2 s ∂Nu) * ∫ (x : ℝ≥0), Y x * Uf 1 e (1 - t.1) t.2 x ∂Mu
    rw [@ex_split (1 / 8) (7 / 8) 1 nn nn nn _ ?_]; swap; /-> ⊢ Bm fun p_1 => l p_1.1 * S.e p p_1.2 * cel true 1 (fun s x => S.F e s * Y x) p_1.1 p_1.2 -/ fun_prop
    --> ⊢ 7 / 8 / 1 * ∫ (d : ℝ≥0), ∫ (m : ℝ≥0), l (d + m) * S.e p m * cel true 1 (fun s x => S.F e s * Y x) (d + m) m ∂ex 1 ∂Nu + 1 / 8 / 1 * ∫ (d : ℝ≥0), ∫ (m : ℝ≥0), l m * S.e p (d + m) * cel true 1 (fun s x => S.F e s * Y x) m (d + m) ∂ex 1 ∂Mu = …
    simp [-one_div, n, m, cel, nx, integral_mul_const, sum_product, sum_range_succ]; congr 1
    --> ⊢ ↑(rte 1) / 16384 * ∫ (d : ℝ≥0), (∫ (a : ℝ≥0), l (d + a) * ff 1 p a ∂ex 1) * ∫ (w : ℝ≥0), ff 0 e (d + w) * Y w ∂ex 1 ∂ex (↑(rte 0) / 16384) = ∑ x ∈ range nE, (∫ (s : ℝ≥0), l s * Uf 0 p 0 x s ∂ex (↑(rte 0) / 16384)) * ∫ (x_1 : ℝ≥0), Y x_1 * Uf 1 e 1 x x_1 ∂ex (↑(rte 1) / 16384)
    · exact half two_pos hl hY p e
    --> ⊢ ↑(rte 0) / 16384 * ∫ (d : ℝ≥0), (∫ (a : ℝ≥0), l a * ff 1 p (d + a) ∂ex 1) * ∫ (w : ℝ≥0), ff 0 e w * Y (d + w) ∂ex 1 ∂ex (↑(rte 1) / 16384) = ∑ x ∈ range nE, (∫ (s : ℝ≥0), l s * Uf 0 p 1 x s ∂ex (↑(rte 0) / 16384)) * ∫ (x_1 : ℝ≥0), Y x_1 * Uf 1 e 0 x x_1 ∂ex (↑(rte 1) / 16384)
    · simpa [mul_comm] using half one_lt_two hY hl e p
  have x z p k b a : ∫ x, Uf z p k b x * ff z a x ∂Pz z = crs z p k b a := by rw [int_ff fp]; simp only [crs, ← lap_eq]; /-> ⊢ ∑ b_1 ∈ range nE, co z a b_1 * ∫ (x : ℝ≥0), Uf z p k b x * Ex (ea z b_1) x ∂ex (↑(rte z) / 16384) = ∑ x ∈ range nE, co z a x * ∫ (x_1 : ℝ≥0), Uf z p k b x_1 * Ex (xp z 0 x) x_1 ∂ex (↑(rte z) / 16384) -/ rfl
  have g (A B : ℕ → ℝ) : ∑ q ∈ range nM, (∑ a ∈ range nS, wc c o p e a q * A a) * B q =
      ∑ g ∈ range (nG c), (∑ a ∈ range nS, kn c o 0 p g a * A a) * ∑ q ∈ range nM, kn c o 1 e g q * B q := by
    simp only [wc, sum_mul, mul_sum, sum_comm (s := range (nG c))]; congr! 3; /-> a✝² : x✝² ∈ range nM;  a✝¹ : x✝¹ ∈ range nS;  a✝ : x✝ ∈ range (nG c)  ⊢ kn c o 0 p x✝ x✝¹ * kn c o 1 e x✝ x✝² * A x✝¹ * B x✝² = kn c o 0 p x✝ x✝¹ * A x✝¹ * (kn c o 1 e x✝ x✝² * B x✝²) -/ ring
  lin [n, m, int_Uf, lap_eq, x, sum_product, k, g]; rfl
lemma ccc_eq (p a q c) (ha : a < nS) (hc : c < nS) : Cf (fun x s => ff 0 a s * ff 1 p x) (fun x s => ff 0 c s * ff 1 q x) = 4 * ccc (nS * p + a) (nS * q + c) := by
  have k p q a c : ∫ d, ∫ m, ∫ w, ff 0 a w * ff 1 p (d + m) * (ff 0 c (d + w) * ff 1 q m) ∂ex (1 / 3) ∂ex (7 / 4) ∂Mu = hcc p q a c := by
    have e z a p d : ∫ x, ff z a (d + x) * ff z p x ∂ex (if z = 0 then 1 / 3 else 7 / 4) = ∑ b ∈ range nE, prd z a p b * Ex (ea z b) d := by
      lin [ff_add]; /-> ⊢ ∑ b ∈ range nE, Ex (ea z b) d * (co z a b * ∫ (x : ℝ≥0), Ex (ea z b) x * ff z p x ∂ex (if z = 0 then 1 / 3 else 7 / 4)) = … -/ lin [int_ff, ← Ex_add, @Ex_int (if z = 0 then 1 / 3 else 7 / 4) pz, prd, ↓add_sub_cancel_right, pri, add_comm, mul_comm (Ex _ d)]
    have u := e 0; have v := e 1; simp only [if_true, one_ne_zero, if_false] at u v
    --> u : ∀ (a p : ℕ) (d : ℝ≥0), ∫ (x : ℝ≥0), ff 0 a (d + x) * ff 0 p x ∂ex (1 / 3) = ∑ b ∈ range nE, prd 0 a p b * Ex (ea 0 b) d
    --> v : ∀ (a p : ℕ) (d : ℝ≥0), ∫ (x : ℝ≥0), ff 1 a (d + x) * ff 1 p x ∂ex (7 / 4) = ∑ b ∈ range nE, prd 1 a p b * Ex (ea 1 b) d
    lin [mul_mul_mul_comm _ (ff 1 ..), mul_comm _ (ff 0 _ (_ + _)), u, v]
    --> ⊢ ∫ (d : ℝ≥0), (∑ b ∈ range nE, prd 0 c a b * Ex (ea 0 b) d) * ∑ b ∈ range nE, prd 1 p q b * Ex (ea 1 b) d ∂Mu = hcc p q a c
    lin [sum_mul_sum, mul_mul_mul_comm _ (Ex ..), ← Ex_add, @Ex_int (7 / 8) nn]
    --> ⊢ ∑ x ∈ range nE, ∑ x_1 ∈ range nE, prd 0 c a x * prd 1 p q x_1 * lpl (7 / 8) (ea 0 x + ea 1 x_1) = hcc p q a c
    rw [hcc, sum_subset (range_mono (by unfold nz; split <;> simp : nz c ≤ nE)) fun b h k => by
      --> b : ℕ;  h : b ∈ range nE;  k : b ∉ range (nz c)  ⊢ prd 0 c a b * prx p q b = 0
      rw [mem_range] at h k; unfold nz at k; split_ifs at k with z; simp [prd, (z b h).resolve_left (by omega)]; /-> h : b < nE;  z : ¬∀ b < nE, b ≤ c ∨ co 0 c b = 0;  k : ¬b < nE -/ omega]
    --> ⊢ … = ∑ x ∈ range nE, prd 0 c a x * prx p q x
    simp only [prx, ↓add_sub_cancel_right, mul_sum, mul_assoc, add_comm]
  rw [Cf, @ex_split (7 / 8) (7 / 8) (7 / 4) nn nn nn _ ?_]; swap; /-> ⊢ Bm fun p_1 => cel true (1 / 3) (fun l r => ff 0 a r * ff 1 p p_1.1 * (ff 0 c l * ff 1 q p_1.2)) p_1.1 p_1.2 -/ fun_prop
  --> ⊢ 7 / 8 / (7 / 4) * ∫ (d : ℝ≥0), ∫ (m : ℝ≥0), cel true (1 / 3) (fun l r => ff 0 a r * ff 1 p (d + m) * (ff 0 c l * ff 1 q m)) (d + m) m ∂ex (7 / 4) ∂Mu + 7 / 8 / (7 / 4) * ∫ (d : ℝ≥0), ∫ (m : ℝ≥0), cel true (1 / 3) (fun l r => ff 0 a r * ff 1 p m * (ff 0 c l * ff 1 q (d + m))) m (d + m) ∂ex (7 / 4) ∂Mu = 4 * ccc (nS * p + a) (nS * q + c)
  simp [ccc, Nat.mul_add_div ha.pos, Nat.div_eq_of_lt, Nat.mod_eq_of_lt, ha, hc, ← k, cel, nx, mul_comm (ff 0 a (_ + _) * _)]; ring
lemma rww_eq (u : ℕ → ℝ) : ∫ x, (∑ b ∈ range nE, u b * Ex (ea 1 b) x) * ∫ y, (∑ b ∈ range nE, u b * Ex (ea 1 b) y) * (max (x : ℝ) y + 3) ∂Mu ∂Mu =
    ∑ b ∈ range nE, u b * ∑ l ∈ range nE, u l * rww l b := by
  have k {f : ℝ≥0 → ℝ} (m : Measurable f) (h : Integrable f Mu) : ∫ x, (∑ b ∈ range nE, u b * Ex (ea 1 b) x) * f x ∂Mu =
      ∑ b ∈ range nE, u b * (lpl (7 / 8) (ea 1 b) * ∫ x, f x ∂ex (7 / 8 + ea 1 b / 16384)) := by
    simp only [sum_mul]; rw [integral_finset_sum _ fun _ _ => Bm.mul_int fp h]; /-> ⊢ ∑ i ∈ range nE, ∫ (a : ℝ≥0), u i * Ex (ea 1 i) a * f a ∂Mu = … -/ lin [mul_assoc, mul_comm (Ex ..), @Ex_tilt (7 / 8) _ nn m]
  have i {r : ℝ} (h : 0 < r) : Integrable (fun x : ℝ≥0 => x + 3 + exp (-r * x) * (1 / r)) Mu :=
    ((ex_int nn).add bi).add ((exp_bm h.le fp).int.mul_const _)
  have e {r} (h : 0 < r) (x : ℝ≥0) : ∫ y, max (x : ℝ) y + 3 ∂ex r = x + 3 + exp (-r * x) * (1 / r) := by
    rw [← (ex_mean h).1, ← ex_sub h x rfl, ← int_const (P := ex r) (x + 3), ← integral_add bi (by exact ((ex_int h).sub bi).pos_part)]
    --> ⊢ ∫ (y : ℝ≥0), max ↑x ↑y + 3 ∂ex r = ∫ (a : ℝ≥0), ↑x + 3 + ↑(a - x) ∂ex r
    congr! 2; /-> ⊢ max ↑x ↑x✝ + 3 = ↑x + 3 + ↑(x✝ - x) -/ grind [NNReal.coe_sub_def]
  conv_lhs => enter [2, x]; rw [k fp (by exact ((integrable_const _).sup (ex_int nn)).add bi), mul_sum]; enter [2, b]; rw [e pz, mul_left_comm, mul_left_comm _ (lpl ..)]
  --> ⊢ ∫ (x : ℝ≥0), ∑ b ∈ range nE, u b * (lpl (7 / 8) (ea 1 b) * (… * (↑x + 3 + exp (-(7 / 8 + ↑(ea 1 b) / 16384) * ↑x) * (1 / (7 / 8 + ↑(ea 1 b) / 16384))))) ∂Mu = …
  rw [integral_finset_sum _ fun _ _ => ((Bm.mul_int fp (i pz)).const_mul _).const_mul _]; lin []; congr! 2 with b
  --> b : ℕ;  a✝ : b ∈ range nE
  --> ⊢ lpl (7 / 8) (ea 1 b) * ∫ (a : ℝ≥0), (∑ b ∈ range nE, u b * Ex (ea 1 b) a) * (↑a + 3 + exp (-(7 / 8 + ↑(ea 1 b) / 16384) * ↑a) * (1 / (7 / 8 + ↑(ea 1 b) / 16384))) ∂Mu = ∑ l ∈ range nE, u l * rww l b
  rw [k fp (i pz), mul_sum]; congr! 1
  --> a✝ : x✝ ∈ range nE
  --> ⊢ lpl (7 / 8) (ea 1 b) * (u x✝ * (lpl (7 / 8) (ea 1 x✝) * ∫ (x : ℝ≥0), ↑x + 3 + exp (-(7 / 8 + ↑(ea 1 b) / 16384) * ↑x) * (1 / (7 / 8 + ↑(ea 1 b) / 16384)) ∂ex (7 / 8 + ↑(ea 1 x✝) / 16384))) = u x✝ * rww x✝ b
  rw [integral_add (by exact (ex_int pz).add bi) ((exp_bm pz fp).int.mul_const _), integral_add (ex_int pz) bi, (ex_mean pz).1, int_const, integral_mul_const, ex_exp pz pz, mul_left_comm]; /-> ⊢ u x✝ * (lpl (7 / 8) (ea 1 b) * (lpl (7 / 8) (ea 1 x✝) * (1 / (7 / 8 + ↑(ea 1 x✝) / 16384) + 3 + (7 / 8 + ↑(ea 1 x✝) / 16384) / (7 / 8 + ↑(ea 1 x✝) / 16384 + (7 / 8 + ↑(ea 1 b) / 16384)) * (1 / (7 / 8 + ↑(ea 1 b) / 16384))))) = u x✝ * rww x✝ b -/ rfl

end SB
end
end

section -- S.Smp

open MeasureTheory ProbabilityTheory Finset Function
open Real (exp)
open MeasureTheory.Measure (infinitePi) set_option autoImplicit false set_option maxHeartbeats 400000
open scoped NNReal ENNReal RealInnerProductSpace
noncomputable section
namespace SB
open Numerics Chance
open ENNReal (ofReal)
abbrev UU := volume.restrict (Set.Ico (0 : ℝ) 1)
instance prob_UU : IsProbabilityMeasure UU := ⟨by simp⟩
def uf (D j) := Int.fract (uniform D j)
lemma mp_uf : MP uf law (iid UU) := by
  refine (mp_map (fun _ => UU) fun _ => ⟨measurable_fract, ?_⟩).comp (f := uniform) ⟨fp, ?_⟩
  --> x✝ : ℕ  ⊢ Measure.map Int.fract UU = UU
  · exact (Measure.map_congr (ae_restrict_of_forall_mem measurableSet_Ico fun _ => Int.fract_eq_self.2)).trans Measure.map_id
  --> ⊢ Measure.map uniform law = infinitePi fun x => UU
  · … (left out)
lemma randint_eq (D j n) : randint D j n = ⌊n * uf D j⌋₊ := by
  obtain h | h := (uniform_mem D j).2.eq_or_lt; /-> h : uniform D j = 1 -/ simp [randint, uf, h]
  --> h : uniform D j < 1
  obtain rfl | p := n.eq_zero_or_pos; /-> ⊢ randint D j 0 = ⌊↑0 * uf D j⌋₊ -/ simp [randint]
  --> p : n > 0
  rw [uf, Int.fract_eq_self.2 ⟨(uniform_mem D j).1, h⟩]; /-> ⊢ randint D j n = ⌊↑n * uniform D j⌋₊ -/ exact Nat.mod_eq_of_lt (by simp [Nat.floor_lt' p.ne', p, h])
def pk (w) (u : ℝ) := pick w ⌊(9223372036854775808 : ℕ) * u⌋₊
@[fun_prop] lemma pk_meas (w) : Measurable (pk w) := measurable_from_nat.comp (measurable_const_mul _).nat_floor
lemma tri {ψ : ℝ → ℝ≥0∞} (m : Measurable ψ) (c) : ∫⁻ u, ∫⁻ v, ψ (c + u + v) ∂UU ∂UU ≤ ∫⁻ y, ofReal (1 - |y - (c + 1)|) * ψ y := by
  trans ∫⁻ u, ∫⁻ y, if max 0 (y - c - 1) ≤ u ∧ u ≤ min 1 (y - c) then ψ y else 0
  --> ⊢ … ≤ ∫⁻ (u : ℝ) (y : ℝ), if max 0 (y - c - 1) ≤ u ∧ u ≤ min 1 (y - c) then ψ y else 0
  · refine (setLIntegral_mono' measurableSet_Ico fun u h => ?_).trans (setLIntegral_le_lintegral ..)
    --> u : ℝ;  h : u ∈ Set.Ico 0 1
    --> ⊢ ∫⁻ (v : ℝ), ψ (c + u + v) ∂UU ≤ ∫⁻ (y : ℝ), if max 0 (y - c - 1) ≤ u ∧ u ≤ min 1 (y - c) then ψ y else 0
    rw [← lintegral_add_left_eq_self (μ := volume) _ (c + u)]
    --> ⊢ ∫⁻ (v : ℝ), ψ (c + u + v) ∂UU ≤ ∫⁻ (x : ℝ), if max 0 (c + u + x - c - 1) ≤ u ∧ u ≤ min 1 (c + u + x - c) then ψ (c + u + x) else 0
    exact (setLIntegral_mono' measurableSet_Ico fun v k => (if_pos (by grind)).ge).trans (setLIntegral_le_lintegral ..)
  --> ⊢ (∫⁻ (u : ℝ) (y : ℝ), if max 0 (y - c - 1) ≤ u ∧ u ≤ min 1 (y - c) then ψ y else 0) ≤ …
  · rw [lintegral_lintegral_swap (Measurable.aemeasurable fp)]
    --> ⊢ (∫⁻ (y : ℝ) (x : ℝ), if max 0 (y - c - 1) ≤ x ∧ x ≤ min 1 (y - c) then ψ y else 0) ≤ …
    refine lintegral_mono fun y => le_of_eq_of_le ?_ ((lintegral_indicator_const_le (.Icc (max 0 (y - c - 1)) (min 1 (y - c))) (ψ y) (μ := volume)).trans ?_)
    --> y : ℝ
    --> ⊢ (∫⁻ (x : ℝ), …) = ∫⁻ (a : ℝ), (Set.Icc (max 0 (y - c - 1)) (min 1 (y - c))).indicator (fun x => ψ y) a
    · simp only [Set.indicator_apply, Set.mem_Icc]
    --> y : ℝ  ⊢ ψ y * ℙ (Set.Icc (max 0 (y - c - 1)) (min 1 (y - c))) ≤ ofReal (1 - |y - (c + 1)|) * ψ y
    · rw [mul_comm, Real.volume_Icc]; gcongr ofReal ?_ * _; /-> ⊢ min 1 (y - c) - max 0 (y - c - 1) ≤ 1 - |y - (c + 1)| -/ grind
def xg (w D) := (pk w (uf D 0) + uf D 1 + uf D 2 - nK) / 65536
variable [Fact Facts] {w : ℕ}
lemma pk_le (hw : w < 5) (ψ : ℕ → ℝ≥0∞) : ∫⁻ u, ψ (pk w u) ∂UU ≤ ∑ k ∈ range (gsz w), ofReal (wish w k / 2 ^ 63) * ψ k := by
  obtain ⟨a, b, c⟩ := (fact 3) w hw
  --> a : thr w 0 = 0;  b : ∀ k < gsz w, thr w (k + 1) = thr w k ∨ ↑(thr w (k + 1) - thr w k) ≤ wish w k
  --> c : ∀ j < 262144, guess w j < gsz w ∧ (j + 1) * 35184372088832 ≤ thr w (guess w j + 1)
  have d k u (h : u < thr w (k + 1)) : down w k u ≤ k ∧ thr w (down w k u) ≤ u ∧ u < thr w (down w k u + 1) := by
    clear b c; fun_induction down <;> grind
  trans ∫⁻ u, ∑ k ∈ range (gsz w), (Set.Ico (thr w k / 2 ^ 63 : ℝ) (thr w (k + 1) / 2 ^ 63)).indicator (fun _ => ψ k) u
  --> ⊢ ∫⁻ (u : ℝ), ψ (pk w u) ∂UU ≤ ∫⁻ (u : ℝ), ∑ k ∈ range (gsz w), (Set.Ico (↑(thr w k) / 2 ^ 63) (↑(thr w (k + 1)) / 2 ^ 63)).indicator (fun x => ψ k) u
  · refine (setLIntegral_mono' measurableSet_Ico fun u ⟨u0, u1⟩ => ?_).trans (setLIntegral_le_lintegral ..)
    --> u : ℝ;  x✝ : u ∈ Set.Ico 0 1;  u0 : 0 ≤ u;  u1 : u < 1  ⊢ ψ (pk w u) ≤ …
    unfold pk; generalize e : ⌊_ * u⌋₊ = n; rw [Nat.floor_eq_iff pz] at e; push_cast at e
    --> n : ℕ;  e : ↑n ≤ 9223372036854775808 * u ∧ 9223372036854775808 * u < ↑n + 1  ⊢ ψ (pick w n) ≤ …
    have : n < 2 ^ 63 := by rify; /-> ⊢ ↑n < 2 ^ 63 -/ linarith
    replace c := c (n / 35184372088832) (by omega)
    --> c : guess w (n / 35184372088832) < gsz w ∧ (n / 35184372088832 + 1) * 35184372088832 ≤ thr w (guess w (n / 35184372088832) + 1)
    obtain ⟨x, y, z⟩ := d (guess w (n / 35184372088832)) n (by omega)
    --> x : down w (guess w (n / 35184372088832)) n ≤ guess w (n / 35184372088832)
    --> y : thr w (down w (guess w (n / 35184372088832)) n) ≤ n
    --> z : n < thr w (down w (guess w (n / 35184372088832)) n + 1)
    rw [← pick] at x y z; rw [← Nat.add_one_le_iff] at z; rify at y z
    --> x : pick w n ≤ guess w (n / 35184372088832);  y : ↑(thr w (pick w n)) ≤ ↑n
    --> z : ↑n + 1 ≤ ↑(thr w (pick w n + 1))
    grw [← single_le_sum_of_canonicallyOrdered (i := pick w n) (mem_range.2 (by omega)), Set.indicator_of_mem]; /-> ⊢ u ∈ Set.Ico (↑(thr w (pick w n)) / 2 ^ 63) (↑(thr w (pick w n + 1)) / 2 ^ 63) -/ constructor <;> linarith
  --> ⊢ ∫⁻ (u : ℝ), ∑ k ∈ range (gsz w), (Set.Ico (↑(thr w k) / 2 ^ 63) (↑(thr w (k + 1)) / 2 ^ 63)).indicator (fun x => ψ k) u ≤ …
  rw [lintegral_finset_sum _ fun _ _ => measurable_const.indicator measurableSet_Ico]; refine sum_le_sum fun k h => ?_
  --> k : ℕ;  h : k ∈ range (gsz w)  ⊢ ∫⁻ (a : ℝ), … (fun x => ψ k) a ≤ ofReal (wish w k / 2 ^ 63) * ψ k
  grw [lintegral_indicator_const_le, mul_comm, Real.volume_Ico, ← sub_div]
  --> ⊢ ofReal ((↑(thr w (k + 1)) - ↑(thr w k)) / 2 ^ 63) * ψ k ≤ ofReal (wish w k / 2 ^ 63) * ψ k
  obtain e | e := b k (mem_range.1 h); /-> e : thr w (k + 1) = thr w k -/ simp [e]
  --> e : ↑(thr w (k + 1) - thr w k) ≤ wish w k
  grw [← e]; gcongr; /-> ⊢ ↑(thr w (k + 1)) - ↑(thr w k) ≤ ↑(thr w (k + 1) - thr w k) -/ exact sub_le_iff_le_add.2 (mod_cast le_tsub_add)
lemma gau_le (w D) : |dec (gau w D) - xg w D| ≤ dl := by
  have k j (n : ℕ) := (Nat.floor_eq_iff (mul_nonneg n.cast_nonneg (Int.fract_nonneg (uniform D j)))).1 (randint_eq D j n).symm
  --> k : ∀ (j n : ℕ), ↑(randint D j n) ≤ ↑n * Int.fract (uniform D j) ∧ ↑n * Int.fract (uniform D j) < ↑(randint D j n) + 1
  replace k j := k j 36028797018963968
  --> k : ∀ (j : ℕ), ↑(randint D j 36028797018963968) ≤ ↑36028797018963968 * Int.fract (uniform D j) ∧ ↑36028797018963968 * Int.fract (uniform D j) < ↑(randint D j 36028797018963968) + 1
  delta gau; rw [randint_eq D 0, ← pk]; generalize e : _ / 1024 = n
  --> n : ℕ;  e : (randint D 1 36028797018963968 + randint D 2 36028797018963968 + 513) / 1024 = n
  --> ⊢ |dec (pk w (uf D 0) * 35184372088832 + n + (98304 - nK) * 35184372088832) - xg w D| ≤ dl
  obtain ⟨a, b⟩ : n * 1024 ≤ randint D 1 36028797018963968 + randint D 2 36028797018963968 + 513 ∧
    randint D 1 36028797018963968 + randint D 2 36028797018963968 ≤ n * 1024 + 510 := by omega
  rify at a b; push_cast [(fact 4).1, dec, un, dl, xg, uf, abs_le] at k ⊢; /-> k : ∀ (j : ℕ), ↑(randint D j 36028797018963968) ≤ 36028797018963968 * Int.fract (uniform D j) ∧ 36028797018963968 * Int.fract (uniform D j) < …;  a : ↑n * 1024 ≤ ↑(randint D 1 36028797018963968) + ↑(randint D 2 36028797018963968) + 513;  b : ↑(randint D 1 36028797018963968) + ↑(randint D 2 36028797018963968) ≤ ↑n * 1024 + 510  ⊢ (long) -/ constructor <;> linarith [k 1, k 2]
lemma gauss (hw : w < 5) : Gauss (xg w) (gd w) (gd w * nM) conf gq := by
  obtain ⟨-, t, q, r, h, -⟩ := fact 4
  --> t : 0 < conf;  q : 1 ≤ gq;  r : ∀ w < 5, 0 ≤ rpar (7 + w)
  --> h : ∀ w < 5, gsz w = 2 * nK ∧ 0 < gvar w ∧ gep w ≤ 1 ∧ 0 < gd w ∧ gd w ≤ nD ∧ ↑(gd w * (gd w * nM)) * Real.log (1 + rpar (7 + w)) ≤ conf * Real.log gq
  obtain ⟨a, v, e, -, -, c⟩ := h w hw; clear h; specialize r w hw
  --> r : 0 ≤ rpar (7 + w);  a : gsz w = 2 * nK;  v : 0 < gvar w;  e : gep w ≤ 1
  --> c : ↑(gd w * (gd w * nM)) * Real.log (1 + rpar (7 + w)) ≤ conf * Real.log gq
  have m := mp_uf.1
  --> m : Measurable uf
  refine ⟨by unfold xg; fun_prop, t, q, (gvar w).toNNReal, (1 + rpar (7 + w)).toNNReal, ?_, by simpa, ?_, fun φ m => ?_⟩
  --> ⊢ ↑(gvar w).toNNReal * (↑(gd w) - conf - 2) = gq ^ 2
  · rw [Real.coe_toNNReal _ v.le]; /-> ⊢ gvar w * (↑(gd w) - conf - 2) = gq ^ 2 -/ exact div_mul_cancel₀ _ (div_ne_zero_iff.1 v.ne').2
  --> ⊢ ↑(1 + rpar (7 + w)).toNNReal ^ (gd w * (gd w * nM)) ≤ gq ^ conf
  · rw [Real.coe_toNNReal _ pz, ← Real.log_le_log_iff pz pz, Real.log_pow, Real.log_rpow pz]; /-> ⊢ ↑(gd w * (gd w * nM)) * Real.log (1 + rpar (7 + w)) ≤ conf * Real.log gq -/ exact c
  --> φ : ℝ → ℝ≥0∞;  m : Measurable φ
  --> ⊢ ∫⁻ (x : Draw), φ (xg w x) ∂law ≤ ↑(1 + rpar (7 + w)).toNNReal * ∫⁻ (x : ℝ), φ x ∂gaussianReal 0 (gvar w).toNNReal
  have k {f : (ℕ → ℝ) → ℝ≥0∞} (m : Measurable f) : ∫⁻ x, f x ∂iid UU = ∫⁻ a, ∫⁻ x, f (cons a x) ∂iid UU ∂UU :=
    ((mp_cons UU).lintegral_comp m).symm.trans (lintegral_prod _ fp)
  refine (mp_uf.lintegral_comp (f := fun u => φ ((pk w (u 0) + u 1 + u 2 - nK) / 65536)) fp).trans_le ?_
  --> ⊢ ∫⁻ (b : ℕ → ℝ), φ ((↑(pk w (b 0)) + b 1 + b 2 - ↑nK) / 65536) ∂iid UU ≤ …
  conv_lhs => rw [k fp]; enter [2, a]; rw [k fp]; enter [2, b]; rw [k fp]; simp only [cons, lintegral_const, measure_univ, mul_one]
  --> ⊢ ∫⁻ (a : ℝ), ∫⁻ (b : ℝ), ∫⁻ (a_1 : ℝ), φ ((↑(pk w a) + b + a_1 - ↑nK) / 65536) ∂UU ∂UU ∂UU ≤ …
  refine (pk_le (by omega) fun k => ∫⁻ u, ∫⁻ v, φ ((k + u + v - nK) / 65536) ∂UU ∂UU).trans ?_
  --> ⊢ ∑ k ∈ range (gsz w), ofReal (wish w k / 2 ^ 63) * ∫⁻ (u : ℝ), ∫⁻ (v : ℝ), φ ((↑k + u + v - ↑nK) / 65536) ∂UU ∂UU ≤ …
  grw [tri (ψ := fun y => φ ((y - nK) / 65536)) fp]
  --> ⊢ ∑ k ∈ range (gsz w), ofReal (wish w k / 2 ^ 63) * ∫⁻ (y : ℝ), ofReal (1 - |y - (↑k + 1)|) * φ ((y - ↑nK) / 65536) ≤ …
  conv_lhs => simp (disch := fun_prop) only [← lintegral_const_mul, ← mul_assoc]
  --> ⊢ ∑ x ∈ range (gsz w), ∫⁻ (a : ℝ), ofReal (wish w x / 2 ^ 63) * ofReal (1 - |a - (↑x + 1)|) * φ ((a - ↑nK) / 65536) ≤ …
  rw [← lintegral_finset_sum _ fp, gaussianReal_of_var_ne_zero _ (by simpa), lintegral_withDensity_eq_lintegral_mul _ fp m]
  --> ⊢ ∫⁻ (a : ℝ), ∑ b ∈ range (gsz w), ofReal (wish w b / 2 ^ 63) * ofReal (1 - |a - (↑b + 1)|) * φ ((a - ↑nK) / 65536) ≤ ↑(1 + rpar (7 + w)).toNNReal * ∫⁻ (a : ℝ), (gaussianPDF 0 (gvar w).toNNReal * φ) a ∂ℙ
  conv_rhs => rw [← @Real.smul_map_volume_mul_right 65536⁻¹ pz, lintegral_smul_measure, lintegral_map fp fp, smul_eq_mul,
    ← mul_assoc, ← lintegral_const_mul _ fp, ← lintegral_sub_right_eq_self _ (nK : ℝ)]
  --> ⊢ … ≤ ∫⁻ (x : ℝ), ↑(1 + rpar (7 + w)).toNNReal * ofReal |65536⁻¹| * … ((x - ↑nK) * 65536⁻¹) ∂ℙ
  refine lintegral_mono fun y => ?_
  --> y : ℝ
  --> ⊢ ∑ b ∈ range (gsz w), ofReal (wish w b / 2 ^ 63) * ofReal (1 - |y - (↑b + 1)|) * φ ((y - ↑nK) / 65536) ≤ … * … ((y - ↑nK) * 65536⁻¹)
  rw [← sum_mul, Pi.mul_apply, ← mul_assoc, ← div_eq_mul_inv]; gcongr ?_ * _
  --> ⊢ ∑ i ∈ range (gsz w), ofReal (wish w i / 2 ^ 63) * ofReal (1 - |y - (↑i + 1)|) ≤ … * gaussianPDF 0 (gvar w).toNNReal ((y - ↑nK) / 65536)
  let g := gnorm w * exp (-((y - nK) / 65536) ^ 2 / (2 * gvar w)) / 2 ^ 63
  let s := (y - nK) / 4294967296 / gvar w
  have g0 : 0 < gnorm w := by unfold gnorm; /-> ⊢ 0 < (1 + rpar (7 + w)) / √(2 * Real.pi * gvar w) * 140737488355328 -/ positivity
  trans ofReal g; swap
  --> ⊢ ofReal g ≤ …
  · erw [gaussianPDF, ← ENNReal.ofReal_mul pz, ← ENNReal.ofReal_mul pz]; gcongr; norm_num [g, gnorm, gaussianPDFReal, v.le]; apply le_of_eq; /-> ⊢ (1 + rpar (7 + w)) / (√2 * √Real.pi * √(gvar w)) * 140737488355328 * exp (-((y - ↑nK) / 65536) ^ 2 / (2 * gvar w)) / 9223372036854775808 = (1 + rpar (7 + w)) * (1 / 65536) * ((√(gvar w))⁻¹ * ((√Real.pi)⁻¹ * (√2)⁻¹) * exp (-((y - ↑nK) / 65536) ^ 2 / (2 * gvar w))) -/ ring
  --> ⊢ ∑ i ∈ range (gsz w), ofReal (wish w i / 2 ^ 63) * ofReal (1 - |y - (↑i + 1)|) ≤ ofReal g
  by_cases! o : nK + 1 < |y - nK|
  --> o : ↑nK + 1 < |y - ↑nK|
  · refine (sum_eq_zero fun k h => mul_eq_zero_of_right _ (ENNReal.ofReal_of_nonpos ?_)).trans_le bot_le
    --> k : ℕ;  h : k ∈ range (gsz w)  ⊢ 1 - |y - (↑k + 1)| ≤ 0
    replace h : k + 1 ≤ 2 * nK := a ▸ mem_range.1 h
    rify at h; clear * - h o; have := k.cast_nonneg (α := ℝ); /-> h : ↑k + 1 ≤ 2 * ↑nK;  this : 0 ≤ ↑k -/ grind
  --> o : |y - ↑nK| ≤ ↑nK + 1
  have s1 : |s| ≤ 1 := by grw [← e, gep]; simp [s, abs_div, abs_of_pos v]; /-> ⊢ |y - ↑nK| / 4294967296 / gvar w ≤ (↑nK + 1) / 4294967296 / gvar w -/ gcongr
  have p {x} (h : |x| ≤ 1) : 0 ≤ 1 + s * x := by have : |s * x| ≤ 1 := (by grw [abs_mul, s1, h, mul_one]); linarith [abs_le.1 this]
  let F (n : ℤ) := if |y - n| ≤ 1 then ofReal (g * (1 + s * (y - n)) * (1 - |y - n|)) else 0
  have f0 := Int.floor_le y; have f1 := Int.lt_floor_add_one y
  --> f0 : ↑⌊y⌋ ≤ y;  f1 : y < ↑⌊y⌋ + 1
  calc _ ≤ ∑ n ∈ (range (gsz w)).image fun k : ℕ => (k + 1 : ℤ), F n := ?_
    _ ≤ ∑ n ∈ {⌊y⌋, ⌊y⌋ + 1}, F n := sum_le_sum_of_ne_zero fun n _ h => ?_
    _ ≤ _ := ?_
  --> ⊢ … ≤ ∑ n ∈ image (fun k => ↑k + 1) (range (gsz w)), F n
  · rw [sum_image (by simp [Set.InjOn])]; gcongr with k; simp only [F]; push_cast; split_ifs with h; swap; /-> k : ℕ;  a✝ : k ∈ range (gsz w);  h : ¬|y - (↑k + 1)| ≤ 1  ⊢ ofReal (wish w k / 2 ^ 63) * ofReal (1 - |y - (↑k + 1)|) ≤ 0 -/ simp [(not_le.1 h).le]
    --> k : ℕ;  a✝ : k ∈ range (gsz w);  h : |y - (↑k + 1)| ≤ 1
    --> ⊢ ofReal (wish w k / 2 ^ 63) * ofReal (1 - |y - (↑k + 1)|) ≤ ofReal (g * (1 + s * (y - (↑k + 1))) * (1 - |y - (↑k + 1)|))
    rw [← ENNReal.ofReal_mul' (by linarith)]; gcongr ofReal (?_ * _)
    --> ⊢ wish w k / 2 ^ 63 ≤ g * (1 + s * (y - (↑k + 1)))
    have := p h
    --> this : 0 ≤ 1 + s * (y - (↑k + 1))
    have u : (s * (y - (k + 1))) ^ 2 ≤ ((|(k + 1 - nK : ℝ)| + 1) / 4294967296 / gvar w) ^ 2 := by
      rw [← sq_abs]; gcongr; grw [abs_mul, h]; simp [s, abs_div, abs_of_pos v]; gcongr; clear * - h; /-> ⊢ |y - ↑nK| ≤ |↑k + 1 - ↑nK| + 1 -/ grind
    grw [wish, gw, ← u, (by ring_nf; simp : ∀ x : ℝ, 1 - x ^ 2 = (-x + 1) * (1 + x)), Real.add_one_le_exp (-_), ← mul_assoc,
      mul_div_right_comm, mul_assoc (gnorm w), ← Real.exp_add]
    --> ⊢ gnorm w * exp (-((↑k + 1 - ↑nK) / 65536) ^ 2 / (2 * gvar w) + -(s * (y - (↑k + 1)))) / 2 ^ 63 * (1 + s * (y - (↑k + 1))) ≤ g * (1 + s * (y - (↑k + 1)))
    unfold g; gcongr; simp only [s]; field_simp; /-> ⊢ -((↑k + 1 - ↑nK) ^ 2 * 4294967296) + -(65536 ^ 2 * 2 * (y - ↑nK) * (y - (↑k + 1))) ≤ -((y - ↑nK) ^ 2 * 4294967296) -/ linarith [sq_nonneg (y - k - 1)]
  --> n : ℤ;  x✝ : n ∈ image (fun k => ↑k + 1) (range (gsz w));  h : F n ≠ 0  ⊢ n ∈ {⌊y⌋, ⌊y⌋ + 1}
  · have : |y - n| < 1 := by contrapose! h; obtain h | h := h.eq_or_lt; simp [F, ← h]; /-> h✝ : 1 ≤ |y - ↑n|;  h : 1 < |y - ↑n|  ⊢ F n = 0 -/ simp [F, h.not_ge]
    rw [abs_lt] at this; obtain ⟨_, _⟩ : ⌊y⌋ < n + 1 ∧ n < ⌊y⌋ + 2 := by rify; /-> this : -1 < y - ↑n ∧ y - ↑n < 1  ⊢ ↑⌊y⌋ < ↑n + 1 ∧ ↑n < ↑⌊y⌋ + 2 -/ constructor <;> linarith
    --> this : -1 < y - ↑n ∧ y - ↑n < 1
    simp; /-> ⊢ n = ⌊y⌋ ∨ n = ⌊y⌋ + 1 -/ omega
  --> ⊢ ∑ n ∈ {⌊y⌋, ⌊y⌋ + 1}, F n ≤ ofReal g
  · obtain ⟨a, b, c, d⟩ : |y - ⌊y⌋| ≤ 1 ∧ |y - (⌊y⌋ + 1)| ≤ 1 ∧ |y - ⌊y⌋| = y - ⌊y⌋ ∧ |y - (⌊y⌋ + 1)| = ⌊y⌋ + 1 - y := by clear * - f0 f1; grind
    have {x} (h : |x| ≤ 1) := mul_nonneg (mul_nonneg (pz : 0 ≤ g) (p h)) (sub_nonneg.2 h)
    --> this : ∀ {x : ℝ}, |x| ≤ 1 → 0 ≤ g * (1 + s * x) * (1 - |x|)
    rw [sum_pair (by simp)]; push_cast [F, a, b, if_true]; rw [← ENNReal.ofReal_add (this a) (this b), c, d]; gcongr; /-> ⊢ g * (1 + s * (y - ↑⌊y⌋)) * (1 - (y - ↑⌊y⌋)) + g * (1 + s * (y - (↑⌊y⌋ + 1))) * (1 - (↑⌊y⌋ + 1 - y)) ≤ g -/ linarith

end SB
end
end

section -- S.Burke

open MeasureTheory ProbabilityTheory Finset Function
open Real (exp)
open MeasureTheory.Measure (infinitePi) set_option autoImplicit false set_option maxHeartbeats 400000
open scoped NNReal ENNReal RealInnerProductSpace
noncomputable section
namespace SB
open Numerics Chance
open ENNReal (ofReal)
variable {ι α : Type} [MeasurableSpace α] {r t : ℝ} {η : Wt} {i j n K N : ℕ}
lemma mp_test {β} [MeasurableSpace β] {T : α → β} {P Q} [IsFiniteMeasure P] [IsFiniteMeasure Q] (m : Measurable T)
    (h : ∀ f, Bm f → ∫ x, f (T x) ∂P = ∫ x, f x ∂Q) : MP T P Q := ⟨m, Measure.ext fun s k => by
  --> ⊢ (Measure.map T P) s = Q s
  have b : Bm (s.indicator 1) := ⟨measurable_one.indicator k, 1, fun x => by by_cases x ∈ s <;> simp [*]⟩
  rw [← measureReal_eq_measureReal_iff, ← integral_indicator_one k, ← integral_indicator_one k, integral_map m.aemeasurable b.int.1, h _ b]⟩
lemma mp_cell : MP (fun p : ℝ≥0 × ℝ≥0 × ℝ≥0 => (p.1 - p.2.1 + p.2.2, p.2.1 - p.1 + p.2.2, min p.1 p.2.1))
    ((ex (1 / 3)).prod ((ex (2 / 3)).prod (ex 1))) ((ex (1 / 3)).prod ((ex (2 / 3)).prod (ex 1))) := mp_test fp fun f h => by
  --> ⊢ ∫ (x : ℝ≥0 × ℝ≥0 × ℝ≥0), f (x.1 - x.2.1 + x.2.2, x.2.1 - x.1 + x.2.2, min x.1 x.2.1) ∂(ex (1 / 3)).prod ((ex (2 / 3)).prod (ex 1)) = ∫ (x : ℝ≥0 × ℝ≥0 × ℝ≥0), f x ∂(ex (1 / 3)).prod ((ex (2 / 3)).prod (ex 1))
  simp (disch := exact bi) only [integral_prod]
  --> ⊢ ∫ (x : ℝ≥0), ∫ (x_1 : ℝ≥0), ∫ (y : ℝ≥0), f (x - x_1 + y, x_1 - x + y, min x x_1) ∂ex 1 ∂ex (2 / 3) ∂ex (1 / 3) = ∫ (x : ℝ≥0), ∫ (x_1 : ℝ≥0), ∫ (y : ℝ≥0), f (x, x_1, y) ∂ex 1 ∂ex (2 / 3) ∂ex (1 / 3)
  iterate 2 rw [ex_split (a := 1 / 3) (b := 2 / 3) (c := 1) nn nn nn]
  simp; /-> ⊢ 2 / 3 * ∫ (d : ℝ≥0), ∫ (m : ℝ≥0), ∫ (y : ℝ≥0), f (d + y, y, m) ∂ex 1 ∂ex 1 ∂ex 3⁻¹ + 3⁻¹ * ∫ (d : ℝ≥0), ∫ (m : ℝ≥0), ∫ (y : ℝ≥0), f (y, d + y, m) ∂ex 1 ∂ex 1 ∂ex (2 / 3) = 2 / 3 * ∫ (d : ℝ≥0), ∫ (m : ℝ≥0), ∫ (y : ℝ≥0), f (d + m, m, y) ∂ex 1 ∂ex 1 ∂ex 3⁻¹ + 3⁻¹ * ∫ (d : ℝ≥0), ∫ (m : ℝ≥0), ∫ (y : ℝ≥0), f (m, d + m, y) ∂ex 1 ∂ex 1 ∂ex (2 / 3) -/ congr! 4 <;> exact int_swap
lemma ex_tail (h : 0 < r) (k : 0 ≤ t) : ex r {x | t ≤ x} = ofReal (exp (-r * t)) := by
  lift t to ℝ≥0 using k
  --> t : ℝ≥0  ⊢ (ex r) {x | ↑t ≤ ↑x} = ofReal (exp (-r * ↑t))
  have := (integral_indicator_one (measurableSet_Ici (a := t))).symm.trans (ex_shift h t (f := fun x => if t ≤ x then 1 else 0) (g := fun _ => 1) (by simp) (by simp))
  --> this : (ex r).real (Set.Ici t) = exp (-r * ↑t) * ∫ (x : ℝ≥0), 1 ∂ex r
  rw [int_const, mul_one] at this; rw [← this, ofReal_measureReal]; /-> this : (ex r).real (Set.Ici t) = exp (-r * ↑t)  ⊢ (ex r) {x | ↑t ≤ ↑x} = (ex r) (Set.Ici t) -/ rfl
lemma mp_ex {T : α → ℝ≥0} {P} [IsFiniteMeasure P] (h : 0 < r) (m : Measurable T) (k : ∀ t : ℝ≥0, P {x | t ≤ T x} = ofReal (exp (-r * t))) : MP T P (ex r) :=
  ⟨m, Measure.ext_of_Ici _ _ fun t => (Measure.map_apply m measurableSet_Ici).trans ((k t).trans (ex_tail h t.2).symm)⟩
lemma mp_scale (h : 0 < n) : MP (fun x : ℝ≥0 => x * 48 / n) (ex 1) (ex (n / 48)) := mp_ex pz fp fun t => by
  --> ⊢ (ex 1) {x | t ≤ x * 48 / ↑n} = ofReal (exp (-(↑n / 48) * ↑t))
  refine .trans ?_ ((ex_tail (t := n / 48 * t) one_pos pz).trans (by ring_nf)); congr! 3; rw [← NNReal.coe_le_coe]; push_cast; /-> ⊢ ↑t ≤ ↑x✝ * 48 / ↑n ↔ ↑n / 48 * ↑t ≤ ↑x✝ -/ field_simp
lemma mp_log : MP (fun u : ℝ => (-u.log).toNNReal) UU (ex 1) := mp_ex one_pos fp fun t => by
  --> ⊢ UU {x | t ≤ (-Real.log x).toNNReal} = ofReal (exp (-1 * ↑t))
  rw [UU, restrict_Ico_eq_restrict_Ioc, Measure.restrict_apply' measurableSet_Ioc, ← sub_zero (exp _), ← Real.volume_Ioc]; congr 1; ext u
  --> u : ℝ  ⊢ u ∈ {x | t ≤ (-Real.log x).toNNReal} ∩ Set.Ioc 0 1 ↔ u ∈ Set.Ioc 0 (exp (-1 * ↑t))
  by_cases h : 0 < u <;> simp [h, ← NNReal.coe_le_coe]
  --> h : 0 < u  ⊢ (↑t ≤ -Real.log u ∨ ↑t ≤ 0) ∧ u ≤ 1 ↔ u ≤ exp (-↑t)
  rw [← Real.log_le_iff_le_exp h, ← Real.log_nonpos_iff h.le]; have := t.coe_nonneg; /-> this : 0 ≤ ↑t  ⊢ (↑t ≤ -Real.log u ∨ ↑t ≤ 0) ∧ Real.log u ≤ 0 ↔ Real.log u ≤ -↑t -/ grind
lemma lint_ex (h : 0 < r) {f} (m : Measurable f) : ∫⁻ x, f x ∂ex r = ∫⁻ x, ofReal (if 0 ≤ x then r * exp (-(r * x)) else 0) * f x.toNNReal := by
  rw [ex, if_pos h, lintegral_map m fp, show expMeasure r = volume.withDensity (exponentialPDF r) from rfl,
    funext (exponentialPDF_eq r), lintegral_withDensity_eq_lintegral_mul _ fp fp]; /-> ⊢ ∫⁻ (a : ℝ), ((fun x => …) * fun a => f a.toNNReal) a ∂ℙ = ∫⁻ (x : ℝ), ofReal (if 0 ≤ x then r * exp (-(r * x)) else 0) * f x.toNNReal -/ rfl
lemma tilt [DecidableEq ι] (R : ι → ℝ) (c) (e : R c = r) (h : 0 < r) (k : 0 < t) {f} (m : Measurable f) : ∫⁻ x, f x ∂infinitePi (ex <| R ·) =
    ∫⁻ x : ι → ℝ≥0, ofReal (r / t * exp ((t - r) * x c)) * f x ∂infinitePi (ex <| update R c t ·) := by
  erw [← (mp_update _ c).lintegral_comp m, ← (mp_update' (ex <| R ·) c (comp_update ex R c t).symm).lintegral_comp fp, lintegral_prod _ fp, lintegral_prod _ fp]
  --> ⊢ (∫⁻ (x : ι → ℝ≥0), ∫⁻ (y : ℝ≥0), f (update (x, y).1 c (x, y).2) ∂ex (R c) ∂infinitePi fun x => ex (R x)) = ∫⁻ (x : ι → ℝ≥0), ∫⁻ (y : ℝ≥0), ofReal (r / t * exp ((t - r) * ↑(update (x, y).1 c (x, y).2 c))) * f (update (x, y).1 c (x, y).2) ∂ex t ∂infinitePi fun x => ex (R x)
  congr! 2; rw [e, lint_ex h fp, lint_ex k fp]; congr! 2 with x; split; swap; /-> x✝ : ι → ℝ≥0;  x : ℝ;  h✝ : ¬0 ≤ x  ⊢ ofReal 0 * f (update (x✝, x.toNNReal).1 c (x✝, x.toNNReal).2) = ofReal 0 * (ofReal (r / t * exp ((t - r) * ↑(update (x✝, x.toNNReal).1 c (x✝, x.toNNReal).2 c))) * f (update (x✝, x.toNNReal).1 c (x✝, x.toNNReal).2)) -/ simp
  --> x✝ : ι → ℝ≥0;  x : ℝ;  h✝ : 0 ≤ x
  --> ⊢ ofReal (r * exp (-(r * x))) * f (update (x✝, x.toNNReal).1 c (x✝, x.toNNReal).2) = ofReal (t * exp (-(t * x))) * (ofReal (r / t * exp ((t - r) * ↑(update (x✝, x.toNNReal).1 c (x✝, x.toNNReal).2 c))) * f (update (x✝, x.toNNReal).1 c (x✝, x.toNNReal).2))
  rw [← mul_assoc, ← ENNReal.ofReal_mul pz, mul_mul_mul_comm, ← Real.exp_add, update_self, Real.coe_toNNReal _ ‹_›]; field_simp; /-> ⊢ ofReal (r * exp (-(r * x))) * f (update x✝ c x.toNNReal) = ofReal (r * exp (x * (-t + (t - r)))) * f (update x✝ c x.toNNReal) -/ ring_nf
abbrev PE (n : ℕ) : Measure Wt := infinitePi fun c => ex (rat n c.1 c.2 / 48)
def SS (η : Wt) (i k) := ∑ j ∈ range k, η (i, j)
def walk (η : Wt) (k : ℕ) : ℝ := SS η 0 k - SS η 1 k
def PP (η : Wt) (i j : ℕ) : ℝ≥0 := if i = 0 then SS η 1 j else if j < i then 0 else η (i + 2, j - 1) + max (PP η i (j - 1)) (PP η (i - 1) j)
def WW (η : Wt) : Wt | (i, j) => if j < i then η (i + 3, j) else (if i = j then PP η i (j + 1) else min (PP η i (j + 1)) (PP η (i + 1) j)) - PP η i j
def VV (η : Wt) (K f a b : ℕ) : ℝ≥0 := if a = 0 then 0 else if b = 0 then if f = 0 then 0 else PP η K K - PP η (K - a) K else
  WW η (K - a, K - b) + max (VV η K f (a - 1) b) (VV η K f a (b - 1))
@[fun_prop] lemma SS_meas (i j) : Measurable (SS · i j) := by unfold SS; /-> ⊢ Measurable fun x => ∑ j ∈ range j, x (i, j) -/ fun_prop
@[fun_prop] lemma walk_meas : Measurable walk := by unfold walk; /-> ⊢ Measurable fun η k => ↑(SS η 0 k) - ↑(SS η 1 k) -/ fun_prop
@[fun_prop] lemma walk_meas' (i) : Measurable (walk · i) := by unfold walk; /-> ⊢ Measurable fun x => ↑(SS x 0 i) - ↑(SS x 1 i) -/ fun_prop
@[fun_prop] lemma PP_meas (i j) : Measurable (PP · i j) := by
  induction i, j using PP.induct <;> unfold PP <;> simp only [*, if_true, if_false] <;> fun_prop
@[fun_prop] lemma WW_meas (c) : Measurable (WW · c) := by simp only [WW]; /-> ⊢ Measurable fun x => if c.2 < c.1 then x (c.1 + 3, c.2) else (if c.1 = c.2 then PP x c.1 (c.2 + 1) else min (PP x c.1 (c.2 + 1)) (PP x (c.1 + 1) c.2)) - PP x c.1 c.2 -/ fun_prop
@[fun_prop] lemma VV_meas (K f i j) : Measurable (VV · K f i j) := by
  induction i, j using VV.induct f <;> unfold VV <;> simp only [*, if_true, if_false] <;> fun_prop
@[simp] lemma walk0 : walk η 0 = 0 := by simp [walk, SS]
lemma walk1 (η n) : walk η (n + 1) = walk η n + η (0, n) - η (1, n) := by simp [walk, SS, sum_range_succ]; /-> ⊢ ∑ i ∈ range n, ↑(η (0, i)) + ↑(η (0, n)) - (∑ i ∈ range n, ↑(η (1, i)) + ↑(η (1, n))) = ∑ i ∈ range n, ↑(η (0, i)) - ∑ i ∈ range n, ↑(η (1, i)) + ↑(η (0, n)) - ↑(η (1, n)) -/ ring
lemma tilts (n) {f} (m : Measurable f) : ∫⁻ η, f η ∂PE 0 = ∫⁻ η, ofReal ((672 / 841) ^ n * exp (-(13 / 48) * walk η n)) * f η ∂PE n := by
  induction n with
  --> ⊢ ∫⁻ (η : Wt), f η ∂PE 0 = ∫⁻ (η : Wt), ofReal ((672 / 841) ^ 0 * exp (-(13 / 48) * walk η 0)) * f η ∂PE 0
  | zero => simp
  | succ n ih =>
    --> ih : ∫⁻ (η : Wt), f η ∂PE 0 = ∫⁻ (η : Wt), ofReal ((672 / 841) ^ n * exp (-(13 / 48) * walk η n)) * f η ∂PE n
    --> ⊢ ∫⁻ (η : Wt), f η ∂PE 0 = ∫⁻ (η : Wt), ofReal ((672 / 841) ^ (n + 1) * exp (-(13 / 48) * walk η (n + 1))) * f η ∂PE (n + 1)
    rw [ih, tilt (r := 7 / 8) (t := 29 / 48) _ (0, n) (by norm_num [rat]) nn nn fp, tilt (r := 1 / 3) (t := 29 / 48) _ (1, n) (by norm_num [rat]) nn nn fp]
    --> ⊢ (∫⁻ (x : ℕ × ℕ → ℝ≥0), ofReal (1 / 3 / (29 / 48) * exp ((29 / 48 - 1 / 3) * ↑(x (1, n)))) * (ofReal (7 / 8 / (29 / 48) * exp ((29 / 48 - 7 / 8) * ↑(x (0, n)))) * (ofReal ((672 / 841) ^ n * exp (-(13 / 48) * walk x n)) * f x)) ∂infinitePi fun x => ex (update (update (fun c => ↑(rat n c.1 c.2) / 48) (0, n) (29 / 48)) (1, n) (29 / 48) x)) = …
    congr 1
    --> ⊢ (infinitePi …) = PE (n + 1)
    · congr! 3 with ⟨a, b⟩; simp only [update_apply, rat, Prod.mk.injEq]; /-> a b : ℕ  ⊢ (if a = 1 ∧ b = n then 29 / 48 else if a = 0 ∧ b = n then 29 / 48 else ↑(if a < 2 ∧ b < n then 29 else if a = 1 then 16 else if a < 3 then 42 else if a = b + 3 then 32 else 48) / 48) = ↑(if a < 2 ∧ b < n + 1 then 29 else if a = 1 then 16 else if a < 3 then 42 else if a = b + 3 then 32 else 48) / 48 -/ split_ifs <;> first | rfl | omega
    --> ⊢ (fun x => …) = fun η => …
    · simp (disch := positivity) only [← mul_assoc, ← ENNReal.ofReal_mul, walk1]; congr! 3; ring_nf; /-> x✝ : ℕ × ℕ → ℝ≥0  ⊢ exp (↑(x✝ (1, n)) * (13 / 48)) * exp (↑(x✝ (0, n)) * (-13 / 48)) * exp (walk x✝ n * (-13 / 48)) * (672 / 841) ^ n * (672 / 841) = exp (↑(x✝ (1, n)) * (13 / 48) + ↑(x✝ (0, n)) * (-13 / 48) + walk x✝ n * (-13 / 48)) * (672 / 841) ^ n * (672 / 841) -/ simp only [Real.exp_add]
lemma PP_eq (η) (h : i ≤ j) : (PP η (i + 1) (j + 1) : ℝ) = η (i + 3, j) + max (PP η (i + 1) j : ℝ) (PP η i (j + 1)) := by rw [PP]; /-> ⊢ ↑(if i + 1 = 0 then SS η 1 (j + 1) else if j + 1 < i + 1 then 0 else η (i + 1 + 2, j + 1 - 1) + max (PP η (i + 1) (j + 1 - 1)) (PP η (i + 1 - 1) (j + 1))) = … -/ simp [h.not_gt]
lemma PP_right (η i j) : (PP η i j : ℝ) ≤ PP η i (j + 1) := by
  rw [NNReal.coe_le_coe, PP.eq_1 _ _ (j + 1)]; split_ifs
  --> h✝ : i = 0  ⊢ PP η i j ≤ SS η 1 (j + 1)
  · simp [*, PP.eq_1 _ 0 j, SS, sum_range_succ]
  --> h✝¹ : ¬i = 0;  h✝ : j + 1 < i  ⊢ PP η i j ≤ 0
  · rw [PP, if_neg ‹_›, if_pos (by omega)]
  --> h✝¹ : ¬i = 0;  h✝ : ¬j + 1 < i
  --> ⊢ PP η i j ≤ η (i + 2, j + 1 - 1) + max (PP η i (j + 1 - 1)) (PP η (i - 1) (j + 1))
  · rw [Nat.add_sub_cancel]; /-> ⊢ PP η i j ≤ η (i + 2, j) + max (PP η i j) (PP η (i - 1) (j + 1)) -/ exact le_add_left le_sup_left
lemma PP_down (η) (h : i < j) : (PP η i j : ℝ) ≤ PP η (i + 1) j := by
  rw [NNReal.coe_le_coe, PP.eq_1 _ (i + 1), if_neg nn, if_neg (by omega)]; /-> ⊢ PP η i j ≤ η (i + 1 + 2, j - 1) + max (PP η (i + 1) (j - 1)) (PP η (i + 1 - 1) j) -/ exact le_add_left le_sup_right
lemma WW_eq (η) (h : i ≤ j) : (WW η (i, j) : ℝ) = (if i = j then (PP η i (j + 1) : ℝ) else min (PP η i (j + 1) : ℝ) (PP η (i + 1) j)) - PP η i j := by
  obtain rfl | k := h.eq_or_lt; /-> h : i ≤ i  ⊢ ↑(WW η (i, i)) = (if i = i then ↑(PP η i (i + 1)) else min ↑(PP η i (i + 1)) ↑(PP η (i + 1) i)) - ↑(PP η i i) -/ simp [WW, NNReal.coe_sub_def, -NNReal.coe_le_coe, PP_right]
  --> k : i < j
  simp [WW, NNReal.coe_sub_def, -NNReal.coe_le_coe, PP_right, PP_down _ k, k.ne, h.not_gt]
lemma burke (j i) (h : i ≤ j) : ∃ T : Wt → Wt, MP T (PE 0) (PE 0) ∧ ∀ η a b, T η (0, b) = η (0, b) ∧ T η (2, b) = η (2, b) ∧
    T η (1, b) = (let d := if b < j then b else if b = j then i else 0; (PP η d (b + 1) : ℝ) - PP η d b) ∧
    T η (a + 3, b) = if a = b then let d := if a < i then j + 1 else max j (a + 1); (PP η (a + 1) d : ℝ) - PP η a d else
      if a < b ∧ (b < j ∨ b = j ∧ a < i) then (WW η (a, b) : ℝ) else η (a + 3, b) := by
  induction j using Nat.strong_induction_on generalizing i with | _ j I
  --> I : ∀ m < j, ∀ i ≤ m, ∃ T, MP T (PE 0) (PE 0) ∧ ∀ (η : Wt) (a b : ℕ), T η (0, b) = η (0, b) ∧ T η (2, b) = η (2, b) ∧ (↑(T η (1, b)) = let d := if b < m then b else if b = m then i else 0; ↑(PP η d (b + 1)) - ↑(PP η d b)) ∧ ↑(T η (a + 3, b)) = if a = b then let d := if a < i then m + 1 else max m (a + 1); ↑(PP η (a + 1) d) - ↑(PP η a d) else if a < b ∧ (b < m ∨ b = m ∧ a < i) then ↑(WW η (a, b)) else ↑(η (a + 3, b))
  induction i; rcases j with _ | j
  --> I : ∀ m < 0, ∀ i ≤ m, ∃ T, MP T (PE 0) (PE 0) ∧ ∀ (η : Wt) (a b : ℕ), T η (0, b) = η (0, b) ∧ T η (2, b) = η (2, b) ∧ (↑(T η (1, b)) = let d := if b < m then b else if b = m then i else 0; ↑(PP η d (b + 1)) - ↑(PP η d b)) ∧ ↑(T η (a + 3, b)) = if a = b then let d := if a < i then m + 1 else max m (a + 1); ↑(PP η (a + 1) d) - ↑(PP η a d) else if a < b ∧ (b < m ∨ b = m ∧ a < i) then ↑(WW η (a, b)) else ↑(η (a + 3, b))
  --> h : 0 ≤ 0
  --> ⊢ ∃ T, MP T (PE 0) (PE 0) ∧ ∀ (η : Wt) (a b : ℕ), T η (0, b) = η (0, b) ∧ T η (2, b) = η (2, b) ∧ (↑(T η (1, b)) = let d := if b < 0 then b else if b = 0 then 0 else 0; ↑(PP η d (b + 1)) - ↑(PP η d b)) ∧ ↑(T η (a + 3, b)) = if a = b then let d := if a < 0 then 0 + 1 else max 0 (a + 1); ↑(PP η (a + 1) d) - ↑(PP η a d) else if a < b ∧ (b < 0 ∨ b = 0 ∧ a < 0) then ↑(WW η (a, b)) else ↑(η (a + 3, b))
  · refine ⟨id, .id _, fun η a b => ?_⟩; /-> η : Wt;  a b : ℕ  ⊢ id η (0, b) = η (0, b) ∧ id η (2, b) = η (2, b) ∧ (↑(id η (1, b)) = …) ∧ ↑(id η (a + 3, b)) = … -/ simp +contextual [PP_eq, PP.eq_1 _ 0, PP.eq_1 _ (b + 1) b, SS, sum_range_succ]
  --> I : ∀ m < j + 1, …;  h : 0 ≤ j + 1  ⊢ (long)
  · refine (I j (by omega) j le_rfl).imp fun T => .imp_right fun h η a b => ?_; specialize h η a b; grind
  --> a✝ : n✝ ≤ j → ∃ T, MP T (PE 0) (PE 0) ∧ ∀ (η : Wt) (a b : ℕ), T η (0, b) = η (0, b) ∧ T η (2, b) = η (2, b) ∧ (↑(T η (1, b)) = let d := if b < j then b else if b = j then n✝ else 0; ↑(PP η d (b + 1)) - ↑(PP η d b)) ∧ ↑(T η (a + 3, b)) = if a = b then let d := if a < n✝ then j + 1 else max j (a + 1); ↑(PP η (a + 1) d) - ↑(PP η a d) else if a < b ∧ (b < j ∨ b = j ∧ a < n✝) then ↑(WW η (a, b)) else ↑(η (a + 3, b))
  --> h : n✝ + 1 ≤ j
  --> ⊢ ∃ T, MP T (PE 0) (PE 0) ∧ ∀ (η : Wt) (a b : ℕ), T η (0, b) = η (0, b) ∧ T η (2, b) = η (2, b) ∧ (↑(T η (1, b)) = let d := if b < j then b else if b = j then n✝ + 1 else 0; ↑(PP η d (b + 1)) - ↑(PP η d b)) ∧ ↑(T η (a + 3, b)) = if a = b then let d := if a < n✝ + 1 then j + 1 else max j (a + 1); ↑(PP η (a + 1) d) - ↑(PP η a d) else if a < b ∧ (b < j ∨ b = j ∧ a < n✝ + 1) then ↑(WW η (a, b)) else ↑(η (a + 3, b))
  rename_i i J; obtain ⟨T, m, k⟩ := J (by omega)
  --> J : i ≤ j → ∃ T, MP T (PE 0) (PE 0) ∧ ∀ (η : Wt) (a b : ℕ), T η (0, b) = η (0, b) ∧ T η (2, b) = η (2, b) ∧ (↑(T η (1, b)) = let d := if b < j then b else if b = j then i else 0; ↑(PP η d (b + 1)) - ↑(PP η d b)) ∧ ↑(T η (a + 3, b)) = if a = b then let d := if a < i then j + 1 else max j (a + 1); ↑(PP η (a + 1) d) - ↑(PP η a d) else if a < b ∧ (b < j ∨ b = j ∧ a < i) then ↑(WW η (a, b)) else ↑(η (a + 3, b))
  --> h : i + 1 ≤ j;  T : Wt → Wt;  m : MP T (PE 0) (PE 0)
  --> k : ∀ (η : Wt) (a b : ℕ), T η (0, b) = η (0, b) ∧ T η (2, b) = η (2, b) ∧ (↑(T η (1, b)) = let d := if b < j then b else if b = j then i else 0; ↑(PP η d (b + 1)) - ↑(PP η d b)) ∧ ↑(T η (a + 3, b)) = if a = b then let d := if a < i then j + 1 else max j (a + 1); ↑(PP η (a + 1) d) - ↑(PP η a d) else if a < b ∧ (b < j ∨ b = j ∧ a < i) then ↑(WW η (a, b)) else ↑(η (a + 3, b))
  --> ⊢ ∃ T, MP T (PE 0) (PE 0) ∧ ∀ (η : Wt) (a b : ℕ), T η (0, b) = η (0, b) ∧ T η (2, b) = η (2, b) ∧ (↑(T η (1, b)) = let d := if b < j then b else if b = j then i + 1 else 0; ↑(PP η d (b + 1)) - ↑(PP η d b)) ∧ ↑(T η (a + 3, b)) = if a = b then let d := if a < i + 1 then j + 1 else max j (a + 1); ↑(PP η (a + 1) d) - ↑(PP η a d) else if a < b ∧ (b < j ∨ b = j ∧ a < i + 1) then ↑(WW η (a, b)) else ↑(η (a + 3, b))
  have u {r : ℝ} (c : ℕ × ℕ) (h : rat 0 c.1 c.2 / 48 = r) : MP (fun p => update p.1 c p.2) ((PE 0).prod (ex r)) (PE 0) := h ▸ mp_update _ c
  have v := (((((@u 1 (i + 3, j) (by simp [rat, Nat.ne_of_lt h])).comp ((@u (2 / 3) (i + 3, i) (by simp [rat]; norm_num)).prod (.id _))).comp ((measurePreserving_prodAssoc ..).symm _)).comp
    ((@u (1 / 3) (1, j) (by norm_num [rat])).prod (.id _))).comp ((measurePreserving_prodAssoc ..).symm _))
  --> v : MeasurePreserving (((((fun p => update p.1 (i + 3, j) p.2) ∘ Prod.map (fun p => update p.1 (i + 3, i) p.2) id) ∘ ⇑MeasurableEquiv.prodAssoc.symm) ∘ Prod.map (fun p => update p.1 (1, j) p.2) id) ∘ ⇑MeasurableEquiv.prodAssoc.symm) ((PE 0).prod ((ex (1 / 3)).prod ((ex (2 / 3)).prod (ex 1)))) (PE 0)
  refine ⟨_, (mp_of_comp (T := fun η => let x := η (1, j); let c := η (i + 3, i); let m := η (i + 3, j)
    update (update (update η (1, j) (x - c + m)) (i + 3, i) (c - x + m)) (i + 3, j) (min x c)) v (v.comp (.prod (.id _) mp_cell)) fun p => ?_).comp m, fun η a b => ?_⟩
  --> p : Wt × ℝ≥0 × ℝ≥0 × ℝ≥0  ⊢ (long)
  · ext1 c; simp [MeasurableEquiv.prodAssoc, update_apply, Nat.ne_of_lt h]; split_ifs <;> rfl
  --> η : Wt;  a b : ℕ  ⊢ (long)
  · have p := PP_eq η (Nat.le_of_lt h); have q := WW_eq η (Nat.le_of_lt h); rw [if_neg (by omega)] at q
    --> p : ↑(PP η (i + 1) (j + 1)) = ↑(η (i + 3, j)) + max ↑(PP η (i + 1) j) ↑(PP η i (j + 1))
    --> q : ↑(WW η (i, j)) = min ↑(PP η i (j + 1)) ↑(PP η (i + 1) j) - ↑(PP η i j)  ⊢ (long)
    simp only [comp, update_apply, apply_ite NNReal.toReal, NNReal.coe_sub_def, NNReal.coe_add, NNReal.coe_min, k η a, k η i, Prod.mk.injEq]
    clear k u v m I J; replace h : i < j := h; simp [h, h.ne]; constructor
    --> ⊢ (if b = j then max (↑(PP η i (j + 1)) - ↑(PP η (i + 1) j)) 0 + ↑(η (i + 3, j)) else ↑(PP η (if b < j then b else if b = j then i else 0) (b + 1)) - ↑(PP η (if b < j then b else if b = j then i else 0) b)) = ↑(PP η (if b < j then b else if b = j then i + 1 else 0) (b + 1)) - ↑(PP η (if b < j then b else if b = j then i + 1 else 0) b)
    · by_cases e : b = j <;> simp [e, p]; clear * -; /-> ⊢ … = ↑(η (i + 3, j)) + max ↑(PP η (i + 1) j) ↑(PP η i (j + 1)) - ↑(PP η (i + 1) j) -/ grind
    · by_cases e : a = i; swap; /-> e : ¬a = i  ⊢ (long) -/ simp [e, Ne.le_iff_lt e]
      --> e : a = i  ⊢ (long)
      by_cases f : b = j; /-> f : b = j  ⊢ (long) -/ simp [e, f, h, h.ne, q, min_sub_sub_right]
      --> f : ¬b = j  ⊢ (long)
      obtain rfl | g := eq_or_ne i b; swap; /-> g : i ≠ b  ⊢ (long) -/ simp [e, f, g, g.symm]
      --> f : ¬i = j  ⊢ (long)
      simp [e, p, f]; clear * -; /-> ⊢ max (↑(PP η (i + 1) j) - ↑(PP η i (j + 1))) 0 + ↑(η (i + 3, j)) = ↑(η (i + 3, j)) + max ↑(PP η (i + 1) j) ↑(PP η i (j + 1)) - ↑(PP η i (j + 1)) -/ grind
termination_by (j, i)
def xs (η : Wt) (k : ℕ) := η (if k = 0 then 2 else 0, k - 1)
lemma mp_WW : MP (fun η => (WW η, xs η)) (PE 0) (PW.prod (iid Mu)) := by
  have m : Measurable fun η => Sum.elim (WW η) (xs η) := measurable_pi_iff.2 fun c => by cases c <;> dsimp [xs] <;> fun_prop
  refine (mp_split (ρ := Sum.elim (ex <| rt ·) fun _ => Mu) _ _ .inl .inr (by simp [Injective]) (fun _ => rfl) fun _ => rfl).comp
    ⟨m, Measure.eq_infinitePi _ fun s t h => ?_⟩
  --> s : Finset (ℕ × ℕ ⊕ ℕ);  t : ℕ × ℕ ⊕ ℕ → Set ℝ≥0;  h : ∀ (i : ℕ × ℕ ⊕ ℕ), MeasurableSet (t i)
  --> ⊢ (Measure.map (fun η => Sum.elim (WW η) (xs η)) (PE 0)) ((↑s).pi t) = ∏ i ∈ s, (Sum.elim (fun x => ex (rt x)) (fun x => Mu) i) (t i)
  obtain ⟨N, l⟩ := (s.image (Sum.elim (·.2) 0)).exists_nat_subset_range
  --> N : ℕ;  l : image (Sum.elim (fun x => x.2) 0) s ⊆ range N
  obtain ⟨T, a, b⟩ := burke N 0 bot_le
  --> T : Wt → Wt;  a : MP T (PE 0) (PE 0)
  --> b : ∀ (η : Wt) (a b : ℕ), T η (0, b) = η (0, b) ∧ T η (2, b) = η (2, b) ∧ (↑(T η (1, b)) = have d := if b < N then b else if b = N then 0 else 0; ↑(PP η d (b + 1)) - ↑(PP η d b)) ∧ ↑(T η (a + 3, b)) = if a = b then have d := if a < 0 then N + 1 else max N (a + 1); ↑(PP η (a + 1) d) - ↑(PP η a d) else if a < b ∧ (b < N ∨ b = N ∧ a < 0) then ↑(WW η (a, b)) else ↑(η (a + 3, b))
  have p := MeasurableSet.pi s.countable_toSet fun i _ => h i
  --> p : MeasurableSet ((↑s).pi t)
  rw [Measure.map_apply m p, ← Measure.infinitePi_pi _ fun i _ => h i, ← ((mp_comp _ (Sum.elim (fun c : ℕ × ℕ => (if c.1 = c.2 then 1 else c.1 + 3, c.2))
    fun k => (if k = 0 then 2 else 0, k - 1)) (by rintro (a | a) (b | b) <;> grind) (by rintro (a | a) <;> dsimp [rt] <;> congr 1 <;> split <;> simp [rat, *] <;> norm_num)).comp a).measure_preimage p.nullMeasurableSet]
  --> ⊢ (PE 0) ((fun η => Sum.elim (WW η) (xs η)) ⁻¹' (↑s).pi t) = (PE 0) ((fun ω k => ω (Sum.elim (fun c => (if c.1 = c.2 then 1 else c.1 + 3, c.2)) (fun k => (if k = 0 then 2 else 0, k - 1)) k)) ∘ T ⁻¹' (↑s).pi t)
  congr 1; ext η; refine forall₂_congr fun c k => iff_of_eq (congrArg _ ?_)
  --> η : Wt;  c : ℕ × ℕ ⊕ ℕ;  k : c ∈ ↑s  ⊢ (fun η => Sum.elim (WW η) (xs η)) η c = (… ∘ T) η c
  rcases c with ⟨i, j⟩ | j <;> dsimp [xs]
  --> i j : ℕ;  k : Sum.inl (i, j) ∈ ↑s  ⊢ WW η (i, j) = T η (if i = j then 1 else i + 3, j)
  · have : j < N := mem_range.1 (l (mem_image_of_mem _ k))
    have := b η i j; have := WW_eq η (le_refl j); have := WW.eq_1 η i j; clear b l; apply NNReal.coe_injective; grind
  --> j : ℕ;  k : Sum.inr j ∈ ↑s  ⊢ η (if j = 0 then 2 else 0, j - 1) = T η (if j = 0 then 2 else 0, j - 1)
  · have := b η 0 (j - 1); clear b; grind
def hK (η : Wt) (K j : ℕ) : ℝ := SS η 0 j + VV η K 1 K (K - j) - SS η 1 (max j K)
lemma cmpK (η) (hK : K < N) (h : j < N) : V (box N) (WW η) 0 (j + 1) - V (box N) (WW η) 0 j + η (0, j) ≤ SB.hK η K (j + 1) - SB.hK η K j := by
  have p i j (h : i ≤ j) : j ≤ K → PP η i K ≤ PP η j K := by
    induction h with
    --> h : j✝ < N  ⊢ i ≤ K → PP η i K ≤ PP η i K
    | refl => simp
    --> h : j✝ < N;  a✝ : i.le m✝;  ih : m✝ ≤ K → PP η i K ≤ PP η m✝ K
    --> ⊢ m✝.succ ≤ K → PP η i K ≤ PP η m✝.succ K
    | step _ ih => exact fun h => (ih (by omega)).trans (PP_down η h)
  obtain ⟨G, a, b⟩ : ∃ G : ℕ → ℕ → ℝ, (∀ i j, K ≤ j → G i j = PP η K K - PP η i j) ∧ ∀ i j, i ≤ K → j ≤ K → G i j = VV η K 1 (K - i) (K - j) := by
    refine ⟨fun i j => if K ≤ j then PP η K K - PP η i j else VV η K 1 (K - i) (K - j), fun _ _ h => if_pos h, fun i j a b => ite_eq_right_iff.2 fun c => ?_⟩
    --> h : j✝ < N;  i : ℕ;  a : i ≤ K;  b : j ≤ K;  c : K ≤ j
    --> ⊢ ↑(PP η K K) - ↑(PP η i j) = ↑(VV η K 1 (K - i) (K - j))
    rw [b.antisymm c, ← NNReal.coe_sub (p _ _ a le_rfl), VV]; split; simp [(by omega : i = K)]; /-> h✝ : ¬K - i = 0  ⊢ ↑(PP η K K - PP η i K) = ↑(if K - K = 0 then if 1 = 0 then 0 else PP η K K - PP η (K - (K - i)) K else WW η (K - (K - i), K - (K - K)) + max (VV η K 1 (K - i - 1) (K - K)) (VV η K 1 (K - i) (K - K - 1))) -/ simp [Nat.sub_sub_self a]
  have k i j : (i ≤ max j K → j < N → V (box N) (WW η) i (j + 1) - G i (j + 1) ≤ V (box N) (WW η) i j - G i j) ∧
      (i < max j K → j ≤ N → V (box N) (WW η) i j - G i j ≤ V (box N) (WW η) (i + 1) j - G (i + 1) j) := by
    refine V.induct (box N) (fun i j => (i ≤ max j K → j < N → V (box N) (WW η) i (j + 1) - G i (j + 1) ≤ V (box N) (WW η) i j - G i j) ∧
      (i < max j K → j ≤ N → V (box N) (WW η) i j - G i j ≤ V (box N) (WW η) (i + 1) j - G (i + 1) j)) ?_ ?_ i j <;> intro i j
    --> h : j✝¹ < N  ⊢ (long)
    all_goals
      have := a i j; have := a (i + 1) j; have := a i (j + 1); have := V_box N (WW η) i j; have := @WW_eq i j η; have := @PP_down i j η; have := (WW η (i, j)).coe_nonneg
      have (h : j = N) : V (box N) (WW η) (i + 1) j = 0 := by rw [V_box]; simp [h]
      have (h : i = K) (_ : j < K) : G i (j + 1) = G i j := by simp (disch := omega) [b, h, VV.eq_1 _ _ _ 0]
      have (_ : i < K) (_ : j < K) : G i j = WW η (i, j) + max (G (i + 1) j) (G i (j + 1)) := by
        simp (disch := omega) only [b]; rw [VV, if_neg, if_neg, Nat.sub_sub_self, Nat.sub_sub_self]; rfl; all_goals omega
      clear a b p; simp only [box.eq_1, mem_product, mem_range] at *; grind (splits := 40)
  have := (k 0 j).1 bot_le h
  --> this : V (box N) (WW η) 0 (j + 1) - G 0 (j + 1) ≤ V (box N) (WW η) 0 j - G 0 j
  have e j : SB.hK η K j = SS η 0 j + G 0 j - SS η 1 K := by
    obtain h | h := le_total j K; /-> h : j ≤ K -/ simp [SB.hK, b, h]
    --> h : K ≤ j
    have := (b 0 K bot_le le_rfl).symm.trans (a 0 K le_rfl); simp at this; simp [SB.hK, a, h, this, PP.eq_1 _ 0]; /-> this : ↑(VV η K 1 K 0) = ↑(PP η K K) - ↑(PP η 0 K)  ⊢ ↑(SS η 0 j) + (↑(PP η K K) - ↑(SS η 1 K)) - ↑(SS η 1 j) = ↑(SS η 0 j) + (↑(PP η K K) - ↑(SS η 1 j)) - ↑(SS η 1 K) -/ ring
  rw [e, e, SS, sum_range_succ, ← SS]; push_cast; /-> ⊢ … ≤ ↑(SS η 0 j) + ↑(η (0, j)) + G 0 (j + 1) - ↑(SS η 1 K) - (↑(SS η 0 j) + G 0 j - ↑(SS η 1 K)) -/ linarith
lemma rmax_lt (x v n) : rmax x v n < t ↔ 0 < t ∧ ∀ j < n, ∑ k ∈ range (j + 1), (x k : ℝ) + v j < t := by
  induction n <;> simp only [rmax, max_lt_iff, Nat.forall_lt_succ_right, and_assoc, *]; /-> ⊢ 0 < t ↔ 0 < t ∧ ∀ j < 0, ∑ k ∈ range (j + 1), ↑(x k) + v j < t -/ simp
lemma gain_le (a : K < N) (b : j < n) (c : n < N) (h : 0 < gain (xs η) (bar N (WW η)) n) : gain (xs η) (bar N (WW η)) n ≤ hK η K n - hK η K j := by
  have := sum_le_sum fun i (h : i ∈ Ico j n) => cmpK η a ((mem_Ico.1 h).2.trans c)
  --> this : ∑ i ∈ Ico j n, (V (box N) (WW η) 0 (i + 1) - V (box N) (WW η) 0 i + ↑(η (0, i))) ≤ ∑ i ∈ Ico j n, (hK η K (i + 1) - hK η K i)
  simp only [sum_add_distrib, sum_Ico_eq_sub _ b.le, sum_range_sub] at this
  --> this : V (box N) (WW η) 0 n - V (box N) (WW η) 0 0 + ∑ x ∈ range n, ↑(η (0, x)) - (V (box N) (WW η) 0 j - V (box N) (WW η) 0 0 + ∑ x ∈ range j, ↑(η (0, x))) ≤ hK η K n - hK η K 0 - (hK η K j - hK η K 0)
  have k := not_lt.1 fun h => (((rmax_lt (xs η) (bar N (WW η)) n).1 h).2 j b).false
  --> k : ∑ k ∈ range (j + 1), ↑(xs η k) + bar N (WW η) j ≤ rmax (xs η) (bar N (WW η)) n
  have e n : ∑ k ∈ range (n + 1), (xs η k : ℝ) = ∑ k ∈ range n, (η (0, k) : ℝ) + xs η 0 := sum_range_succ' ..
  simp only [gain, rmax, e, bar] at *; grind

end SB
end
end

section -- S.Mc

open MeasureTheory ProbabilityTheory Finset Function
open Real (exp)
open MeasureTheory.Measure (infinitePi) set_option autoImplicit false set_option maxHeartbeats 400000
open scoped NNReal ENNReal RealInnerProductSpace
noncomputable section
namespace SB
open Numerics Chance
open ENNReal (ofReal)
variable {t : ℝ} {η : Wt} {i j n r K N : ℕ}
def scr (w : Wt) := score (∑ j ∈ range nK1, ⌊V (box nK0) w 0 j⌋₊ * 1024 ^ j : ℕ) % 64
@[fun_prop] lemma scr_meas : Measurable scr := (measurable_from_nat (f := (score · % 64))).comp (Finset.measurable_sum _ fun _ _ => (V_meas ..).nat_floor.mul_const _)
@[fun_prop] lemma tr_meas : Measurable tr := mp_tr.1
@[fun_prop] lemma WW_meas' : Measurable WW := measurable_pi_iff.2 WW_meas
def LL (n : ℕ) (w : Wt) : ℝ := lamd (min n 1) (scr w) (scr (tr w)) / 1024
lemma scr2 (f : ℕ → ℕ → ℝ) : Measurable fun w => f (scr w) (scr (tr w)) := (Measurable.of_discrete (f := uncurry f)).comp (scr_meas.prodMk (scr_meas.comp tr_meas))
@[fun_prop] lemma LL_meas (n) : Measurable (LL n) := scr2 (lamd _ · · / 1024)
def Ok (n : ℕ) (η : Wt) (t : ℝ) := 0 ≤ t ∧ (n = 0 → t < LL n (WW η)) ∧ ∀ K < 1024, ∀ j < n, t < LL n (WW η) * (hK η K n - hK η K j)
@[fun_prop] lemma Ok_meas (n) : Measurable fun p : Wt × ℝ => Ok n p.1 p.2 := by unfold Ok hK; /-> ⊢ Measurable fun p => 0 ≤ p.2 ∧ (n = 0 → p.2 < LL n (WW p.1)) ∧ ∀ K < 1024, ∀ j < n, p.2 < LL n (WW p.1) * (↑(SS p.1 0 n) + ↑(VV p.1 K 1 K (K - n)) - ↑(SS p.1 1 (max n K)) - (↑(SS p.1 0 j) + ↑(VV p.1 K 1 K (K - j)) - ↑(SS p.1 1 (max j K)))) -/ fun_prop
def okv (n η) := volume {t | Ok n η t}
@[fun_prop] lemma okv_meas (n) : Measurable (okv n) := measurable_measure_prodMk_left (Ok_meas n).setOf
def wa (n : ℕ) := if n = 0 then mpar 1 else mpar 2 / tt (n + 1) ^ 2
def rot (n r : ℕ) (η : Wt) : Wt := fun c => η (c.1, shf n r c.1 c.2)
lemma mp_rot (h : r < max n 1) : MP (rot n r) (PE n) (PE n) :=
  mp_comp _ _ (by intro a b; simp only [shf, Prod.ext_iff]; split_ifs <;> omega) fun c => by congr 3; /-> ⊢ rat n (c.1, shf n r c.1 c.2).1 (c.1, shf n r c.1 c.2).2 = rat n c.1 c.2 -/ grind [rat, shf]
lemma walk_rot (η) (h : r < n) (k : j ≤ n) : walk (rot n r η) j = walk η (min (j + r) n) + walk η (j + r - n) - walk η r := by
  induction j with
  --> k : 0 ≤ n  ⊢ walk (rot n r η) 0 = walk η (min (0 + r) n) + walk η (0 + r - n) - walk η r
  | zero => simp [h.le]
  | succ j ih =>
    --> ih : j ≤ n → walk (rot n r η) j = walk η (min (j + r) n) + walk η (j + r - n) - walk η r
    --> k : j + 1 ≤ n
    --> ⊢ walk (rot n r η) (j + 1) = walk η (min (j + 1 + r) n) + walk η (j + 1 + r - n) - walk η r
    simp [walk1, ih (by omega), rot.eq_1 _ _ _ _, shf, show j < n from k, add_right_comm j 1]; split <;> simp (disch := omega) only
      [min_eq_left, min_eq_right, Nat.sub_eq_zero_of_le, Nat.sub_add_comm, walk1] <;> ring
def tot (n : ℕ) (η : Wt) := if n = 0 then 1 else walk η n
@[fun_prop] lemma tot_meas (n) : Measurable (tot n) := by unfold tot; /-> ⊢ Measurable fun η => if n = 0 then 1 else walk η n -/ fun_prop
def Hit (n r : ℕ) (p : Wt × ℝ≥0 × ℝ≥0) := Ok n (rot n r p.1) (p.2.1 + (walk p.1 r - rmax 0 (walk p.1) n)) ∧ tot n p.1 - p.2.1 ≤ p.2.2
@[fun_prop] lemma Hit_meas (n r) : Measurable (Hit n r) := by unfold Hit rot; /-> ⊢ Measurable fun p => Ok n (fun c => p.1 (c.1, shf n r c.1 c.2)) (↑p.2.1 + (walk p.1 r - rmax 0 (walk p.1) n)) ∧ tot n p.1 - ↑p.2.1 ≤ ↑p.2.2 -/ fun_prop
lemma max_ge (v) (h : j < n) : v j ≤ rmax 0 v n := not_lt.1 fun k => by simpa using ((rmax_lt ..).1 k).2 j h
lemma wmax_lt (h : ∀ j < max n 1, walk η j < t) : rmax 0 (walk η) n < t := (rmax_lt ..).2 ⟨by simpa using h 0, fun j k => by simpa [k] using h j⟩
variable [Fact Facts]
lemma lams (w) : type_of% ((fact 10).2.2.2.2.2.2 (scr w) (Nat.mod_lt _ nn) (scr (tr w)) (Nat.mod_lt _ nn)) := (fact 10).2.2.2.2.2.2 _ (Nat.mod_lt _ nn) _ (Nat.mod_lt _ nn)
lemma LL0 (n w) : 0 ≤ LL n w := by unfold LL; /-> ⊢ 0 ≤ ↑(lamd (min n 1) (scr w) (scr (tr w))) / 1024 -/ positivity
lemma LL1 (n w) : LL n w ≤ 1 := by grw [LL, ((lams w).2.2 _ (by omega)).1]; /-> ⊢ ↑1024 / 1024 ≤ 1 -/ simp
lemma wa0 (n) : 0 < wa n := by obtain ⟨-, a, b, -⟩ := fact 10; have := tt0 (n + 1); unfold wa; /-> a : 0 < mpar 1;  b : 0 < mpar 2;  this : 0 < tt (n + 1)  ⊢ 0 < if n = 0 then mpar 1 else mpar 2 / tt (n + 1) ^ 2 -/ positivity
lemma hbd {B : ℕ → ℝ} {H} (b : ∀ n, 0 ≤ B n) (h : ∀ n, ofReal (wa n) * ∫⁻ η, okv n η ∂PE 0 ≤ ofReal (B n)) (hN : 1024 ≤ N)
    (k : ∑ n ∈ range N, B n ≤ H) : HBd (S.wt 0) N H := by
  let l w := ltd (scr w) (scr (tr w)) / ltd (scr (tr w)) (scr w)
  let F w := S.wt 0 0 * etd (scr w) + (l w + 16 / 7 / etd (scr w)) * gains (S.wt 0) N (bar N w)
  have l0 w : 0 < l w := div_pos (lams w).1 (lams (tr w)).1
  have m1 : Measurable l := scr2 fun a b => ltd a b / ltd b a
  have m2 : Measurable (bar N) := by unfold bar; /-> ⊢ Measurable fun w k => V (box N) w 0 k - V (box N) w 0 0 -/ fun_prop
  have m : Measurable F := by unfold F gains; /-> ⊢ Measurable fun w => S.wt 0 0 * etd (scr w) + (l w + 16 / 7 / etd (scr w)) * ∑ n ∈ range N, S.wt 0 (n + 1) * ∫ (x : ℕ → ℝ≥0), gain x (bar N w) n ∂iid Mu -/ fun_prop
  have p w : 0 ≤ F w := by have := l0 w; have := (lams w).2.1; /-> this✝ : 0 < l w;  this : 0 < etd (scr w) -/ exact add_nonneg (mul_nonneg (sq_nonneg _) pz) (mul_nonneg pz (sum_nonneg' fun n => mul_nonneg (sq_nonneg _) (integral_nonneg (gain_nonneg · _ n))))
  suffices ∫⁻ w, ofReal (F w) ∂PW ≤ ofReal H from ⟨l, _, F, (lintegral_ofReal_ne_top_iff_integrable fp (.of_forall p)).1 (this.trans_lt nn).ne,
    (integral_eq_lintegral_of_nonneg_ae (.of_forall p) fp).trans_le (ENNReal.toReal_le_of_le_ofReal ((sum_nonneg' b).trans k) this),
    fun w => ⟨l0 w, (lams w).2.1, one_div_div .., rfl⟩⟩
  --> ⊢ ∫⁻ (w : Wt), ofReal (F w) ∂PW ≤ ofReal H
  let g n (p : Wt × Sq) := LL n p.1 * if n = 0 then 1 else gain p.2 (bar N p.1) n
  have m n : Measurable (g n) := by unfold g; /-> ⊢ Measurable fun p => LL n p.1 * if n = 0 then 1 else gain p.2 (bar N p.1) n -/ fun_prop
  trans ∫⁻ w, ∑ n ∈ range N, ofReal (wa n) * ∫⁻ x, ofReal (g n (w, x)) ∂iid Mu ∂PW
  --> ⊢ ∫⁻ (w : Wt), ofReal (F w) ∂PW ≤ ∫⁻ (w : Wt), ∑ n ∈ range N, ofReal (wa n) * ∫⁻ (x : ℕ → ℝ≥0), ofReal (g n (w, x)) ∂iid Mu ∂PW
  · refine lintegral_mono fun w => ?_
    --> w : Wt  ⊢ ofReal (F w) ≤ ∑ n ∈ range N, ofReal (wa n) * ∫⁻ (x : ℕ → ℝ≥0), ofReal (g n (w, x)) ∂iid Mu
    have p n x : 0 ≤ g n (w, x) := mul_nonneg (LL0 ..) (ite_nonneg nn (gain_nonneg ..))
    have i n : Integrable (fun x => g n (w, x)) (iid Mu) := .const_mul (by split; simp; exact gain_int1 (bar N w) n) (LL n w)
    simp only [← ofReal_integral_eq_lintegral_ofReal (i _) (.of_forall (p _)), ← ENNReal.ofReal_mul (wa0 _).le]
    --> ⊢ ofReal (F w) ≤ ∑ x ∈ range N, ofReal (wa x * ∫ (x_1 : Sq), g x (w, x_1) ∂iid Mu)
    rw [← ENNReal.ofReal_sum_of_nonneg fun n _ => mul_nonneg (wa0 _).le (integral_nonneg (p n))]; gcongr
    --> ⊢ F w ≤ ∑ i ∈ range N, wa i * ∫ (x : Sq), g i (w, x) ∂iid Mu
    obtain ⟨N, rfl⟩ := Nat.exists_eq_add_one.2 (by omega : 0 < N)
    --> hN : 1024 ≤ N + 1;  k : ∑ n ∈ range (N + 1), B n ≤ H;  m2 : Measurable (bar (N + 1))
    --> ⊢ F w ≤ ∑ i ∈ range (N + 1), wa i * ∫ (x : Sq), g i (w, x) ∂iid Mu
    have a := ((lams w).2.2 0 nn).2; have b := ((lams w).2.2 1 nn).2
    --> a : (if 0 = 0 then etd (scr w) / tt 0 ^ 2 + (ltd (scr w) (scr (tr w)) / ltd (scr (tr w)) (scr w) + 16 / 7 / etd (scr w)) / tt 1 ^ 2 * (8 / 7) else ltd (scr w) (scr (tr w)) / ltd (scr (tr w)) (scr w) + 16 / 7 / etd (scr w)) ≤ mpar (0 + 1) * (↑(lamd 0 (scr w) (scr (tr w))) / 1024)
    --> b : (if 1 = 0 then etd (scr w) / tt 0 ^ 2 + (ltd (scr w) (scr (tr w)) / ltd (scr (tr w)) (scr w) + 16 / 7 / etd (scr w)) / tt 1 ^ 2 * (8 / 7) else ltd (scr w) (scr (tr w)) / ltd (scr (tr w)) (scr w) + 16 / 7 / etd (scr w)) ≤ mpar (1 + 1) * (↑(lamd 1 (scr w) (scr (tr w))) / 1024)
    simp [F, g, gains, sum_range_succ', wa, LL, integral_const_mul, gain.eq_1 _ _ 0, rmax, (bar_bar ..).1, ex_mean, ← mp_int (measurePreserving_eval_infinitePi (fun _ : ℕ => Mu) 0) (f := NNReal.toReal)] at a b ⊢
    --> a : … ≤ mpar 1 * …;  b : … ≤ mpar 2 * …
    --> ⊢ S.wt 0 0 * etd (scr w) + (l w + 16 / 7 / etd (scr w)) * (∑ k ∈ range N, S.wt 0 (k + 1 + 1) * ∫ (x : ℕ → ℝ≥0), gain x (bar (N + 1) w) (k + 1) ∂iid Mu + S.wt 0 1 * (8 / 7)) ≤ ∑ x ∈ range N, mpar 2 / tt (x + 1 + 1) ^ 2 * (↑(lamd 1 (scr w) (scr (tr w))) / 1024 * ∫ (a : Sq), gain a (bar (N + 1) w) (x + 1) ∂iid Mu) + mpar 1 * (↑(lamd 0 (scr w) (scr (tr w))) / 1024)
    grw [← a, mul_add, add_left_comm, mul_sum]; refine add_le_add (sum_le_sum fun n _ => ?_) (le_of_eq ?_) <;> simp only [Sys.wt, zero_add, l]
    --> n : ℕ;  x✝ : n ∈ range N
    --> ⊢ (ltd (scr w) (scr (tr w)) / ltd (scr (tr w)) (scr w) + 16 / 7 / etd (scr w)) * ((tt (n + 1 + 1))⁻¹ ^ 2 * ∫ (x : ℕ → ℝ≥0), gain x (bar (N + 1) w) (n + 1) ∂iid Mu) ≤ mpar 2 / tt (n + 1 + 1) ^ 2 * (… * ∫ (a : Sq), gain a (bar (N + 1) w) (n + 1) ∂iid Mu)
    · linear_combination (inv_nonneg.2 (sq_nonneg (tt (n + 1 + 1)))) |> mul_le_mul_of_nonneg_right (mul_le_mul_of_nonneg_right b (integral_nonneg (μ := iid Mu) (gain_nonneg · (bar (N + 1) w) (n + 1))))
    --> ⊢ (tt 0)⁻¹ ^ 2 * etd (scr w) + (ltd (scr w) (scr (tr w)) / ltd (scr (tr w)) (scr w) + 16 / 7 / etd (scr w)) * ((tt 1)⁻¹ ^ 2 * (8 / 7)) = etd (scr w) / tt 0 ^ 2 + (ltd (scr w) (scr (tr w)) / ltd (scr (tr w)) (scr w) + 16 / 7 / etd (scr w)) / tt 1 ^ 2 * (8 / 7)
    · ring
  --> ⊢ ∫⁻ (w : Wt), ∑ n ∈ range N, ofReal (wa n) * ∫⁻ (x : ℕ → ℝ≥0), ofReal (g n (w, x)) ∂iid Mu ∂PW ≤ ofReal H
  grw [← k, ENNReal.ofReal_sum_of_nonneg fun n _ => b n, lintegral_finset_sum _ fp]; gcongr with n hn
  --> n : ℕ;  hn : n ∈ range N
  --> ⊢ ∫⁻ (a : Wt), ofReal (wa n) * ∫⁻ (x : ℕ → ℝ≥0), ofReal (g n (a, x)) ∂iid Mu ∂PW ≤ ofReal (B n)
  grw [← h, lintegral_const_mul _ fp, ← lintegral_prod (ofReal <| g n ·) fp, ← mp_WW.lintegral_comp fp]; gcongr with η
  --> η : Wt  ⊢ ofReal (g n (WW η, xs η)) ≤ okv n η
  rw [← sub_zero (g ..), ← Real.volume_Ico]; refine measure_mono fun t ⟨a, b⟩ => ⟨a, fun e => by simpa [g, e] using b, fun K c j d => ?_⟩
  --> t : ℝ;  x✝ : t ∈ Set.Ico 0 (g n (WW η, xs η));  a : 0 ≤ t;  b : t < g n (WW η, xs η);  K : ℕ
  --> c : K < 1024;  j : ℕ;  d : j < n  ⊢ t < LL n (WW η) * (hK η K n - hK η K j)
  simp only [g, if_neg d.ne_zero] at b; have := LL0 n (WW η)
  --> b : t < LL n (WW η) * gain (xs η) (bar N (WW η)) n;  this : 0 ≤ LL n (WW η)
  grw [← gain_le (by omega) d (mem_range.1 hn) (pos_of_mul_pos_right (a.trans_lt b) this)]; /-> ⊢ t < LL n (WW η) * gain (xs η) (bar N (WW η)) n -/ exact b
lemma Hit.first {a b} (h : Hit n r (η, a, b)) (k : r < max n 1) : a ≤ tot n η ∧ ∀ j < r, walk η j < rmax 0 (walk η) n - a := by
  obtain ⟨⟨p, q, s⟩, -⟩ := h; dsimp only at *
  --> p : 0 ≤ ↑a + (walk η r - rmax 0 (walk η) n)
  --> q : n = 0 → ↑a + (walk η r - rmax 0 (walk η) n) < LL n (WW (rot n r η))
  --> s : ∀ K < 1024, ∀ j < n, ↑a + (walk η r - rmax 0 (walk η) n) < LL n (WW (rot n r η)) * (hK (rot n r η) K n - hK (rot n r η) K j)
  obtain rfl | z := n.eq_zero_or_pos; obtain rfl : r = 0 := (by omega); /-> ⊢ ↑a ≤ tot 0 η ∧ ∀ j < 0, walk η j < rmax 0 (walk η) 0 - ↑a -/ simpa [tot, rmax] using (q rfl).le.trans (LL1 ..)
  --> z : n > 0
  have l j (h : j < n) : a + walk η (min (j + r) n) + walk η (j + r - n) < walk η n + rmax 0 (walk η) n := by
    have := s 0 nn j h; simp [hK, VV.eq_1 _ _ _ 0, ← walk.eq_1] at this
    --> this : ↑a + (walk η r - rmax 0 (walk η) n) < LL n (WW (rot n r η)) * (walk (rot n r η) n - walk (rot n r η) j)
    have := this.trans_le (mul_le_of_le_one_left (pos_of_mul_pos_right (p.trans_lt this) (LL0 ..)).le (LL1 ..))
    --> this : ↑a + (walk η r - rmax 0 (walk η) n) < walk (rot n r η) n - walk (rot n r η) j
    simp [walk_rot _ (by omega : r < n), h.le] at this; /-> this : ↑a + (walk η r - rmax 0 (walk η) n) < walk η n - (walk η (min (j + r) n) + walk η (j + r - n) - walk η r) -/ linarith
  have m j (h : j < r) : walk η j < rmax 0 (walk η) n - a := by
    have := l (n + j - r) (by omega); simp (disch := omega) [Nat.sub_add_cancel] at this; /-> this : ↑a + walk η n + walk η j < walk η n + rmax 0 (walk η) n -/ linarith
  refine ⟨?_, m⟩; rw [tot, if_neg z.ne']; have u := l 0 z; simp [(by omega : r ≤ n)] at u
  --> u : ↑a + walk η r < walk η n + rmax 0 (walk η) n  ⊢ ↑a ≤ walk η n
  by_contra! v; refine (@wmax_lt _ η n fun j h => ?_).false
  --> v : walk η n < ↑a;  j : ℕ;  h : j < max n 1  ⊢ walk η j < rmax 0 (walk η) n
  obtain c | c := lt_or_ge j r; /-> c : j < r -/ linarith [m j c]
  --> c : r ≤ j
  have := l (j - r) (by omega); simp [c, (by omega : j ≤ n)] at this; /-> this : ↑a + walk η j < walk η n + rmax 0 (walk η) n -/ linarith
lemma hits (n) : ofReal (wa n) * ∫⁻ η, okv n η ∂PE 0 ≤ ofReal (cst n) * (PE n).prod ((ex (13 / 48)).prod (ex (13 / 48))) {p | ∃ r < max n 1, Hit n r p} := by
  have k r (h : r < max n 1) : ∫⁻ η, ofReal (13 / 48 * exp (-(13 / 48) * tot n η)) * okv n η ∂PE n ≤ (PE n).prod ((ex (13 / 48)).prod (ex (13 / 48))) {p | Hit n r p} := by
    rw [← (mp_rot h).lintegral_comp fp, Measure.prod_apply (Hit_meas ..).setOf]; refine lintegral_mono fun η => ?_
    --> η : Wt
    --> ⊢ ofReal (13 / 48 * exp (-(13 / 48) * tot n (rot n r η))) * okv n (rot n r η) ≤ … (Prod.mk η ⁻¹' {a | Hit n r a})
    rw [Measure.prod_apply ((Hit_meas ..).setOf.preimage fp), lint_ex nn (measurable_measure_prodMk_left ((Hit_meas ..).setOf.preimage fp)), okv,
      ← lintegral_indicator_const (measurableSet_setOf.2 fp), ← lintegral_add_right_eq_self _ (walk η r - rmax 0 (walk η) n),
      show tot n (rot n r η) = tot n η from ite_congr rfl (fun _ => rfl) fun _ => by simp [walk_rot _ (by omega : r < n)]]
    --> ⊢ ∫⁻ (x : ℝ), {a | Ok n (rot n r η) a}.indicator (fun x => ofReal (13 / 48 * exp (-(13 / 48) * tot n η))) (x + (walk η r - rmax 0 (walk η) n)) ∂ℙ ≤ ∫⁻ (x : ℝ), ofReal (if 0 ≤ x then 13 / 48 * exp (-(13 / 48 * x)) else 0) * (ex (13 / 48)) (Prod.mk x.toNNReal ⁻¹' Prod.mk η ⁻¹' {a | Hit n r a})
    refine lintegral_mono fun a => Set.indicator_apply_le' (fun o => ?_) fun _ => bot_le
    --> a : ℝ;  o : a + (walk η r - rmax 0 (walk η) n) ∈ {a | Ok n (rot n r η) a}
    --> ⊢ … ≤ ofReal (if 0 ≤ a then 13 / 48 * exp (-(13 / 48 * a)) else 0) * (ex (13 / 48)) (Prod.mk a.toNNReal ⁻¹' Prod.mk η ⁻¹' {a | Hit n r a})
    rw [Set.mem_setOf] at o
    --> o : Ok n (rot n r η) (a + (walk η r - rmax 0 (walk η) n))
    have : walk η r ≤ rmax 0 (walk η) n := by cases r; simp [rmax_nonneg]; /-> h : n✝ + 1 < max n 1;  o : Ok n (rot n (n✝ + 1) η) (a + (walk η (n✝ + 1) - rmax 0 (walk η) n))  ⊢ walk η (n✝ + 1) ≤ rmax 0 (walk η) n -/ exact max_ge _ (by omega)
    lift a to ℝ≥0 using by linarith [o.1]
    --> a : ℝ≥0;  o : Ok n (rot n r η) (↑a + (walk η r - rmax 0 (walk η) n))
    --> ⊢ … ≤ ofReal (if 0 ≤ ↑a then 13 / 48 * exp (-(13 / 48 * ↑a)) else 0) * (ex (13 / 48)) (Prod.mk (↑a).toNNReal ⁻¹' Prod.mk η ⁻¹' {a | Hit n r a})
    simp only [Set.preimage, Set.mem_setOf, Hit, Real.toNNReal_coe, o, true_and, if_pos a.coe_nonneg]
    --> ⊢ … ≤ ofReal (13 / 48 * exp (-(13 / 48 * ↑a))) * (ex (13 / 48)) {x | tot n η - ↑a ≤ ↑x}
    rw [ex_tail nn (sub_nonneg.2 (Hit.first ⟨o, Real.le_coe_toNNReal (tot n η - a)⟩ h).1), ← ENNReal.ofReal_mul pz, mul_assoc, ← Real.exp_add]; ring_nf; /-> ⊢ ofReal (exp (tot n η * (-13 / 48)) * (13 / 48)) ≤ ofReal (exp (tot n η * (-13 / 48)) * (13 / 48)) -/ rfl
  rw [show {p | ∃ r < max n 1, Hit n r p} = ⋃ r ∈ range (max n 1), {p | Hit n r p} by ext; simp, measure_biUnion_finset _ fun _ _ => (Hit_meas ..).setOf]
  --> ⊢ … ≤ ofReal (cst n) * ∑ p ∈ range (max n 1), … {a | Hit n p a}
  · grw [← card_nsmul_le_sum _ _ _ fun r h => k r (mem_range.1 h), tilts n fp, nsmul_eq_mul, ← ENNReal.ofReal_natCast]
    --> ⊢ ofReal (wa n) * ∫⁻ (η : Wt), ofReal ((672 / 841) ^ n * exp (-(13 / 48) * walk η n)) * okv n η ∂PE n ≤ ofReal (cst n) * (ofReal ↑(#(range (max n 1))) * ∫⁻ (η : Wt), ofReal (13 / 48 * exp (-(13 / 48) * tot n η)) * okv n η ∂PE n)
    simp (disch := fun_prop) only [← lintegral_const_mul]; simp (disch := positivity) only [← mul_assoc, ← ENNReal.ofReal_mul']
    --> ⊢ ∫⁻ (a : Wt), ofReal (wa n * (672 / 841) ^ n * exp (-(13 / 48) * walk a n)) * okv n a ∂PE n ≤ ∫⁻ (a : Wt), ofReal (cst n * ↑(#(range (max n 1))) * (13 / 48) * exp (-(13 / 48) * tot n a)) * okv n a ∂PE n
    gcongr ∫⁻ η, ofReal ?_ * _ ∂_; /-> η : Wt  ⊢ wa n * (672 / 841) ^ n * exp (-(13 / 48) * walk η n) ≤ … * exp (-(13 / 48) * tot n η) -/ cases n <;> simp [wa, cst, tot, Real.exp_neg] <;> apply le_of_eq <;> field_simp
  --> ⊢ (↑(range (max n 1))).PairwiseDisjoint fun x => {a | Hit n x a}
  · refine fun r a s b c => Set.disjoint_left.2 fun ⟨η, x, y⟩ p q => ?_
    --> r : ℕ;  a : r ∈ ↑(range (max n 1));  s : ℕ;  b : s ∈ ↑(range (max n 1));  c : r ≠ s
    --> x✝ : Wt × ℝ≥0 × ℝ≥0;  η : Wt;  x y : ℝ≥0;  p : (η, x, y) ∈ (fun x => {a | Hit n x a}) r
    --> q : (η, x, y) ∈ (fun x => {a | Hit n x a}) s  ⊢ False
    obtain c | c := c.lt_or_gt; linarith [(q.first (mem_range.1 b)).2 _ c, p.1.1]; /-> c : s < r -/ linarith [(p.first (mem_range.1 a)).2 _ c, q.1.1]

end SB
end
end

section -- S.Kern

open MeasureTheory ProbabilityTheory Finset Function
open Real (exp)
open MeasureTheory.Measure (infinitePi) set_option autoImplicit false set_option maxHeartbeats 400000
open scoped NNReal ENNReal RealInnerProductSpace
noncomputable section
namespace SB
open Numerics Chance
variable {f g X Y P : ℕ → ℕ} {a b m n p q s N : ℕ}
abbrev nrec (x : ℕ) (f : ℕ → ℕ → ℕ) (c : ℕ) : ℕ := Nat.rec x f c
abbrev sel (c x y) := nrec x (fun _ _ => y) c
abbrev rd (f : ℕ → ℕ) (q) := f (if zz = 1 then 0 else q)
@[simp] lemma rd_eq : rd f = f := rfl
abbrev elm (A : ℕ → ℕ) (s p j) := sel p (A j) (sel ((j + s) % 2) (A (j / 2) % TW * TW) (A (j / 2) / TW * TW))
abbrev bk0 (A B : ℕ → ℕ) (a b m) :=
  let T (h : ℕ → ℕ → ℕ) := S4 fun j => h (elm A 1 a (2 * j) + elm B 0 b (2 * j + 1)) (elm A 1 a (2 * j + 1) + elm B 0 b (2 * j))
  let h := T fun a b => a / TW * (b / TW) + a / TW * (b % TW) / TW + b / TW * (a % TW) / TW
  sel (a * b) (sel m (h / 256) (h % 256 * 524288 + (T fun a b => a / TW * (b % TW) % TW + b / TW * (a % TW) % TW + a % TW * (b % TW) / TW) / 8192)) (S4 (fun j => let w := A j + B j; w / TW * (w % TW)) / 256)
abbrev bk (A B : ℕ → ℕ) (a b m c) := let k t := bk0 (fun j => A (8 / (a + 1) * t + j)) (fun j => B (8 / (b + 1) * t + j)) a b m
  nrec (k 0) (fun t s => s + k (t + 1)) c
abbrev chn (K : ℕ → ℕ) (C N n : ℕ) := nrec 0 fun i y => let t := N - 1 - i; sel ((t + 1) % C) (K t + if n = t + 1 then 0 else y) (if n = t + 1 then K t else y)
abbrev lp (f g : ℕ → ℕ) (p q n a b m M : ℕ) := let C := 1 + M / 100 % 3; let N := C * (M % 100 + 1); let K := (n + (N - 1)) / N
  ∑ c ∈ range K, chn (fun t => let A p a i := max (max (p - 8 / (a + 1) * N * (K - 1 - c)) 128 - t / C * C * (8 / (a + 1))) 64 - i
    bk (f <| A p a ·) (g <| A q b ·) a b m (t % C)) C N (n - N * (K - 1 - c)) N
abbrev kmod (f g) (A B C D E a b m p q n : ℕ) := let k := lp f g p q n
  if m = 0 then if a = 0 then if b = 0 then k 0 0 0 A else k 0 1 0 B else if b = 0 then k 1 0 0 C else k 1 1 0 D else k 0 0 1 E
abbrev auxw (f) (s e : ℕ) := let k := lp (fun _ => HH) f 999999 (top s (e / dna s)) (d4 s - e % dna s / 2) 0
  if e < d1 s * d2 s * dna s then if e % dna s % 2 = 0 then if dp s = 0 then k 0 0 0 else k 1 0 0 else k 0 1 0 else 0
abbrev att (f : ℕ → ℕ → ℕ → ℕ) (t o) := let s := desc t; let r := o - dbase s; let k := dw s - 1 - r % dw s; if r / dw s / d2 s < d1 s then
  ∑ j ∈ range (dp s + 1), pack (dp s) j (f (r / dw s / d2 s) (r / dw s % d2 s) (if dp s = 0 then k else 2 * k + (j + swp t) % 2)) else 0
abbrev dotm (M F : ℕ → ℕ) (t x md ax ay bx bz : ℕ) := let n := if ax < F 2 ∧ ay < F 3 ∧ bx < F 8 ∧ bz < F 9 then F 0 else 0
  let a := ax * F 3 + ay; let b := bx * F 9 + bz; let m := if F 1 = 0 then md else 0
  let k f A B C D E := kmod f M A B C D E (F 14 / 4 % 2) (F 14 / 2 % 2) m (F 4 + a * F 5) (F 10 + b * F 11) n
  sf (if n = 0 then ZZ else win (if F 14 < 48 then k (rd tab0) 11 1 11 203 11 else if F 14 < 72 then k (rd tab1) 15 0 0 209 3 else k M 5 3 5 201 3)
    (if F 14 < 72 then rd tab2 (F 6 + a * F 7 + m) else M (F 6 + a * F 7 + m)) (M (F 12 + b * F 13 + m)) n m)
    (if n = 0 then 0 else if F 14 % 2 = 0 then F 1 else dyn (F 15 / TW) ax (F 15 % TW) bx (dsc t) x (desc t) (F 1)) (desc t) md
abbrev entry (M : ℕ → ℕ) (G : ℕ → ℕ → ℕ) (o t L u v ty x y z : ℕ) := let cp e i j k := if dend (desc e) ≤ o then gt M e i j k else BAD
  if 10 < ty ∧ ty < 22 then fin (desc t) fun m => fixc (∑ q ∈ range (nq L ty),
    let h := if xa u v ty q x y z = 4096 then ZZ else dotm M (fun i => rd fd (max (nT * 48 - 1 - ((t / 32 * 12 + (ty - 11)) * 8 + min q 7) * 16) 15 - i))
      t x m (xa u v ty q x y z) (ya ty q z 1) (xb u v ty q x y z) (yb ty q x y z 1)
    if ng ty q z = 0 then h else fix 36028797018963968 h) (nq L ty) else
  if ty = 10 then cp (tid L 0 v 16) z x y else if ty = 22 then cp (tid L 0 v 19) x y z else
  if z = 0 ∧ v = 0 then if x = y then qn else HH else G (L / 2) (min (rb (L + 2)) o * 16777216 + ((x * 256 + y) * 256 + z) % 16777216)
abbrev past (w o i) := if i < o ∨ 0 < 0 / 2 ∨ 0 < 0 / 4 then rep.m w (i - 0) else BAD
abbrev tat {α} (f : ℕ → ℕ → ℕ → ℕ → ℕ → α) (t) := f t (t / 512) (t / 128 % 4) (t / 32 % 4) (t % 32)
abbrev ent1 (t k u v ty x y z : ℕ) := if ty = 6 then fin (desc t) (ahat t (desc t) x y z) else if ty = 7 then enc (if y = 0 ∧ z = 0 then mtv k u v x else 0) else ccn (max x z) (min x z)
open Lean in
elab "expand" : tactic => Elab.Tactic.liftMetaTactic1 fun g => do
  g.replaceTargetDefEq (← Meta.deltaExpand (← instantiateMVars (← g.getType)) fun n => (`SB).isPrefixOf n && n ∉ [``lp, ``rd, ``past] || n.getPrefix == `Numerics &&
    n.getString! ∈ "fix fixc finc pack tid d1 d2 d3 d4 dmode dp dna dw dbase abase row top swp fld nq xa ya xb yb ng sw ev".splitOn " ")
lemma tab1_eq (o) : tab1 o = (fun t => att (tat ent1 t) t o) (rd job (o / 128 * 4 + 1)) := by expand; krfl
lemma tab2_eq (o) : tab2 o = (fun t => let F f := auxw (rd f) (desc t) (o - abase (dsc t)); if t % 32 < 6 then F tab0 else F tab1) (job (o / 128 * 4 + 3)) := by expand; krfl
lemma m_eq (w o) : rep.m w o = (fun t => if abase (dsc t) ≤ o then auxw (past w o) (desc t) (o - abase (dsc t)) else
    att (tat (entry (past w o) (fun k i => gau (gi k) (part w i)) o) t) t o) (rd job (o / 128 * 4 + 2) % 1048576) := by
  refine (rep.m.eq_def w o).trans ?_; expand; krfl
def Rw (f s p q n) (X : ℕ → ℕ) := p < 2 ∧ 127 + 8 / (p + 1) * n ≤ q ∧ ∀ j < 8 * n, X j = el f s p q j ∧ X j < 2 ^ 63
lemma sel_eq : sel n a b = if n = 0 then a else b := by cases n <;> rfl
lemma elm_eq : elm f s p n = if p = 0 then f n else fld (f (n / 2)) (n + s) := by rw [elm, sel_eq, sel_eq, fld]
lemma el_congr (h : (p = 0 → q - a = n - b) ∧ (p ≠ 0 → q - a / 2 = n - b / 2 ∧ (a + s) % 2 = (b + m) % 2)) : el f s p q a = el f m p n b :=
  ite_congr rfl (by simp +contextual [h.1]) fun k => by simp only [fld, h.2 k]
lemma pp_eq (h : fld a 0 < 2 ^ 63) (k : fld b 0 < 2 ^ 63) : pr (fld a 1 + fld b 1) (fld a 0 + fld b 0) = (a + b) / TW * ((a + b) % TW) := by
  simp only [fld, Nat.reduceMod, one_ne_zero, ↓reduceIte] at *
  --> h : a % 4294967296 * 4294967296 < 2 ^ 63;  k : b % 4294967296 * 4294967296 < 2 ^ 63
  --> ⊢ pr (a / 4294967296 * 4294967296 + b / 4294967296 * 4294967296) (a % 4294967296 * 4294967296 + b % 4294967296 * 4294967296) = …
  simp only [pr, ← add_mul, Nat.mul_mod_left, Nat.mul_div_cancel _ (nn : 0 < TW), mul_zero, Nat.zero_div, add_zero]; /-> ⊢ (a / 4294967296 + b / 4294967296) * (a % 4294967296 + b % 4294967296) = … -/ apply congrArg₂ <;> omega
lemma bk0_eq (h : m < 2 ∧ (m = 1 → b = 0)) (x : ∀ j < 8, X (8 * n + j) = elm f 1 a j ∧ X (8 * n + j) < 2 ^ 63)
    (y : ∀ j < 8, Y (8 * n + j) = elm g 0 b j ∧ Y (8 * n + j) < 2 ^ 63) : blk X Y m n = bk0 f g a b m := by
  unfold bk0; extract_lets T _; rw [sel_eq]; split_ifs with p
  --> T : (ℕ → ℕ → ℕ) → ℕ;  p : a * b = 0
  --> ⊢ blk X Y m n = sel m (h✝ / 256) (h✝ % 256 * 524288 + (T fun a b => a / 4294967296 * (b % 4294967296) % 4294967296 + b / 4294967296 * (a % 4294967296) % 4294967296 + a % 4294967296 * (b % 4294967296) / 4294967296) / 8192)
  · rw [sel_eq]; unfold blk; extract_lets S
    --> S : (ℕ → ℕ → ℕ) → ℕ
    --> ⊢ (if m = 0 then S pr / 256 else S pr % 256 * 524288 + S pl / 8192) = if m = 0 then h✝ / 256 else h✝ % 256 * 524288 + …
    have e h : S h = T h := by simp (disch := omega) only [S, T, S4, add_zero n, add_assoc (8 * n), (x _ _).1, (y _ _).1]
    rw [e, e]; delta pr pl; rfl
  --> T : (ℕ → ℕ → ℕ) → ℕ;  p : ¬a * b = 0
  --> ⊢ blk X Y m n = (S4 fun j => have w := f j + g j; w / 4294967296 * (w % 4294967296)) / 256
  rw [mul_eq_zero, not_or] at p; obtain rfl : m = 0 := by omega
  --> p : ¬a = 0 ∧ ¬b = 0
  --> ⊢ blk X Y 0 n = (S4 fun j => have w := f j + g j; w / 4294967296 * (w % 4294967296)) / 256
  have e j (_ : j < 4) : pr (X (8 * n + 2 * j) + Y (8 * n + (2 * j + 1))) (X (8 * n + (2 * j + 1)) + Y (8 * n + 2 * j)) = (f j + g j) / TW * ((f j + g j) % TW) := by
    obtain ⟨u, v⟩ := x (2 * j + 1) (by omega); obtain ⟨r, s⟩ := y (2 * j) (by omega); revert v s
    --> u : X (8 * n + (2 * j + 1)) = elm f 1 a (2 * j + 1);  r : Y (8 * n + 2 * j) = elm g 0 b (2 * j)
    --> ⊢ X (8 * n + (2 * j + 1)) < 2 ^ 63 → Y (8 * n + 2 * j) < 2 ^ 63 → …
    rw [u, r, (x _ (by omega)).1, (y _ (by omega)).1]; simp only [elm_eq, p, if_false]
    --> ⊢ fld (f ((2 * j + 1) / 2)) (2 * j + 1 + 1) < 2 ^ 63 → fld (g (2 * j / 2)) (2 * j + 0) < 2 ^ 63 → pr (fld (f (2 * j / 2)) (2 * j + 1) + fld (g ((2 * j + 1) / 2)) (2 * j + 1 + 0)) (fld (f ((2 * j + 1) / 2)) (2 * j + 1 + 1) + fld (g (2 * j / 2)) (2 * j + 0)) = …
    have e : (2 * j + 1) / 2 = j ∧ 2 * j / 2 = j ∧ (2 * j + 1 + 1) % 2 = 0 % 2 ∧ 2 * j % 2 = 0 % 2 ∧ (2 * j + 1) % 2 = 1 % 2 := by omega
    simpa only [fld, add_zero, e] using @pp_eq (f j) (g j)
  simp (disch := omega) only [blk, S4, if_true, add_assoc (8 * n), e]
lemma bk_eq {c} (h : m < 2 ∧ (m = 1 → b = 0)) (x : ∀ t ≤ c, ∀ j < 8, X (8 * (n + t) + j) = elm (fun j => f (8 / (a + 1) * t + j)) 1 a j ∧ X (8 * (n + t) + j) < 2 ^ 63)
    (y : ∀ t ≤ c, ∀ j < 8, Y (8 * (n + t) + j) = elm (fun j => g (8 / (b + 1) * t + j)) 0 b j ∧ Y (8 * (n + t) + j) < 2 ^ 63) : ker X Y (n + c + 1) m = ker X Y n m + bk f g a b m c := by
  rw [ker, add_assoc, sum_range_add, ker, add_right_inj]; unfold bk; extract_lets k
  --> k : ℕ → ℕ  ⊢ ∑ x ∈ range (c + 1), blk X Y m (n + x) = nrec (k 0) (fun t s => s + k (t + 1)) c
  rw [sum_congr rfl (g := k) fun t i => bk0_eq h (x t (mem_range_succ_iff.1 i)) (y t (mem_range_succ_iff.1 i))]; clear * -; clear_value k; induction c; simp; rw [sum_range_succ]; /-> a✝ : (range n✝.succ).sum k = nrec (k 0) (fun t s => s + k (t + 1)) n✝  ⊢ ∑ x ∈ range (n✝ + 1), k x + k (n✝ + 1) = nrec (k 0) (fun t s => s + k (t + 1)) (n✝ + 1) -/ congr
lemma lp_eq (x : Rw f 1 a p n X) (y : Rw g 0 b q n Y) (h : m < 2 ∧ (m = 1 → b = 0)) (M) : lp f g p q n a b m M = ker X Y n m := by
  unfold lp; extract_lets -underBinder C N K
  --> C N K : ℕ
  --> ⊢ ∑ c ∈ range K, chn (fun t => have A := fun p a i => max (max (p - 8 / (a + 1) * N * (K - 1 - c)) 128 - t / C * C * (8 / (a + 1))) 64 - i; bk (fun x => f (A p a x)) (fun x => g (A q b x)) a b m (t % C)) C N (n - N * (K - 1 - c)) N = ker X Y n m
  have c : C = 1 ∨ C = 2 ∨ C = 3 := by omega
  have d : N = C * (M % 100 + 1) := rfl
  have z : 0 < N := pz
  have k : N * K + _ = _ := Nat.div_add_mod ..; have := Nat.mod_lt (n + (N - 1)) z
  --> k : N * K + (n + (N - 1)) % N = n + (N - 1);  this : (n + (N - 1)) % N < N
  clear_value K; clear_value N; clear_value C
  rw [← sum_range_reflect, sum_range_induction _ (fun i => ker X Y (min (N * i) n) m) (by simp [ker]), min_eq_right (by omega)]
  --> ⊢ ∀ k < K, ker X Y (min (N * (k + 1)) n) m = ker X Y (min (N * k) n) m + chn (fun t => have A := fun p a i => max (max (p - 8 / (a + 1) * N * (K - 1 - (K - 1 - k))) 128 - t / C * C * (8 / (a + 1))) 64 - i; …) C N (n - N * (K - 1 - (K - 1 - k))) N
  intro i l; rw [show K - 1 - (K - 1 - i) = i by omega]; replace l := Nat.mul_le_mul_left N l; simp only [mul_assoc _ N, Nat.mul_succ N] at l ⊢
  --> i : ℕ;  l : N * i + N ≤ N * K
  --> ⊢ ker X Y (min (N * i + N) n) m = ker X Y (min (N * i) n) m + chn (fun t => bk (fun x => f (max (max (p - 8 / (a + 1) * (N * i)) 128 - t / C * C * (8 / (a + 1))) 64 - x)) (fun x => g (max (max (q - 8 / (b + 1) * (N * i)) 128 - t / C * C * (8 / (b + 1))) 64 - x)) a b m (t % C)) C N (n - N * i) N
  generalize N * i = o at *; replace l : o < n := by omega
  --> o : ℕ
  --> ⊢ ker X Y (min (o + N) n) m = ker X Y (min o n) m + chn (fun t => bk (fun x => f (max (max (p - 8 / (a + 1) * o) 128 - t / C * C * (8 / (a + 1))) 64 - x)) (fun x => g (max (max (q - 8 / (b + 1) * o) 128 - t / C * C * (8 / (b + 1))) 64 - x)) a b m (t % C)) C N (n - o) N
  generalize hK : (fun t : ℕ => bk _ _ a b m (t % C)) = K
  --> k : N * K✝ + (n + (N - 1)) % N = n + (N - 1);  K : ℕ → ℕ
  --> hK : (fun t => bk (fun x => f (max (max (p - 8 / (a + 1) * o) 128 - t / C * C * (8 / (a + 1))) 64 - x)) (fun x => g (max (max (q - 8 / (b + 1) * o) 128 - t / C * C * (8 / (b + 1))) 64 - x)) a b m (t % C)) = K
  --> ⊢ ker X Y (min (o + N) n) m = ker X Y (min o n) m + chn K C N (n - o) N
  have r t (u : o + t < n) : ker X Y (o + (t + 1)) m = ker X Y (o + t / C * C) m + K t := by
    have v := t.div_add_mod' C; subst hK; beta_reduce; rw [← bk_eq (X := X) (Y := Y)]; congr 1; omega; /-> K : ℕ;  k : N * K + (n + (N - 1)) % N = n + (N - 1);  v : t / C * C + t % C = t  ⊢ m < 2 ∧ (m = 1 → b = 0) -/ exact h
    --> K : ℕ;  k : N * K + (n + (N - 1)) % N = n + (N - 1);  v : t / C * C + t % C = t
    --> ⊢ ∀ t_1 ≤ t % C, ∀ j < 8, X (8 * (o + t / C * C + t_1) + j) = elm (fun j => f (max (max (p - 8 / (a + 1) * o) 128 - t / C * C * (8 / (a + 1))) 64 - (8 / (a + 1) * t_1 + j))) 1 a j ∧ X (8 * (o + t / C * C + t_1) + j) < 2 ^ 63
    all_goals generalize t / C * C = r at *; intro e l j i
    --> r : ℕ;  v : r + t % C = t;  e : ℕ;  l : e ≤ t % C;  j : ℕ;  i : j < 8
    --> ⊢ X (8 * (o + r + e) + j) = elm (fun j => f (max (max (p - 8 / (a + 1) * o) 128 - r * (8 / (a + 1))) 64 - (8 / (a + 1) * e + j))) 1 a j ∧ X (8 * (o + r + e) + j) < 2 ^ 63
    on_goal 1 => replace y := x
    --> y : Rw f 1 a p n X
    all_goals
      obtain ⟨a, b, c⟩ := y; refine (c _ (by omega)).imp_left (·.trans ?_); rw [show ∀ (f : ℕ → ℕ) q r s p j, elm (fun i => f (q - (r + i))) s p j = el f s p (q - r) j by simp [elm_eq, el, Nat.sub_sub]]; apply el_congr; clear * - a b u v l
      obtain rfl | rfl := Nat.le_one_iff_eq_zero_or_eq_one.1 (Nat.le_of_lt_succ a) <;> omega
  have s i : i ≤ N → N - i < n - o → ker X Y (min (o + N) n) m = ker X Y (o + (N - i) / C * C) m + chn K C N (n - o) i := by
    induction i with
    --> ⊢ 0 ≤ N → N - 0 < n - o → ker X Y (min (o + N) n) m = ker X Y (o + (N - 0) / C * C) m + chn K C N (n - o) 0
    | zero => intro _ _; rw [min_eq_left (by omega)]; /-> a✝¹ : 0 ≤ N;  a✝ : N - 0 < n - o  ⊢ ker X Y (o + N) m = ker X Y (o + (N - 0) / C * C) m + chn K C N (n - o) 0 -/ simp [d, mul_comm C, (by omega : 0 < C)]
    | succ i ih =>
      --> ih : i ≤ N → N - i < n - o → ker X Y (min (o + N) n) m = ker X Y (o + (N - i) / C * C) m + chn K C N (n - o) i
      --> ⊢ i + 1 ≤ N → N - (i + 1) < n - o → ker X Y (min (o + N) n) m = ker X Y (o + (N - (i + 1)) / C * C) m + chn K C N (n - o) (i + 1)
      change _ → _ → _ = _ + sel _ (_ + ite _ _ (chn K C N (n - o) i)) (ite _ _ (chn K C N (n - o) i))
      --> ⊢ i + 1 ≤ N → N - (i + 1) < n - o → ker X Y (min (o + N) n) m = … + sel ((N - 1 - i + 1) % C) (K (N - 1 - i) + if n - o = N - 1 - i + 1 then 0 else chn K C N (n - o) i) (if n - o = N - 1 - i + 1 then K (N - 1 - i) else chn K C N (n - o) i)
      generalize chn K C N _ i = y at *; intro u v; rw [sel_eq, Nat.sub_sub, add_comm 1]; rw [show N - i = N - (i + 1) + 1 by omega] at ih
      --> y : ℕ
      --> ih : i ≤ N → N - (i + 1) + 1 < n - o → ker X Y (min (o + N) n) m = ker X Y (o + (N - (i + 1) + 1) / C * C) m + y
      --> u : i + 1 ≤ N;  v : N - (i + 1) < n - o
      --> ⊢ ker X Y (min (o + N) n) m = … + if (N - (i + 1) + 1) % C = 0 then K (N - (i + 1)) + if n - o = N - (i + 1) + 1 then 0 else y else if n - o = N - (i + 1) + 1 then K (N - (i + 1)) else y
      generalize ht : N - (i + 1) = t at *; specialize r t; clear * - r ih u v c ht; /-> t : ℕ;  r : o + t < n → ker X Y (o + (t + 1)) m = ker X Y (o + t / C * C) m + K t;  ht : N - (i + 1) = t;  ih : i ≤ N → t + 1 < n - o → ker X Y (min (o + N) n) m = ker X Y (o + (t + 1) / C * C) m + y;  v : t < n - o  ⊢ ker X Y (min (o + N) n) m = ker X Y (o + t / C * C) m + if (t + 1) % C = 0 then K t + if n - o = t + 1 then 0 else y else if n - o = t + 1 then K t else y -/ obtain rfl | rfl | rfl := c <;> grind
  simp [s N, l, l.le]
lemma kmod_eq {A B C D E} (x : Rw f 1 a p n X) (y : Rw g 0 b q n Y) (h : m < 2 ∧ (m = 1 → a + b = 0)) : kmod f g A B C D E a b m p q n = ker X Y n m := by
  have := x.1; have := y.1; have k := lp_eq (m := m) x y (by omega)
  --> this✝ : a < 2;  this : b < 2;  k : ∀ (M : ℕ), lp f g p q n a b m M = ker X Y n m
  unfold kmod; generalize lp f g p q n = F at *; dsimp only; /-> F : ℕ → ℕ → ℕ → ℕ → ℕ;  k : ∀ (M : ℕ), F a b m M = ker X Y n m  ⊢ (if m = 0 then if a = 0 then if b = 0 then F 0 0 0 A else F 0 1 0 B else if b = 0 then F 1 0 0 C else F 1 1 0 D else F 0 0 1 E) = ker X Y n m -/ split_ifs <;> convert k _ using 2 <;> first | rfl | omega
lemma lp_aux (y : Rw g s b q n Y) (h : m < 2 ∧ (m = 1 → b = 0)) (_ : n < 512) : lp (fun _ => HH) g 999999 q n 0 b m 0 = ker (fun _ => HH) Y n m := by
  have x : Rw (fun _ => HH) 1 0 999999 n fun _ => HH := ⟨nn, by omega, nn⟩
  --> x : Rw (fun x => 3458764513820540928) 1 0 999999 n fun x => 3458764513820540928
  obtain ⟨a, c, d⟩ := y
  --> a : b < 2;  c : 127 + 8 / (b + 1) * n ≤ q;  d : ∀ j < 8 * n, Y j = el g s b q j ∧ Y j < 2 ^ 63
  by_cases! p : b = 0 ∨ s % 2 = 0
  --> p : b = 0 ∨ s % 2 = 0
  · exact lp_eq x ⟨a, c, fun j h => (d j h).imp_left (·.trans (by obtain p | p := p <;> simp [el, fld, Nat.add_mod, p]))⟩ h _
  --> p : b ≠ 0 ∧ s % 2 ≠ 0
  rw [lp_eq (Y := fun j => Y (j / 2 * 2 + (j + 1) % 2)) x ⟨a, c, fun j h => (d _ (by omega)).imp_left (·.trans ?_)⟩ h]
  --> ⊢ ker (fun x => 3458764513820540928) (fun j => Y (j / 2 * 2 + (j + 1) % 2)) n m = …
  · have e t j : (8 * t + 2 * j) / 2 * 2 + (8 * t + 2 * j + 1) % 2 = 8 * t + 2 * j + 1 ∧ (8 * t + 2 * j + 1) / 2 * 2 + (8 * t + 2 * j + 1 + 1) % 2 = 8 * t + 2 * j := by omega
    simp only [ker, blk, e, pr_comm]
  --> j : ℕ;  h : j < 8 * n;  x✝ : Y (j / 2 * 2 + (j + 1) % 2) = el g s b q (j / 2 * 2 + (j + 1) % 2)
  --> ⊢ el g s b q (j / 2 * 2 + (j + 1) % 2) = el g 0 b q j
  · exact el_congr (by omega)

end SB
end
end

section -- S.Engine


open MeasureTheory ProbabilityTheory Finset Function
open Real (exp)
open MeasureTheory.Measure (infinitePi) set_option autoImplicit false set_option maxHeartbeats 400000
open scoped NNReal ENNReal RealInnerProductSpace
noncomputable section
namespace SB
open Numerics Chance
variable {w w' : Draw} {o s t L k u v ty x y z n : ℕ} {r δ : ℝ} {f f' : ℕ → ℕ} {F : ℕ → ℕ → ℕ → ℕ → ℕ}
def mem (M : ℕ → ℕ) (t : ℕ) := if t % 32 < 6 then tab0 else if t % 32 < 9 then tab1 else M
lemma Rep.congr {a} (h : Rep n f r δ) (e : ∀ m, m = 0 ∨ n = 1 ∧ m = 1 → f' m = f m) (k : a = r) : Rep n f' a δ := by simpa +contextual [Rep, vl, e, k] using h
lemma past_eq (h : n < o) : past w o n = rep.m w n := if_pos (.inl h)
lemma causal (h : ∀ i < n * 16777216, ∀ k, gau (gi k) (part w i) = gau (gi k) (part w' i)) (k : o < n) : rep.m w o = rep.m w' o := by
  induction o using Nat.strong_induction_on with | _ o ih
  --> ih : ∀ m < o, m < n → rep.m w m = rep.m w' m
  rw [m_eq, m_eq, show past w o = past w' o from funext fun i => ite_congr rfl (fun h => ih _ (by omega) (by omega)) fun _ => rfl]
  --> ⊢ (fun t => if abase (dsc t) ≤ o then auxw (past w' o) (desc t) (o - abase (dsc t)) else att (tat (entry (past w' o) (fun k i => gau (gi k) (part w i)) o) t) t o) (rd job (o / 128 * 4 + 2) % 1048576) = (fun t => if abase (dsc t) ≤ o then auxw (past w' o) (desc t) (o - abase (dsc t)) else att (tat (entry (past w' o) (fun k i => gau (gi k) (part w' i)) o) t) t o) (rd job (o / 128 * 4 + 2) % 1048576)
  delta tat entry; simp (disch := omega) only [h]
lemma adr_eq (a : x < d1 s) (b : y < d2 s) (c : n < dw s) : top s (row s x y) - n = dbase s + (dw s * (d2 s * x + y) + (dw s - 1 - n)) ∧ top s (row s x y) < dend s := by
  have := Nat.mul_le_mul_right (dw s) (row_eq a b).2; rw [top, dend, dsize, (row_eq a b).1, mul_comm _ x, mul_comm (dw s)]; rw [Nat.succ_mul] at *; /-> this : (x * d2 s + y) * dw s + dw s ≤ d1 s * d2 s * dw s  ⊢ dbase s + ((x * d2 s + y) * dw s + dw s) - 1 - n = dbase s + ((x * d2 s + y) * dw s + (dw s - 1 - n)) ∧ dbase s + ((x * d2 s + y) * dw s + dw s) - 1 < dbase s + d1 s * d2 s * dw s -/ omega
lemma gt_congr (h : 0 < d1 (desc t) → ∀ i < dend (desc t), f i = f' i) : gt f t = gt f' t := by
  ext x y z; refine ite_congr rfl (fun i => ?_) fun _ => rfl
  --> x y z : ℕ;  i : In (desc t) x y z
  --> ⊢ el f (swp t) (dp (desc t)) (top (desc t) (row (desc t) x y)) z = el f' (swp t) (dp (desc t)) (top (desc t) (row (desc t) x y)) z
  have := dp_lt (desc t); have := (adr_eq (n := 0) i.1 i.2.1 (by omega)).2; /-> this✝ : dp (desc t) = 0 ∧ dw (desc t) = d3 (desc t) ∨ dp (desc t) = 1 ∧ d3 (desc t) = 2 * dw (desc t);  this : top (desc t) (row (desc t) x y) < dend (desc t) -/ simp (disch := omega) only [el, h]
lemma pack_eq (h : fld (∑ j ∈ range 2, pack 1 j (f j)) 1 < 2 ^ 63) (e) : f (e % 2) < 2 ^ 63 ∧ |dec (fld (∑ j ∈ range 2, pack 1 j (f j)) e) - dec (f (e % 2))| ≤ 1 / 1073741824 := by
  generalize k : fld _ e = x
  --> x : ℕ;  k : fld (∑ j ∈ range 2, pack 1 j (f j)) e = x
  --> ⊢ f (e % 2) < 2 ^ 63 ∧ |dec x - dec (f (e % 2))| ≤ 1 / 1073741824
  obtain ⟨a, b⟩ : f (e % 2) < 2 ^ 63 ∧ x ≤ f (e % 2) + 2 ^ 31 ∧ f (e % 2) ≤ x + 2 ^ 31 := by
    obtain p | p := e.mod_two_eq_zero_or_one <;> simp only [fld, p, sum_range_succ, sum_range_zero, pack, Nat.reduceMod, one_ne_zero, ↓reduceIte] at * <;>
      by_cases a : f 0 < 9223372036854775808 <;> by_cases b : f 1 < 9223372036854775808 <;> simp only [a, b, ↓reduceIte] at h k <;> omega
  use a; rify at b; rw [abs_le, dec, dec, un]; /-> b : ↑x ≤ ↑(f (e % 2)) + 2 ^ 31 ∧ ↑(f (e % 2)) ≤ ↑x + 2 ^ 31  ⊢ -(1 / 1073741824) ≤ ↑x * (1 / 2305843009213693952) - 3 / 2 - (↑(f (e % 2)) * (1 / 2305843009213693952) - 3 / 2) ∧ ↑x * (1 / 2305843009213693952) - 3 / 2 - (↑(f (e % 2)) * (1 / 2305843009213693952) - 3 / 2) ≤ 1 / 1073741824 -/ constructor <;> linarith
lemma att_eq (k : Small f t n) (i : In (desc t) x y z) (h : ∀ o ≥ dbase (desc t), o < dend (desc t) → f o = att (F o) t o) :
    ∃ o ≥ dbase (desc t), F o x y z < 2 ^ 63 ∧ |dec (gt f t x y z) - dec (F o x y z)| ≤ epk (desc t) := by
  have l := (k x y z).1; replace k := (k x y (2 * (z / 2) + (1 + swp t) % 2)).1; unfold gt att at *; generalize desc t = s at *; dsimp only at *; rw [if_pos i, el, epk]
  --> s : ℕ;  i : In s x y z
  --> h : ∀ o ≥ dbase s, o < dend s → f o = if (o - dbase s) / dw s / d2 s < d1 s then ∑ j ∈ range (dp s + 1), pack (dp s) j (F o ((o - dbase s) / dw s / d2 s) ((o - dbase s) / dw s % d2 s) (if dp s = 0 then dw s - 1 - (o - dbase s) % dw s else 2 * (dw s - 1 - (o - dbase s) % dw s) + (j + swp t) % 2)) else 0
  --> l : (if In s x y z then el f (swp t) (dp s) (top s (row s x y)) z else 3458764513820540928) < 2 ^ 63
  --> k : (if In s x y (2 * (z / 2) + (1 + swp t) % 2) then el f (swp t) (dp s) (top s (row s x y)) (2 * (z / 2) + (1 + swp t) % 2) else 3458764513820540928) < 2 ^ 63
  --> ⊢ ∃ o ≥ dbase s, F o x y z < 2 ^ 63 ∧ |dec (if dp s = 0 then f (top s (row s x y) - z) else fld (f (top s (row s x y) - z / 2)) (z + swp t)) - dec (F o x y z)| ≤ ↑(dp s) / 1073741824
  have e n (c : n < dw s) : ∃ o ≥ dbase s, f (top s (row s x y) - n) = ∑ j ∈ range (dp s + 1), pack (dp s) j (F o x y (if dp s = 0 then n else 2 * n + (j + swp t) % 2)) := by
    have a := adr_eq i.1 i.2.1 c; refine ⟨top s (row s x y) - n, by omega, (h _ (by omega) (by omega)).trans ?_⟩
    --> a : top s (row s x y) - n = dbase s + (dw s * (d2 s * x + y) + (dw s - 1 - n)) ∧ top s (row s x y) < dend s
    --> ⊢ (long)
    simp [a.1, Nat.mul_add_div, c.pos, i.2.1.pos, Nat.div_eq_of_lt, Nat.mod_eq_of_lt, i.1, i.2, (by omega : dw s - 1 - n < dw s ∧ dw s - 1 - (dw s - 1 - n) = n)]
  obtain p | p := dp_lt s
  --> p : dp s = 0 ∧ dw s = d3 s
  · obtain ⟨o, a, b⟩ := e z (by omega); /-> o : ℕ;  a : o ≥ dbase s;  b : f (top s (row s x y) - z) = ∑ j ∈ range (dp s + 1), pack (dp s) j (F o x y (if dp s = 0 then z else 2 * z + (j + swp t) % 2)) -/ exact ⟨o, a, by simpa [In, i, el, p.1, b, pack] using l⟩
  --> p : dp s = 1 ∧ d3 s = 2 * dw s
  obtain ⟨o, a, b⟩ := e (z / 2) (by omega); refine ⟨o, a, ?_⟩
  --> o : ℕ;  a : o ≥ dbase s
  --> b : f (top s (row s x y) - z / 2) = ∑ j ∈ range (dp s + 1), pack (dp s) j (F o x y (if dp s = 0 then z / 2 else 2 * (z / 2) + (j + swp t) % 2))
  --> ⊢ F o x y z < 2 ^ 63 ∧ |dec (if dp s = 0 then f (top s (row s x y) - z) else fld (f (top s (row s x y) - z / 2)) (z + swp t)) - dec (F o x y z)| ≤ ↑(dp s) / 1073741824
  rw [if_pos (by omega), el, show (2 * (z / 2) + (1 + swp t) % 2) / 2 = z / 2 by omega] at k; simp only [p.1, b, one_ne_zero, if_false, Nat.cast_one] at k ⊢
  --> k : fld (∑ x_1 ∈ range (1 + 1), pack 1 x_1 (F o x y (2 * (z / 2) + (x_1 + swp t) % 2))) (2 * (z / 2) + (1 + swp t) % 2 + swp t) < 2 ^ 63
  --> ⊢ F o x y z < 2 ^ 63 ∧ |dec (fld (∑ x_1 ∈ range (1 + 1), pack 1 x_1 (F o x y (2 * (z / 2) + (x_1 + swp t) % 2))) (z + swp t)) - dec (F o x y z)| ≤ 1 / 1073741824
  rw [fld, if_neg (by omega)] at k; have := pack_eq ((if_neg nn).trans_lt k) (z + swp t); /-> k : … / 4294967296 * 4294967296 < 2 ^ 63;  this : F o x y (2 * (z / 2) + ((z + swp t) % 2 + swp t) % 2) < 2 ^ 63 ∧ |dec (fld (∑ j ∈ range 2, pack 1 j (F o x y (2 * (z / 2) + (j + swp t) % 2))) (z + swp t)) - dec (F o x y (2 * (z / 2) + ((z + swp t) % 2 + swp t) % 2))| ≤ 1 / 1073741824 -/ rwa [show 2 * (z / 2) + _ = z by omega] at this
abbrev GG (w t) := gt (mem (rep.m w) t) t
def TT (w t x y z) := dec (GG w t x y z) * scl (exo t x)
def nrm (w t) := if t % 32 < 9 then nrs t else rep.mr w t (d1 (desc t) * d2 (desc t))
def Good (w) := ∀ t < nT, nrm w t < 1099511627776
def Near (w t x y z) (r δ : ℝ) := |dec (GG w t x y z) - r / scl (exo t x)| ≤ δ ∧ (¬In (desc t) x y z → r = 0)
lemma TT0 (h : ¬In (desc t) x y z) : TT w t x y z = 0 := by simp [TT, gt0 h]
lemma near_self (h : 0 ≤ δ := by exact le_rfl) : Near w t x y z (TT w t x y z) δ := ⟨by simpa [TT, (scl0 _).ne'], TT0⟩
lemma Near.le (h : Near w t x y z r δ) : |TT w t x y z - r| ≤ δ * scl (exo t x) := by
  have := scl0 (exo t x); have h := h.1; /-> this : 0 < scl (exo t x);  h : |dec (GG w t x y z) - r / scl (exo t x)| ≤ δ -/ rwa [sub_div' this.ne', abs_div, abs_of_pos this, div_le_iff₀ this] at h
lemma Near.mono {ε} (h : Near w t x y z r δ) (k : δ ≤ ε) : Near w t x y z r ε := ⟨h.1.trans k, h.2⟩
lemma Near.pos (h : Near w t x y z r δ) : 0 ≤ δ := (abs_nonneg _).trans h.1
lemma Near.le' (h : Near w (tid L u v ty) x y z r δ) : |TT w (tid L u v ty) x y z - r| ≤ δ * scd L u v ty :=
  h.le.trans (mul_le_mul_of_nonneg_left (scl_le (by simp [exo])) h.pos)
lemma near0 (p : 0 ≤ δ) (h : ¬In (desc t) x y z) : Near w t x y z 0 δ := TT0 h ▸ near_self p
lemma d1_lt (s) : d1 s < 4096 := by unfold d1; /-> ⊢ s % 4096 < 4096 -/ omega
lemma Near.mask (h : Near w t x y z r δ) (p) [Decidable p] : Near w t (if p then x else 4096) y z (if p then r else 0) δ := by
  split; exact h; /-> h✝ : ¬p  ⊢ Near w t 4096 y z 0 δ -/ exact near0 h.pos fun h => h.1.asymm (d1_lt _)
@[simp] lemma tid_mod : tid L u v ty % 32 = ty % 32 := by simp [tid]
lemma tid_lt (h : L < 2 * nL + 2 ∧ u < 4 ∧ v < 4 ∧ ty < 32 := by omega) : tid L u v ty < nT := by unfold tid nT; /-> ⊢ ((L * 4 + u) * 4 + v) * 32 + ty < (2 * nL + 2) * 512 -/ omega
lemma tat_eq {α} (f : _ → _ → _ → _ → _ → α) (h : u < 4 ∧ v < 4 ∧ ty < 32 := by omega) : tat f (tid L u v ty) = f (tid L u v ty) L u v ty := by unfold tat tid; /-> ⊢ f (((L * 4 + u) * 4 + v) * 32 + ty) ((((L * 4 + u) * 4 + v) * 32 + ty) / 512) ((((L * 4 + u) * 4 + v) * 32 + ty) / 128 % 4) ((((L * 4 + u) * 4 + v) * 32 + ty) / 32 % 4) ((((L * 4 + u) * 4 + v) * 32 + ty) % 32) = f (((L * 4 + u) * 4 + v) * 32 + ty) L u v ty -/ congr 1 <;> omega
lemma TT_tv (h : ty % 32 < 6) : TT w (tid L u v ty) x y z = tv (tid L u v ty) x y z := by simp [TT, mem, tv, raw_eq, GG, h]
def je (w L u v ty) (a b : ℕ → ℝ) := eps (desc (tid L u v ty)) (∑ q ∈ range (nq L ty), jerr L u v ty q (a q) (b q) (nrm w (ta L u v ty q)) (nrm w (tb L u v ty q)))
lemma je0 {a b} : 0 ≤ je w L u v ty a b := by simp only [je, eps, epk, jerr, terr, scl, un]; positivity
lemma ahat_eq (t s x y z m) : ahat t s x y z m = let A := tid (cls (t / 512) (4 + max (t / 128 % 4) (t / 32 % 4))) 0 0 4; let a := desc A; let b := desc (t + 506)
    let n := if y < d1 a ∧ 0 < d2 a ∧ x < d1 b ∧ z < d3 b then min (d2 b) (d3 a) else 0
    if dp a = 0 then sf (fixc (∑ p ∈ range n, let c := tab0 (top b (row b x 0) - (if dp b = 0 then z else z / 2) + p * dw b)
      one (tab0 (top a (row a y 0) - p)) (if dp b = 0 then c else fld c (z + 1)) m) n) (dsh (exo A y + exo (t + 506) x + 6 * dp s) (exo t x) (dmode s) 0) s m else BAD := by
  expand; geo [ahat, one, exo, dex]
lemma jlen_le {x' y' z'} (L u v ty q) (h : x' ≤ x ∧ y' ≤ y ∧ z' ≤ z) : jlen L u v ty q x y z 1 ≤ jlen L u v ty q x' y' z' 0 := by
  have k a b x y z w x' y' z' w' (_ : min x' 4096 ≤ x) (_ : y' ≤ y) (_ : min z' 4096 ≤ z) (_ : w' ≤ w) : dlen a x y b z w ≤ dlen a x' y' b z' w' := by
    have := d1_lt a; have := d1_lt b; unfold dlen; /-> this✝ : d1 a < 4096;  this : d1 b < 4096  ⊢ (if x < d1 a ∧ y < d2 a ∧ z < d1 b ∧ w < d2 b then min (d4 a) (d4 b) else 0) ≤ if x' < d1 a ∧ y' < d2 a ∧ z' < d1 b ∧ w' < d2 b then min (d4 a) (d4 b) else 0 -/ split_ifs <;> omega
  have i {p} [Decidable p] {a b c d : ℕ} (r : ℕ → ℕ) (_ : r a ≤ c) (_ : r b ≤ d) : r (ite p a b) ≤ ite p c d := by split <;> assumption
  have := Nat.div_le_div_right (c := nS) h.2.2
  --> this : z' / nS ≤ z / nS
  apply k <;> simp only [xa, ya, xb, yb, sw, ev] <;> (repeat' first | refine i (min · 4096) ?_ ?_ | refine i (fun x => x) ?_ ?_) <;> (try split_ifs) <;> omega
variable [Fact Facts]
lemma Good.small (g : Good w) (h : t < nT) : Small (mem (rep.m w) t) t (nrm w t) := by
  have e : nrs t = if t % 32 < 9 then nrs.mr t (d1 (desc t) * d2 (desc t)) else 0 := by expand; /-> ⊢ nrs t = if t % 32 < 9 then nrs.mr t (desc t % 4096 * (desc t / 4096 % 128)) else 0 -/ krfl
  replace g := g t h; rw [nrm, e] at g ⊢; split_ifs at g ⊢ with h <;> refine SB.small (fun r => ?_) g
  --> h : t % 32 < 9;  g : nrs.mr t (d1 (desc t) * d2 (desc t)) < 1099511627776;  r : ℕ
  --> ⊢ nrs.mr t r = if r = 0 then 0 else max (nrs.mr t (r - 1)) (∑ j ∈ range (dw (desc t)), abw (desc t) (mem (rep.m w) t (top (desc t) (r - 1) - j)))
  · rw [nrs.mr]; geo [mem, h, ite_apply]
  --> h : ¬t % 32 < 9;  g : rep.mr w t (d1 (desc t) * d2 (desc t)) < 1099511627776;  r : ℕ
  --> ⊢ rep.mr w t r = if r = 0 then 0 else max (rep.mr w t (r - 1)) (∑ j ∈ range (dw (desc t)), abw (desc t) (mem (rep.m w) t (top (desc t) (r - 1) - j)))
  · rw [rep.mr, mem, if_neg h, if_neg (by omega : ¬t % 32 < 6)]; geo [h]
lemma job_eq (h : own t z x y = 1) (a : x ≤ o ∧ o < y) (_ : x % 128 = 0 := by simp [dbase, abase]) : job (o / 128 * 4 + z) = t := by
  convert of_ite h (o / 128 - x / 128) (by omega); /-> ⊢ o / 128 = x / 128 + (o / 128 - x / 128) -/ omega
lemma t_mod (h : t < nT) : t % 1048576 = t := by have : nL < 1000 := (by simp [par]); unfold nT at h; /-> h : t < (2 * nL + 2) * 512 -/ omega
lemma exo0 (h : L < 2 * nL + 2 ∧ u < 4 ∧ v < 4 ∧ (7 ≤ ty ∧ ty < 11 ∨ 16 ≤ ty ∧ ty < 23 ∧ ty ≠ 17 ∧ ty ≠ 20) := by omega) : scl (exo (tid L u v ty) x) = 1 := by
  have := ((fact 6) (tid L u v ty) tid_lt).2.2.2.2.1; rw [tid_mod] at this; rw [exo, if_pos (by omega), dex, ← scl_zero]; congr 1; /-> this : ty % 32 < 7 ∨ 10 < ty % 32 ∧ ty % 32 < 16 ∨ ty % 32 = 17 ∨ ty % 32 = 20 ∨ dsc (tid L u v ty) % 8192 = 0  ⊢ dsc (tid L u v ty) % 64 + 0 = 0 -/ omega
lemma epk0 (h : L < 2 * nL ∧ u < 4 ∧ v < 4 ∧ (ty = 7 ∨ ty = 9) := by omega) : epk (desc (tid L u v ty)) = 0 := by
  simp [epk, ((fact 6) (tid L u v ty) tid_lt).2.2.2.2.2.resolve_left (by rw [tid_mod]; /-> ⊢ ¬(ty % 32 ≠ 7 ∧ ty % 32 ≠ 9) -/ omega)]
lemma mem_past (h : t < nT) (k : t % 32 < 9 ∨ aend t ≤ o) (i) (l : i < dend (desc t)) : mem (past w o) t i = mem (rep.m w) t i := by
  have := ((fact 6) t h).2.1; unfold mem aend at *; split_ifs; rfl; rfl; rw [if_pos (by omega)] at this; /-> k : t % 32 < 9 ∨ abase (dsc t) + d1 (desc t) * d2 (desc t) * dna (desc t) ≤ o;  this : dend (desc t) ≤ abase (dsc t);  h✝¹ : ¬t % 32 < 6;  h✝ : ¬t % 32 < 9  ⊢ past w o i = rep.m w i -/ exact past_eq (by omega)
variable (g : Good w)
include g
lemma near_of (h : L < 2 * nL ∧ u < 4 ∧ v < 4 ∧ ty < 32 ∧ 6 ≤ ty) (i : In (desc (tid L u v ty)) x y z) (e : ∀ o ≥ dbase (desc (tid L u v ty)), ∀ X,
    (if ty < 9 then ent1 else entry (past w o) (fun k i => gau (gi k) (part w i)) o) (tid L u v ty) L u v ty x y z = X → X < 2 ^ 63 →
    epk (desc (tid L u v ty)) + |dec X - r / scl (exo (tid L u v ty) x)| ≤ δ) : Near w (tid L u v ty) x y z r δ := by
  have l : tid L u v ty < nT := tid_lt; obtain ⟨-, p, q, -⟩ := (fact 6) _ l; rw [tid_mod, Nat.mod_eq_of_lt (by omega)] at p q
  --> p : dend (desc (tid L u v ty)) ≤ if 9 ≤ ty then abase (dsc (tid L u v ty)) else 1125899906842624
  --> q : own (tid L u v ty) (if ty < 6 then 0 else if ty < 9 then 1 else 2) (dbase (desc (tid L u v ty))) (dend (desc (tid L u v ty))) = 1
  refine (att_eq (F := fun o => (if ty < 9 then ent1 else entry (past w o) (fun k i => gau (gi k) (part w i)) o) (tid L u v ty) L u v ty) (g.small l) i fun o a b => ?_).elim fun o ⟨a, b, c⟩ => ⟨((abs_sub_le ..).trans (add_le_add c le_rfl)).trans (e o a _ rfl b), absurd i⟩
  --> o : ℕ;  a : o ≥ dbase (desc (tid L u v ty));  b : o < dend (desc (tid L u v ty))
  --> ⊢ mem (rep.m w) (tid L u v ty) o = att ((if ty < 9 then ent1 else entry (past w o) (fun k i => gau (gi k) (part w i)) o) (tid L u v ty) L u v ty) (tid L u v ty) o
  replace q := job_eq q ⟨a, b⟩; clear e; rw [mem, tid_mod]; by_cases c : ty < 9 <;> simp (disch := omega) only [if_pos, if_neg] at p q ⊢
  --> c : ty < 9;  p : dend (desc (tid L u v ty)) ≤ 1125899906842624
  --> q : job (o / 128 * 4 + 1) = tid L u v ty
  --> ⊢ tab1 o = att (ent1 (tid L u v ty) L u v ty) (tid L u v ty) o
  · rw [tab1_eq, rd_eq, q]; beta_reduce; /-> ⊢ att (tat ent1 (tid L u v ty)) (tid L u v ty) o = att (ent1 (tid L u v ty) L u v ty) (tid L u v ty) o -/ rw [tat_eq _]
  --> c : ¬ty < 9;  p : dend (desc (tid L u v ty)) ≤ abase (dsc (tid L u v ty))
  --> q : job (o / 128 * 4 + 2) = tid L u v ty
  --> ⊢ rep.m w o = att (entry (past w o) (fun k i => gau (gi k) (part w i)) o (tid L u v ty) L u v ty) (tid L u v ty) o
  · rw [m_eq, rd_eq, q, t_mod l]; beta_reduce; /-> ⊢ (if abase (dsc (tid L u v ty)) ≤ o then auxw (past w o) (desc (tid L u v ty)) (o - abase (dsc (tid L u v ty))) else att (tat (entry (past w o) (fun k i => gau (gi k) (part w i)) o) (tid L u v ty)) (tid L u v ty) o) = … -/ rw [tat_eq _, if_neg (by omega)]
lemma row_rw (h : t < nT) (a : x < d1 (desc t)) (b : y < d2 (desc t)) (c : n ≤ d4 (desc t)) (e : ∀ i < dend (desc t), f i = mem (rep.m w) t i) :
    Rw f (swp t) (dp (desc t)) (top (desc t) (x * d2 (desc t) + y)) n (GG w t x y) := by
  have := dp_lt (desc t); refine ⟨by omega, ?_, fun j l => ⟨?_, (g.small h ..).1⟩⟩
  --> this : dp (desc t) = 0 ∧ dw (desc t) = d3 (desc t) ∨ dp (desc t) = 1 ∧ d3 (desc t) = 2 * dw (desc t)
  --> ⊢ 127 + 8 / (dp (desc t) + 1) * n ≤ top (desc t) (x * d2 (desc t) + y)
  · rw [top, dbase, add_one_mul _ (dw _)]; /-> ⊢ 127 + 8 / (dp (desc t) + 1) * n ≤ (desc t / 34359738368 + 1) * 128 + ((x * d2 (desc t) + y) * dw (desc t) + dw (desc t)) - 1 -/ obtain p | p := this <;> rw [d3] at p <;> rw [p.1] <;> omega
  --> this : dp (desc t) = 0 ∧ dw (desc t) = d3 (desc t) ∨ dp (desc t) = 1 ∧ d3 (desc t) = 2 * dw (desc t)
  --> j : ℕ;  l : j < 8 * n
  --> ⊢ GG w t x y j = el f (swp t) (dp (desc t)) (top (desc t) (x * d2 (desc t) + y)) j
  · rw [GG, ← gt_congr fun _ => e, ← (row_eq a b).1]; /-> ⊢ gt f t x y j = el f (swp t) (dp (desc t)) (top (desc t) (row (desc t) x y)) j -/ exact if_pos ⟨a, b, by unfold d3; /-> ⊢ j < 8 * d4 (desc t) -/ omega⟩
lemma aux_eq {m} (h : t < nT) (a : x < d1 (desc t)) (b : y < d2 (desc t)) (c : n ≤ d4 (desc t) ∧ (m < 2 ∧ (m = 1 → dp (desc t) = 0)) ∧
    2 * (d4 (desc t) - n) + m < dna (desc t) ∧ (t % 32 < 9 ∨ aend t ≤ o)) :
    (if t % 32 < 9 then tab2 else past w o) (abase (dsc t) + 2 * (d4 (desc t) - n) + (x * d2 (desc t) + y) * dna (desc t) + m) = ker (fun _ => HH) (GG w t x y) n m := by
  have r := Nat.mul_le_mul_right (dna (desc t)) (row_eq a b).2; rw [Nat.succ_mul] at r; have := aend.eq_1 t
  --> r : (x * d2 (desc t) + y) * dna (desc t) + dna (desc t) ≤ d1 (desc t) * d2 (desc t) * dna (desc t)
  --> this : aend t = abase (dsc t) + d1 (desc t) * d2 (desc t) * dna (desc t)
  generalize e : _ + m = p
  --> p : ℕ;  e : abase (dsc t) + 2 * (d4 (desc t) - n) + (x * d2 (desc t) + y) * dna (desc t) + m = p
  --> ⊢ (if t % 32 < 9 then tab2 else past w o) p = ker (fun x => 3458764513820540928) (GG w t x y) n m
  have k f (k : ∀ i < dend (desc t), f i = mem (rep.m w) t i) : auxw f (desc t) (p - abase (dsc t)) = ker (fun _ => HH) (GG w t x y) n m := by
    obtain ⟨u, v⟩ := (@Nat.div_mod_unique _ (p - abase (dsc t)) (x * d2 (desc t) + y) _ c.2.2.1.pos).2 ⟨by rw [mul_comm (dna _)]; omega, c.2.2.1⟩
    --> u : (p - abase (dsc t)) / dna (desc t) = x * d2 (desc t) + y
    --> v : (p - abase (dsc t)) % dna (desc t) = 2 * (d4 (desc t) - n) + m
    rw [← lp_aux (row_rw g h a b c.1 k) c.2.1 (c.1.trans_lt (by unfold d4; omega)), auxw, if_pos (by omega), u, v]
    have := dp_lt (desc t); generalize lp = F; /-> this : dp (desc t) = 0 ∧ dw (desc t) = d3 (desc t) ∨ dp (desc t) = 1 ∧ d3 (desc t) = 2 * dw (desc t);  F : (ℕ → ℕ) → (ℕ → ℕ) → ℕ → ℕ → ℕ → ℕ → ℕ → ℕ → ℕ → ℕ  ⊢ (long) -/ split_ifs <;> congr! 1 <;> omega
  --> k : ∀ (f : ℕ → ℕ), (∀ i < dend (desc t), f i = mem (rep.m w) t i) → auxw f (desc t) (p - abase (dsc t)) = ker (fun x => 3458764513820540928) (GG w t x y) n m
  obtain ⟨-, u, -, q, -⟩ := (fact 6) t h; replace q := job_eq (o := p) q (by omega); split_ifs at q ⊢ with l
  --> u : dend (desc t) ≤ if 9 ≤ t % 32 then abase (dsc t) else 1125899906842624;  l : t % 32 < 9
  --> q : job (p / 128 * 4 + 3) = t  ⊢ tab2 p = ker (fun x => 3458764513820540928) (GG w t x y) n m
  · rw [tab2_eq, q]; dsimp only; /-> ⊢ (if t % 32 < 6 then auxw (rd tab0) (desc t) (p - abase (dsc t)) else auxw (rd tab1) (desc t) (p - abase (dsc t))) = … -/ split <;> apply k <;> rw [rd_eq] <;> simp only [mem, *, ↓reduceIte, implies_true]
  --> u : dend (desc t) ≤ if 9 ≤ t % 32 then abase (dsc t) else 1125899906842624;  l : ¬t % 32 < 9
  --> q : job (p / 128 * 4 + 2) = t  ⊢ past w o p = ker (fun x => 3458764513820540928) (GG w t x y) n m
  · rw [if_pos (by omega)] at u; rw [past_eq (by omega), m_eq, rd_eq, q, t_mod h]
    --> u : dend (desc t) ≤ abase (dsc t)
    --> ⊢ (fun t => if abase (dsc t) ≤ p then auxw (past w p) (desc t) (p - abase (dsc t)) else att (tat (entry (past w p) (fun k i => gau (gi k) (part w i)) p) t) t p) t = …
    exact (if_pos (by omega)).trans (k _ fun i _ => by rw [mem, if_neg (by omega), if_neg l, past_eq (by omega)])
lemma dot_eq {a b d ax ay bx bz} (ha : a < nT) (hb : b < nT) (sa : swp a = 1) (sb : swp b = 0) (e : ∀ i < 16, f i = fdv t a b d i)
    (hn : dlen (desc a) ax ay (desc b) bx bz = n) (n0 : n ≠ 0) (hk : (if d = 0 then z else 0) = k) (h : k < 2 ∧ (k = 1 → dp (desc a) + dp (desc b) = 0) ∧
      2 * (d4 (desc a) - n) + k < dna (desc a) ∧ 2 * (d4 (desc b) - n) + k < dna (desc b) ∧ (a % 32 < 9 ∨ aend a ≤ o) ∧ aend b ≤ o) :
    dotm (past w o) f t x z ax ay bx bz = sf (wn (GG w a ax ay) (GG w b bx bz) n k) (dsh (exo a ax + exo b bx + 6 * dp (desc t)) (exo t x) (dmode (desc t)) d) (desc t) z := by
  unfold dlen at hn; split_ifs at hn with i; swap; /-> i : ¬(ax < d1 (desc a) ∧ ay < d2 (desc a) ∧ bx < d1 (desc b) ∧ bz < d2 (desc b));  hn : 0 = n -/ omega
  --> i : ax < d1 (desc a) ∧ ay < d2 (desc a) ∧ bx < d1 (desc b) ∧ bz < d2 (desc b)
  --> hn : min (d4 (desc a)) (d4 (desc b)) = n
  have l : 9 ≤ b % 32 := by unfold swp at sb; split_ifs at sb; /-> h✝ : ¬(b % 32 < 9 ∨ b % 32 = 11 ∨ b % 32 = 17 ∨ b % 32 = 22);  sb : 0 = 0 -/ omega
  have X := row_rw (n := n) g ha i.1 i.2.1 (by omega) (mem_past (o := o) ha (by omega))
  --> X : Rw (mem (past w o) a) (swp a) (dp (desc a)) (top (desc a) (ax * d2 (desc a) + ay)) n (GG w a ax ay)
  have Y := row_rw (n := n) g hb i.2.2.1 i.2.2.2 (by omega) (mem_past (o := o) hb (by omega))
  --> Y : Rw (mem (past w o) b) (swp b) (dp (desc b)) (top (desc b) (bx * d2 (desc b) + bz)) n (GG w b bx bz)
  have p : f 14 = _ + _ := e 14 nn; have q : f 15 = _ + b := (e 15 nn).trans (by simp only [fdv, Nat.reduceEqDiff, ↓reduceIte]; /-> p : f 14 = a % 32 * 8 + dp (desc a) * 4 + dp (desc b) * 2 + min (dsc a / 64 % 128 + dsc b / 64 % 128 + dsc t / 64 % 128 + if dex (dsc a) + dex (dsc b) + 6 * dp (desc t) = dex (dsc t) + d then 0 else 1) 1  ⊢ a * 4294967296 + b = ?m.264 + b -/ rfl)
  --> p : f 14 = a % 32 * 8 + dp (desc a) * 4 + dp (desc b) * 2 + min (dsc a / 64 % 128 + dsc b / 64 % 128 + dsc t / 64 % 128 + if dex (dsc a) + dex (dsc b) + 6 * dp (desc t) = dex (dsc t) + d then 0 else 1) 1
  --> q : f 15 = a * 4294967296 + b
  have r : f 14 / 4 % 2 = dp (desc a) ∧ f 14 / 2 % 2 = dp (desc b) ∧ (f 14 < 48 ↔ a % 32 < 6) ∧ (f 14 < 72 ↔ a % 32 < 9) ∧ f 15 / TW = a ∧ f 15 % TW = b := by
    have x := X.1; have y := Y.1; have := t_mod hb; clear * - p q x y this; /-> x : dp (desc a) < 2;  y : dp (desc b) < 2;  this : b % 1048576 = b -/ omega
  have u s r : dbase s + dw s - 1 + r * dw s = top s r := by rw [top, add_one_mul, dbase]; /-> ⊢ (s / 34359738368 + 1) * 128 + dw s - 1 + r * dw s = (s / 34359738368 + 1) * 128 + (r * dw s + dw s) - 1 -/ omega
  replace e i (h : i < 14) := e i (by omega)
  --> e : ∀ i < 14, f i = fdv t a b d i
  rw [sa] at X; rw [sb, mem, if_neg (by omega), if_neg l.not_gt] at Y
  --> X : Rw (mem (past w o) a) 1 (dp (desc a)) (top (desc a) (ax * d2 (desc a) + ay)) n (GG w a ax ay)
  --> Y : Rw (past w o) 0 (dp (desc b)) (top (desc b) (bx * d2 (desc b) + bz)) n (GG w b bx bz)
  simp only [dotm, e, fdv, Nat.reduceLT, Nat.reduceEqDiff, ↓reduceIte, i, hn, n0, r, u, and_self, rd_eq]; simp +instances only [hk]; congr 1
  · rw [wn, ← aux_eq (o := o) g ha i.1 i.2.1 (by omega), ← aux_eq (o := o) g hb i.2.2.1 i.2.2.2 (by omega), if_neg l.not_gt, ite_apply]; congr 1
    unfold mem at X; /-> X : Rw (if a % 32 < 6 then tab0 else if a % 32 < 9 then tab1 else past w o) 1 (dp (desc a)) … n (GG w a ax ay)  ⊢ (long) -/ split_ifs at X ⊢ <;> exact kmod_eq X Y ⟨h.1, h.2.1⟩
  --> ⊢ (if f 14 % 2 = 0 then d else dyn a ax b bx (dsc t) x (desc t) d) = dsh … (exo t x) (dmode (desc t)) d
  split_ifs with c; swap; /-> c : ¬f 14 % 2 = 0  ⊢ dyn a ax b bx (dsc t) x (desc t) d = dsh (exo a ax + exo b bx + 6 * dp (desc t)) (exo t x) (dmode (desc t)) d -/ geo [dyn, exo, dex]
  --> c : f 14 % 2 = 0  ⊢ d = dsh (exo a ax + exo b bx + 6 * dp (desc t)) (exo t x) (dmode (desc t)) d
  obtain ⟨p, q⟩ : (dsc a / 64 % 128 = 0 ∧ dsc b / 64 % 128 = 0 ∧ dsc t / 64 % 128 = 0) ∧ dex (dsc a) + dex (dsc b) + 6 * dp (desc t) = dex (dsc t) + d := by
    clear * - p c; split at p <;> omega
  simp only [exo, p, if_true, add_zero, q, dsh]; /-> ⊢ d = if dex (dsc t) + d < dex (dsc t) + d ∨ dmode (desc t) = 1 ∧ d = 0 ∧ dex (dsc t) < dex (dsc t) + d then 9223372036854775808 * 9223372036854775808 else dex (dsc t) + d - dex (dsc t) -/ rw [if_neg] <;> omega
lemma near_ah (hk : k < nL) (hu : u < 4) (hv : v < 4) (x y z) : Near w (tid k u v 6) x y z
    (∑ p ∈ range nM, cf (cls k (4 + max u v)) 4 y p * tv (tid (k + 1) u v 0) x p z) (eA (desc (tid k u v 6))) := by
  have a := ((fact 7).1 k hk u hu v hv).1; have b : d2 (desc (tid (k + 1) u v 0)) ≤ nM := d2_le hk hu hv
  --> a : d1 (desc (tid (k + 1) u v 0)) ≤ d1 (desc (tid k u v 6)) ∧ d1 (desc (tid (cls k (4 + max u v)) 0 0 4)) ≤ d2 (desc (tid k u v 6)) ∧ d3 (desc (tid (k + 1) u v 0)) ≤ d3 (desc (tid k u v 6))
  have : nM ≤ 64 := by simp [par]
  have e : tid k u v 6 / 512 = k ∧ tid k u v 6 / 128 % 4 = u ∧ tid k u v 6 / 32 % 4 = v ∧ tid k u v 6 + 506 = tid (k + 1) u v 0 := by unfold tid; /-> ⊢ (((k * 4 + u) * 4 + v) * 32 + 6) / 512 = k ∧ (((k * 4 + u) * 4 + v) * 32 + 6) / 128 % 4 = u ∧ (((k * 4 + u) * 4 + v) * 32 + 6) / 32 % 4 = v ∧ ((k * 4 + u) * 4 + v) * 32 + 6 + 506 = (((k + 1) * 4 + u) * 4 + v) * 32 + 0 -/ omega
  have sb : swp (tid (k + 1) u v 0) = 1 := by simp [swp]
  unfold cf; generalize tid (k + 1) u v 0 = B, hA : tid (cls _ _) 0 0 4 = A at *
  --> B A : ℕ;  hA : tid (cls k (4 + max u v)) 0 0 4 = A
  --> a : d1 (desc B) ≤ d1 (desc (tid k u v 6)) ∧ d1 (desc A) ≤ d2 (desc (tid k u v 6)) ∧ d3 (desc B) ≤ d3 (desc (tid k u v 6))
  --> b : d2 (desc B) ≤ nM
  --> e : tid k u v 6 / 512 = k ∧ tid k u v 6 / 128 % 4 = u ∧ tid k u v 6 / 32 % 4 = v ∧ tid k u v 6 + 506 = B
  --> sb : swp B = 1
  --> ⊢ Near w (tid k u v 6) x y z (∑ p ∈ range nM, tv A y 0 p * tv B x p z) (eA (desc (tid k u v 6)))
  have o p (h : ¬(In (desc A) y 0 p ∧ In (desc B) x p z)) : tv A y 0 p * tv B x p z = 0 := by obtain h | h := not_and_or.1 h <;> simp [tv0 h]
  by_cases i : In (desc (tid k u v 6)) x y z; swap
  --> i : ¬In (desc (tid k u v 6)) x y z
  · rw [sum_eq_zero fun p _ => o p (by omega)]; /-> ⊢ Near w (tid k u v 6) x y z 0 (eA (desc (tid k u v 6))) -/ exact near0 (by unfold eA eps epk terr scl un; positivity) i
  --> i : In (desc (tid k u v 6)) x y z
  refine near_of g (by omega) i ?_; rintro - - _ rfl; refine rep_fin ?_
  --> ⊢ Rep (dmode (desc (tid k u v 6))) (ahat (tid k u v 6) (desc (tid k u v 6)) x y z) (… / scl (exo (tid k u v 6) x) * scl (6 * dp (desc (tid k u v 6)))) (terr (desc (tid k u v 6)) 64 0)
  simp only [funext (ahat_eq _ _ _ _ _), e, hA]; generalize hn : ite (y < d1 (desc A) ∧ 0 < d2 (desc A) ∧ x < d1 (desc B) ∧ z < d3 (desc B)) (_ : ℕ) _ = n
  --> n : ℕ
  --> hn : (if y < d1 (desc A) ∧ 0 < d2 (desc A) ∧ x < d1 (desc B) ∧ z < d3 (desc B) then min (d2 (desc B)) (d3 (desc A)) else 0) = n
  --> ⊢ (long)
  replace hn : n ≤ nM ∧ ∀ p, p < n ↔ In (desc A) y 0 p ∧ In (desc B) x p z := by clear * - hn b; split at hn <;> exact ⟨by omega, fun _ => by omega⟩
  by_cases p : dp (desc A) = 0 <;> simp only [p, ↓reduceIte]; swap; /-> p : ¬dp (desc A) = 0  ⊢ Rep (dmode (desc (tid k u v 6))) (fun x => 9223372036854775808 * 9223372036854775808) … (terr (desc (tid k u v 6)) 64 0) -/ exact fun h => absurd (h 0 nn) nn
  --> p : dp (desc A) = 0  ⊢ (long)
  have := @rep_sf _ _ 64 (desc (tid k u v 6)) (exo A y + exo B x + 6 * dp (desc (tid k u v 6))) (exo (tid k u v 6) x) 0 _ 0
    (fun M => (rep_sum (n := n) fun p _ => rep_one (gt tab0 A y 0 p) (gt tab0 B x p z)).mono (by rw [sub_self]; simp; gcongr; norm_cast; omega)) (by rw [sub_self, abs_zero])
  convert this using 1; all_goals clear this
  · ext m; rw [if_pos rfl]; congr! 4 with q h q h <;> replace h := (hn.2 q).1 (mem_range.1 h) <;> simp only [gt, In, h, and_self, if_true, el, p, sb]
    --> m q : ℕ;  h : In (desc A) y 0 q ∧ In (desc B) x q z
    --> ⊢ (if dp (desc B) = 0 then tab0 ((top (desc B) (row (desc B) x 0) - if dp (desc B) = 0 then z else z / 2) + q * dw (desc B)) else fld (tab0 ((top (desc B) (row (desc B) x 0) - if dp (desc B) = 0 then z else z / 2) + q * dw (desc B))) (z + 1)) = if dp (desc B) = 0 then tab0 (top (desc B) (row (desc B) x q) - z) else fld (tab0 (top (desc B) (row (desc B) x q) - z / 2)) (z + 1)
    have e j (_ : j < dw (desc B)) : top (desc B) (row (desc B) x 0) - j + q * dw (desc B) = top (desc B) (row (desc B) x q) - j := by
      simp only [top, (row_eq h.2.1 _).1, h.2.2.1, h.2.2.1.pos, add_mul]; /-> ⊢ dbase (desc B) + (x * d2 (desc B) * dw (desc B) + 0 * dw (desc B) + 1 * dw (desc B)) - 1 - j + q * dw (desc B) = dbase (desc B) + (x * d2 (desc B) * dw (desc B) + q * dw (desc B) + 1 * dw (desc B)) - 1 - j -/ omega
    have := dp_lt (desc B); /-> this : dp (desc B) = 0 ∧ dw (desc B) = d3 (desc B) ∨ dp (desc B) = 1 ∧ d3 (desc B) = 2 * dw (desc B) -/ split <;> rw [e] <;> omega
  --> ⊢ … * scl (6 * dp (desc (tid k u v 6))) = (∑ q ∈ range n, dec (gt tab0 A y 0 q) * dec (gt tab0 B x q z)) * (scl (exo A y + exo B x + 6 * dp (desc (tid k u v 6))) / scl (exo (tid k u v 6) x))
  · rw [eventually_constant_sum (fun p h => o p (by simpa only [← hn.2, not_lt])) hn.1]; simp only [sum_mul, sum_div, tv, raw_eq, scl_add]; congr! 1; /-> a✝ : x✝ ∈ range n  ⊢ dec (gt tab0 A y 0 x✝) * scl (exo A y) * (dec (gt tab0 B x x✝ z) * scl (exo B x)) / scl (exo (tid k u v 6) x) * scl (6 * dp (desc (tid k u v 6))) = dec (gt tab0 A y 0 x✝) * dec (gt tab0 B x x✝ z) * (scl (exo A y) * scl (exo B x) * scl (6 * dp (desc (tid k u v 6))) / scl (exo (tid k u v 6) x)) -/ ring
  --> ⊢ terr (desc (tid k u v 6)) 64 0 = terr (desc (tid k u v 6)) 64 0 + 0 * scl 0
  · simp [eA]
lemma near_mt (hk : k < nL) (hu : u < 2) (hv : v < 4) (h : x < dd (u + k) v) (z) : Near w (tid k u v 7) x 0 z (if z = 0 then mtv k u v x else 0) dl := by
  have a := ((fact 7).1 k hk u (by omega) v hv).2; rw [Nat.mod_eq_of_lt hu] at a
  --> a : (0 ≤ d1 (desc (tid k u v 7)) ∧ 1 ≤ d2 (desc (tid k u v 7)) ∧ 1 ≤ d3 (desc (tid k u v 7))) ∧ ∀ i < dd (u + k) v, i < d1 (desc (tid k u v 7)) ∨ mas (u + k) v i = 0
  by_cases i : In (desc (tid k u v 7)) x 0 z
  --> i : In (desc (tid k u v 7)) x 0 z
  · refine near_of g (by omega) i ?_; rw [exo0, epk0]; rintro - - _ rfl; /-> ⊢ (if 7 < 9 then ent1 else entry (past w o✝) (fun k i => gau (gi k) (part w i)) o✝) (tid k u v 7) k u v 7 x 0 z < 2 ^ 63 → 0 + |dec ((if 7 < 9 then ent1 else entry (past w o✝) (fun k i => gau (gi k) (part w i)) o✝) (tid k u v 7) k u v 7 x 0 z) - (if z = 0 then mtv k u v x else 0) / 1| ≤ dl -/ simpa [ent1] using enc_le
  --> i : ¬In (desc (tid k u v 7)) x 0 z
  · convert near0 dl0.le i; obtain h | h := a.2 x h; exact if_neg (by omega); /-> h : mas (u + k) v x = 0  ⊢ (if z = 0 then mtv k u v x else 0) = 0 -/ simp [mtv, h]
lemma near_cc (hv : v < 4) (i : In (desc (tid 0 0 v 8)) x 0 z) : Near w (tid 0 0 v 8) x 0 z (ccc x z) (epk (desc (tid 0 0 v 8)) + dl) := by
  have : ccc (max x z) (min x z) = ccc x z := by obtain h | h := le_total x z <;> simp [h, ccc, add_comm]
  refine near_of g (by simp [par, hv]) i ?_; rw [exo0]; rintro - - _ rfl; /-> ⊢ (if 8 < 9 then ent1 else entry (past w o✝) (fun k i => gau (gi k) (part w i)) o✝) (tid 0 0 v 8) 0 0 v 8 x 0 z < 2 ^ 63 → epk (desc (tid 0 0 v 8)) + |dec ((if 8 < 9 then ent1 else entry (past w o✝) (fun k i => gau (gi k) (part w i)) o✝) (tid 0 0 v 8) 0 0 v 8 x 0 z) - ccc x z / 1| ≤ epk (desc (tid 0 0 v 8)) + dl -/ simpa [ent1, ccn, this] using enc_le
theorem stage {a b : ℕ → ℝ} {A B : ℕ → ℕ → ℝ} (h : L < 2 * nL ∧ u < 4 ∧ v < 4 ∧ live L u ty = 1)
    (k : ∀ q < nq L ty, ∀ n < nom L u v ty q, Near w (ta L u v ty q) (xa u v ty q x y z) (ya ty q z 1) n (A q n) (a q) ∧
      (n < d3 (desc (ta L u v ty q)) → Near w (tb L u v ty q) (xb u v ty q x y z) (yb ty q x y z 1) n (B q n) (b q)))
    (e : ∑ q ∈ range (nq L ty), (if ng ty q z = 0 then 1 else -1) * ∑ n ∈ range (nom L u v ty q), A q n * B q n = r) :
    Near w (tid L u v ty) x y z r (je w L u v ty a b) := by
  obtain ⟨hL, hu, hv, l⟩ := h
  --> hL : L < 2 * nL;  hu : u < 4;  hv : v < 4;  l : live L u ty = 1
  have t : 11 ≤ ty ∧ ty < 22 := by unfold live at l; have := of_ite l; /-> l : (if 11 ≤ ty ∧ (ty = 14 ∨ ty = 15 ∨ u = 0 ∧ (ty ≤ 18 ∨ L < 2 ∧ (ty = 19 ∨ ty = 21) ∨ L = 0 ∧ ty = 20)) then 1 else 0) = 1;  this : 11 ≤ ty ∧ (ty = 14 ∨ ty = 15 ∨ u = 0 ∧ (ty ≤ 18 ∨ L < 2 ∧ (ty = 19 ∨ ty = 21) ∨ L = 0 ∧ ty = 20)) -/ omega
  have J := ((fact 5) L hL u hu v hv ty (by omega)).resolve_left (by omega)
  --> J : ∀ q < nq L ty, jok L u v ty q = 1
  simp only [jok, ite_eq_left_iff, zero_ne_one, imp_false, not_not] at J
  have len q n : n < 8 * jlen L u v ty q x y z 1 ↔ In (desc (ta L u v ty q)) (xa u v ty q x y z) (ya ty q z 1) n ∧
      In (desc (tb L u v ty q)) (xb u v ty q x y z) (yb ty q x y z 1) n := by unfold jlen dlen In d3; split <;> omega
  replace k q (hq : q < nq L ty) n hn := And.intro (k q hq n hn) (show 8 * jlen L u v ty q x y z 1 ≤ n → A q n * B q n = 0 by
    obtain ⟨p, r⟩ := k q hq n hn; contrapose!; rw [mul_ne_zero_iff, len]; intro i
    --> e : ∑ q ∈ range (nq L ty), (if ng ty q z = 0 then 1 else -1) * ∑ n ∈ range (nom L u v ty q), A q n * B q n = r✝
    --> p : Near w (ta L u v ty q) (xa u v ty q x y z) (ya ty q z 1) n (A q n) (a q)
    --> r : n < d3 (desc (ta L u v ty q)) → Near w (tb L u v ty q) (xb u v ty q x y z) (yb ty q x y z 1) n (B q n) (b q)
    --> i : A q n ≠ 0 ∧ B q n ≠ 0
    --> ⊢ In (desc (ta L u v ty q)) (xa u v ty q x y z) (ya ty q z 1) n ∧ In (desc (tb L u v ty q)) (xb u v ty q x y z) (yb ty q x y z 1) n
    have c := not_imp_comm.1 p.2 i.1; /-> c : In (desc (ta L u v ty q)) (xa u v ty q x y z) (ya ty q z 1) n -/ exact ⟨c, not_imp_comm.1 (r c.2.2).2 i.2⟩)
  --> k : ∀ q < nq L ty, ∀ n < nom L u v ty q, (… ∧ …) ∧ (8 * jlen L u v ty q x y z 1 ≤ n → A q n * B q n = 0)
  subst e; by_cases i : In (desc (tid L u v ty)) x y z; swap
  --> i : ¬In (desc (tid L u v ty)) x y z
  --> ⊢ Near w (tid L u v ty) x y z (∑ q ∈ range (nq L ty), (if ng ty q z = 0 then 1 else -1) * ∑ n ∈ range (nom L u v ty q), A q n * B q n) (je w L u v ty a b)
  · rw [sum_eq_zero fun q hq => mul_eq_zero_of_right _ (sum_eq_zero fun n hn => (k q (mem_range.1 hq) n (mem_range.1 hn)).2 _)]; /-> ⊢ Near w (tid L u v ty) x y z 0 (je w L u v ty a b) -/ exact near0 je0 i
    --> ⊢ ∀ q ∈ range (nq L ty), ∀ n ∈ range (nom L u v ty q), 8 * jlen L u v ty q x y z 1 ≤ n
    intro q hq n _; contrapose! i; obtain ⟨d, e, f⟩ := (J q (mem_range.1 hq)).2.2.2.2.2.2.2.2.2
    --> q : ℕ;  hq : q ∈ range (nq L ty);  n : ℕ;  hn✝ : n ∈ range (nom L u v ty q)
    --> i : n < 8 * jlen L u v ty q x y z 1;  d : jlen L u v ty q (d1 (desc (tid L u v ty))) 0 0 0 = 0
    --> e : jlen L u v ty q 0 (d2 (desc (tid L u v ty))) 0 0 = 0
    --> f : jlen L u v ty q 0 0 (d3 (desc (tid L u v ty))) 0 = 0  ⊢ In (desc (tid L u v ty)) x y z
    have m {x' y' z'} (h : jlen L u v ty q x' y' z' 0 = 0) := mt (@jlen_le x y z x' y' z' L u v ty q) (by omega)
    --> m : ∀ {x' y' z' : ℕ}, jlen L u v ty q x' y' z' 0 = 0 → ¬(x' ≤ x ∧ y' ≤ y ∧ z' ≤ z)
    exact ⟨by simpa using m d, by simpa using m e, by simpa using m f⟩
  --> i : In (desc (tid L u v ty)) x y z
  --> ⊢ Near w (tid L u v ty) x y z (∑ q ∈ range (nq L ty), (if ng ty q z = 0 then 1 else -1) * ∑ n ∈ range (nom L u v ty q), A q n * B q n) (je w L u v ty a b)
  refine near_of g (by omega) i ?_; rintro o ho _ rfl; rw [if_neg (by omega), entry, if_pos (by omega)]; refine rep_fin ?_
  --> o : ℕ;  ho : o ≥ dbase (desc (tid L u v ty))  ⊢ (long)
  simp only [sum_div (range (nq ..)), sum_mul (range (nq ..)), mul_div_assoc, mul_assoc (ite ..)]; refine rep_sum fun q hq => rep_neg ?_ _
  --> q : ℕ;  hq : q < nq L ty  ⊢ (long)
  obtain ⟨ha, hb, ea, eb, sa, sb, c, d, f, -⟩ := J q hq; specialize k q hq; specialize len q; clear J
  --> len : ∀ (n : ℕ), n < 8 * jlen L u v ty q x y z 1 ↔ In (desc (ta L u v ty q)) (xa u v ty q x y z) (ya ty q z 1) n ∧ In (desc (tb L u v ty q)) (xb u v ty q x y z) (yb ty q x y z 1) n
  --> k : ∀ n < nom L u v ty q, (Near w (ta L u v ty q) (xa u v ty q x y z) (ya ty q z 1) n (A q n) (a q) ∧ (n < d3 (desc (ta L u v ty q)) → Near w (tb L u v ty q) (xb u v ty q x y z) (yb ty q x y z 1) n (B q n) (b q))) ∧ (8 * jlen L u v ty q x y z 1 ≤ n → A q n * B q n = 0)
  --> ha : ta L u v ty q < nT;  hb : tb L u v ty q < nT;  ea : ta L u v ty (min q 7) = ta L u v ty q
  --> eb : tb L u v ty (min q 7) = tb L u v ty q;  sa : swp (ta L u v ty q) = 1
  --> sb : swp (tb L u v ty q) = 0
  --> d : dsize (desc (tid L u v ty)) = 0 ∨ (ta L u v ty q % 32 < 9 ∨ aend (ta L u v ty q) ≤ dbase (desc (tid L u v ty))) ∧ aend (tb L u v ty q) ≤ dbase (desc (tid L u v ty))
  --> f : 8 * jlen L u v ty q 0 0 0 0 ≤ nom L u v ty q  ⊢ (long)
  have l0 := @jlen_le x y z 0 0 0 L u v ty q (by simp)
  --> l0 : jlen L u v ty q x y z 1 ≤ jlen L u v ty q 0 0 0 0  ⊢ (long)
  have l1 : jlen L u v ty q x y z 1 ≠ 0 → jlen L u v ty q 0 0 0 0 = jlen L u v ty q x y z 1 := by clear * - l0; unfold jlen dlen at *; split_ifs at * <;> omega
  have s0 : dsize (desc (tid L u v ty)) ≠ 0 := by have := dp_lt (desc (tid L u v ty)); clear * - this i; simp [dsize]; /-> this : dp (desc (tid L u v ty)) = 0 ∧ dw (desc (tid L u v ty)) = d3 (desc (tid L u v ty)) ∨ dp (desc (tid L u v ty)) = 1 ∧ d3 (desc (tid L u v ty)) = 2 * dw (desc (tid L u v ty))  ⊢ (¬d1 (desc (tid L u v ty)) = 0 ∧ ¬d2 (desc (tid L u v ty)) = 0) ∧ ¬dw (desc (tid L u v ty)) = 0 -/ omega
  generalize hn : jlen L u v ty q x y z 1 = n at *
  --> n : ℕ;  hn : jlen L u v ty q x y z 1 = n
  --> len : ∀ (n_1 : ℕ), n_1 < 8 * n ↔ In (desc (ta L u v ty q)) (xa u v ty q x y z) (ya ty q z 1) n_1 ∧ In (desc (tb L u v ty q)) (xb u v ty q x y z) (yb ty q x y z 1) n_1
  --> k : ∀ n_1 < nom L u v ty q, (Near w (ta L u v ty q) (xa u v ty q x y z) (ya ty q z 1) n_1 (A q n_1) (a q) ∧ (n_1 < d3 (desc (ta L u v ty q)) → Near w (tb L u v ty q) (xb u v ty q x y z) (yb ty q x y z 1) n_1 (B q n_1) (b q))) ∧ (8 * n ≤ n_1 → A q n_1 * B q n_1 = 0)
  --> l0 : n ≤ jlen L u v ty q 0 0 0 0;  l1 : n ≠ 0 → jlen L u v ty q 0 0 0 0 = n  ⊢ (long)
  rw [← sum_subset (range_mono (by omega : 8 * n ≤ nom L u v ty q)) fun j a b => (k j (mem_range.1 a)).2 (by simpa using b)]
  generalize hF : (fun i : ℕ => rd fd (_ - i)) = F
  --> F : ℕ → ℕ
  --> hF : (fun i => rd fd (max (nT * 48 - 1 - ((tid L u v ty / 32 * 12 + (ty - 11)) * 8 + min q 7) * 16) 15 - i)) = F
  --> ⊢ Rep (dmode (desc (tid L u v ty))) (fun m => if xa u v ty q x y z = 4096 then 18014398509481984 else dotm (past w o) F (tid L u v ty) x m (xa u v ty q x y z) (ya ty q z 1) (xb u v ty q x y z) (yb ty q x y z 1)) ((∑ x ∈ range (8 * n), A q x * B q x) / scl (exo (tid L u v ty) x) * scl (6 * dp (desc (tid L u v ty)))) (jerr L u v ty q (a q) (b q) (nrm w (ta L u v ty q)) (nrm w (tb L u v ty q)))
  replace hF i (_ : i < 16) : F i = fdv (tid L u v ty) (ta L u v ty q) (tb L u v ty q) (jdr L u v ty q) i := by
    have l : tid L u v ty < nT := tid_lt; have m := @tid_mod L u v ty; subst hF; rw [rd_eq]; unfold fd; beta_reduce; extract_lets e t' L' u' v' q'
    --> m : tid L u v ty % 32 = ty % 32;  e t' L' u' v' q' : ℕ
    --> ⊢ (if dsize (desc t') = 0 ∨ nq L' (t' % 32) ≤ q' then 0 else fdv t' (ta L' u' v' (t' % 32) q') (tb L' u' v' (t' % 32) q') (drd (t' * 8 + q')) (e % 16)) = …
    clear c d f l0 l1; obtain ⟨a, b⟩ : t' = tid L u v ty ∧ q' = min q 7 ∧ e % 16 = i := by have := nT.eq_1; /-> this : nT = (2 * nL + 2) * 512 -/ omega
    have c : L' = L ∧ u' = u ∧ v' = v ∧ tid L u v ty % 32 = ty := by clear_value t' q' e; unfold tid at a; /-> a : t' = ((L * 4 + u) * 4 + v) * 32 + ty -/ omega
    simp only [a, b, c, ea, eb]; /-> ⊢ (if dsize (desc (tid L u v ty)) = 0 ∨ nq L ty ≤ min q 7 then 0 else fdv (tid L u v ty) (ta L u v ty q) (tb L u v ty q) (drd (tid L u v ty * 8 + min q 7)) i) = … -/ exact if_neg (by omega)
  obtain rfl | n0 := eq_or_ne n 0
  --> hn : jlen L u v ty q x y z 1 = 0
  --> len : ∀ (n : ℕ), n < 8 * 0 ↔ In (desc (ta L u v ty q)) (xa u v ty q x y z) (ya ty q z 1) n ∧ In (desc (tb L u v ty q)) (xb u v ty q x y z) (yb ty q x y z 1) n
  --> k : ∀ n < nom L u v ty q, (Near w (ta L u v ty q) (xa u v ty q x y z) (ya ty q z 1) n (A q n) (a q) ∧ (n < d3 (desc (ta L u v ty q)) → Near w (tb L u v ty q) (xb u v ty q x y z) (yb ty q x y z 1) n (B q n) (b q))) ∧ (8 * 0 ≤ n → A q n * B q n = 0)
  --> l0 : 0 ≤ jlen L u v ty q 0 0 0 0;  l1 : 0 ≠ 0 → jlen L u v ty q 0 0 0 0 = 0
  --> ⊢ Rep (dmode (desc (tid L u v ty))) … ((∑ x ∈ range (8 * 0), A q x * B q x) / scl (exo (tid L u v ty) x) * scl (6 * dp (desc (tid L u v ty)))) …
  · intro _; simp only [jlen, dlen] at hn; simp [dotm, hF 0, hF 2, hF 3, hF 8, hF 9, fdv, hn, sf, vl, jerr, terr, scl]; positivity
  --> n0 : n ≠ 0
  have x0 := (((len 0).1 pz).1.1.trans (d1_lt _)).ne
  --> x0 : xa u v ty q x y z ≠ 4096
  rw [jerr, l1 n0, if_neg n0]; rw [l1 n0] at c f
  --> f : 8 * n ≤ nom L u v ty q
  --> ⊢ Rep (dmode (desc (tid L u v ty))) … … (terr (desc (tid L u v ty)) n (jdr L u v ty q) + (|a q| * (↑(nrm w (tb L u v ty q)) / 2097152) + |b q| * (↑(nrm w (ta L u v ty q)) / 2097152) + ↑(nom L u v ty q) * (|a q| * |b q|)) * scl (jdr L u v ty q))
  refine .congr (rep_sf (fun _ => rep_wn (GG w (ta L u v ty q) (xa u v ty q x y z) (ya ty q z 1)) (GG w (tb L u v ty q) (xb u v ty q x y z) (yb ty q x y z 1)) n) (a := ?r) ?_) (fun m h => (if_neg x0).trans (dot_eq g ha hb sa sb hF hn n0 rfl ?_)) ?_
  --> ⊢ ℝ
  case r => exact ∑ j ∈ range (8 * n), A q j / scl (exo (ta L u v ty q) (xa u v ty q x y z)) * (B q j / scl (exo (tb L u v ty q) (xb u v ty q x y z)))
  --> ⊢ |∑ j ∈ range (8 * n), dec (GG w (ta L u v ty q) (xa u v ty q x y z) (ya ty q z 1) j) * dec (GG w (tb L u v ty q) (xb u v ty q x y z) (yb ty q x y z 1) j) - ∑ j ∈ range (8 * n), A q j / scl (exo (ta L u v ty q) (xa u v ty q x y z)) * (B q j / scl (exo (tb L u v ty q) (xb u v ty q x y z)))| ≤ … + ↑(nom L u v ty q) * (|a q| * |b q|)
  · grw [← (g.small ha (xa u v ty q x y z) (ya ty q z 1) (8 * n)).2, ← (g.small hb (xb u v ty q x y z) (yb ty q x y z 1) (8 * n)).2, ← f, ← sum_sub_distrib]
    simp only [mul_sum, (by simp : ∀ (n : ℕ) (x : ℝ), n * x = ∑ _ ∈ range n, x), ← sum_add_distrib]
    refine abs_sum fun j h => ?_; rw [mem_range] at h
    --> j : ℕ;  h : j < 8 * n
    --> ⊢ |… - …| ≤ |a q| * |dec (gt (mem (rep.m w) (tb L u v ty q)) (tb L u v ty q) (xb u v ty q x y z) (yb ty q x y z 1) j)| + |b q| * |dec (gt (mem (rep.m w) (ta L u v ty q)) (ta L u v ty q) (xa u v ty q x y z) (ya ty q z 1) j)| + |a q| * |b q|
    obtain ⟨p, r⟩ := (k j (h.trans_le f)).1
    --> p : Near w (ta L u v ty q) (xa u v ty q x y z) (ya ty q z 1) j (A q j) (a q)
    --> r : j < d3 (desc (ta L u v ty q)) → Near w (tb L u v ty q) (xb u v ty q x y z) (yb ty q x y z 1) j (B q j) (b q)
    replace r := r ((len j).1 h).1.2.2; have := p.pos; grw [← le_abs_self (a q), ← le_abs_self (b q), ← r.1, ← p.1]
    --> r : Near w (tb L u v ty q) (xb u v ty q x y z) (yb ty q x y z 1) j (B q j) (b q);  this : 0 ≤ a q
    --> ⊢ (long)
    simp only [← abs_mul]; grw [← abs_add_le, ← abs_sub]; exact (congrArg abs (by ring)).le
  --> m : ℕ;  h : m = 0 ∨ dmode (desc (tid L u v ty)) = 1 ∧ m = 1  ⊢ (long)
  · clear * - c d s0 h ho n0; split_ifs at * <;> and_intros <;> first | exact False.elim | omega | (rw [false_or] at c; omega)
  --> ⊢ … * scl (6 * dp (desc (tid L u v ty))) = (∑ j ∈ range (8 * n), A q j / scl (exo (ta L u v ty q) (xa u v ty q x y z)) * (B q j / scl (exo (tb L u v ty q) (xb u v ty q x y z)))) * (scl (exo (ta L u v ty q) (xa u v ty q x y z) + exo (tb L u v ty q) (xb u v ty q x y z) + 6 * dp (desc (tid L u v ty))) / scl (exo (tid L u v ty) x))
  · simp only [sum_mul, sum_div, scl_add]; congr! 1; unfold scl; /-> a✝ : x✝ ∈ range (8 * n)  ⊢ A q x✝ * B q x✝ / (1 / 2 ^ exo (tid L u v ty) x) * (1 / 2 ^ (6 * dp (desc (tid L u v ty)))) = A q x✝ / (1 / 2 ^ …) * (B q x✝ / (1 / 2 ^ …)) * (1 / 2 ^ exo (ta L u v ty q) (xa u v ty q x y z) * (1 / 2 ^ exo (tb L u v ty q) (xb u v ty q x y z)) * (1 / 2 ^ (6 * dp (desc (tid L u v ty)))) / (1 / 2 ^ exo (tid L u v ty) x)) -/ field_simp
lemma near_cp (hL : L < 2) (hv : v < 4) (x y z) : Near w (tid L 0 v 10) x y z (TT w (tid L 0 v 16) z x y) (epk (desc (tid L 0 v 10))) ∧
    Near w (tid L 0 v 22) x y z (TT w (tid L 0 v 19) x y z) (epk (desc (tid L 0 v 22))) := by
  have a := (fact 7).2.2.2.1 L hL v hv
  have : 0 < nL := by simp [par]
  have k a b i j k (_ : a = 10 ∧ b = 16 ∨ a = 22 ∧ b = 19) (h : In (desc (tid L 0 v b)) i j k → In (desc (tid L 0 v a)) x y z)
      (e : ∀ M G o t, entry M G o t L 0 v a x y z = if dend (desc (tid L 0 v b)) ≤ o then gt M (tid L 0 v b) i j k else BAD) :
      Near w (tid L 0 v a) x y z (TT w (tid L 0 v b) i j k) (epk (desc (tid L 0 v a))) := by
    by_cases i : In (desc (tid L 0 v a)) x y z; swap; rw [TT0 (mt h i)]; /-> h : In (desc (tid L 0 v b)) i✝ j k → In (desc (tid L 0 v a)) x y z;  e : ∀ (M : ℕ → ℕ) (G : ℕ → ℕ → ℕ) (o t : ℕ), entry M G o t L 0 v a x y z = if dend (desc (tid L 0 v b)) ≤ o then gt M (tid L 0 v b) i✝ j k else …;  i : ¬In (desc (tid L 0 v a)) x y z  ⊢ Near w (tid L 0 v a) x y z 0 (epk (desc (tid L 0 v a))) -/ exact near0 (by unfold epk; positivity) i
    --> h : In (desc (tid L 0 v b)) i✝ j k → In (desc (tid L 0 v a)) x y z
    --> e : ∀ (M : ℕ → ℕ) (G : ℕ → ℕ → ℕ) (o t : ℕ), entry M G o t L 0 v a x y z = if dend (desc (tid L 0 v b)) ≤ o then gt M (tid L 0 v b) i✝ j k else …
    --> i : In (desc (tid L 0 v a)) x y z
    --> ⊢ Near w (tid L 0 v a) x y z (TT w (tid L 0 v b) i✝ j k) (epk (desc (tid L 0 v a)))
    refine near_of g (by omega) i ?_; rintro o - _ rfl; rw [if_neg (by omega), e, TT, exo0, exo0]; split; swap; /-> o : ℕ;  h✝ : ¬dend (desc (tid L 0 v b)) ≤ o  ⊢ 9223372036854775808 * 9223372036854775808 < 2 ^ 63 → epk (desc (tid L 0 v a)) + |dec (9223372036854775808 * 9223372036854775808) - dec (GG w (tid L 0 v b) i✝ j k) * 1 / 1| ≤ epk (desc (tid L 0 v a)) -/ exact fun h => absurd h nn
    --> o : ℕ;  h✝ : dend (desc (tid L 0 v b)) ≤ o
    --> ⊢ gt (past w o) (tid L 0 v b) i✝ j k < 2 ^ 63 → epk (desc (tid L 0 v a)) + |dec (gt (past w o) (tid L 0 v b) i✝ j k) - dec (GG w (tid L 0 v b) i✝ j k) * 1 / 1| ≤ epk (desc (tid L 0 v a))
    rw [gt_congr (f' := mem (rep.m w) (tid L 0 v b)) fun _ i _ => by simp (disch := omega) only [past_eq, mem, tid_mod, if_neg]]; /-> ⊢ gt (mem (rep.m w) (tid L 0 v b)) (tid L 0 v b) i✝ j k < 2 ^ 63 → epk (desc (tid L 0 v a)) + |dec (gt (mem (rep.m w) (tid L 0 v b)) (tid L 0 v b) i✝ j k) - …| ≤ epk (desc (tid L 0 v a)) -/ simp
  constructor <;> exact k _ _ _ _ _ nn (by omega) fun _ _ _ _ => rfl
omit g
def unp (y : Om) : Draw := fun k => y (k.1.headD 0) (k.1.tail, k.2)
@[reducible] def G : Rnd nM where
  smp D := Encodable.encode fun j : Fin 5 => gau j D
  good y := Good (unp y); ξ k := xg (gi k); dk := dk; t := conf; q := gq; θ := theta; θ0 := by simp [par]
  ms := Measurable.of_discrete.comp (by unfold gau; /-> ⊢ Measurable fun D j => pick (↑j) (randint D 0 9223372036854775808) * 35184372088832 + (randint D 1 36028797018963968 + randint D 2 36028797018963968 + 513) / 1024 + (98304 - nK) * 35184372088832 -/ fun_prop)
  g k := gauss (Nat.mod_lt _ nn)
  dm k := by have := (fact 4).2.2.2.2.1 (gi k) (Nat.mod_lt _ nn); have := par; unfold dk; /-> this✝ : gsz (gi k) = 2 * nK ∧ 0 < gvar (gi k) ∧ gep (gi k) ≤ 1 ∧ 0 < gd (gi k) ∧ gd (gi k) ≤ nD ∧ ↑(gd (gi k) * (gd (gi k) * nM)) * Real.log (1 + rpar (7 + gi k)) ≤ conf * Real.log gq;  this : 0 < nD ∧ nD < 256 ∧ 0 < nM ∧ nM ≤ 64 ∧ 0 < nS ∧ nS ≤ 128 ∧ 0 < nE ∧ 0 < nL ∧ nL < 1000 ∧ 0 < nC ∧ 0 < theta ∧ 0 < tau ∧ tau ≤ 1 ∧ 0 < mx 0 ∧ 0 < bnd ∧ 0 < nP  ⊢ 0 < gd (gi k) ∧ gd (gi k) < 256 ∧ 0 < nM ∧ nM < 256 -/ omega
lemma TT_dep (h : G.Agr (n * 16777216) (part w) (part w')) (k : d1 (desc t) = 0 ∨ dend (desc t) ≤ n) : TT w t = TT w' t := by
  unfold TT GG; rw [gt_congr]; intro _ i _; unfold mem; split_ifs; rfl; /-> a✝¹ : 0 < d1 (desc t);  i : ℕ;  a✝ : i < dend (desc t);  h✝¹ : ¬t % 32 < 6;  h✝ : t % 32 < 9  ⊢ tab1 i = tab1 i -/ rfl
  --> a✝¹ : 0 < d1 (desc t);  i : ℕ;  a✝ : i < dend (desc t);  h✝¹ : ¬t % 32 < 6;  h✝ : ¬t % 32 < 9
  --> ⊢ rep.m w i = rep.m w' i
  exact causal (fun i a k => congrFun (Encodable.encode_injective (h i a)) ⟨gi k, Nat.mod_lt _ nn⟩) (by omega)
lemma xi_le (g : Good w) (hL : L < 2 * nL) (hv : v < 2) (i : In (desc (tid L 0 v 9)) x y z) (h : x < 256 ∧ y < 256 ∧ z < 256) : Near w (tid L 0 v 9) x y z
    ((if v = 0 then G.Xi else G.xi) (L / 2) (rb (L + 2) * 16777216) (part w) x y z) dl := by
  have a := ((fact 7).2.1 L hL v (by omega)).2.2.1; rw [Nat.mod_eq_of_lt hv] at a
  --> a : rb (L + 2) ≤ dbase (desc (tid L 0 v 9))
  refine near_of g (by omega) i ?_; rintro o _ _ rfl -; rw [exo0, epk0, if_neg nn, entry, if_neg nn, if_neg nn, if_neg nn, min_eq_left (by omega), Nat.mod_eq_of_lt (by omega)]
  --> o : ℕ;  a✝ : o ≥ dbase (desc (tid L 0 v 9))
  --> ⊢ 0 + |dec (if z = 0 ∧ v = 0 then if x = y then qn else 3458764513820540928 else gau (gi (L / 2)) (part w (rb (L + 2) * 16777216 + ((x * 256 + y) * 256 + z)))) - (if v = 0 then G.Xi else G.xi) (L / 2) (rb (L + 2) * 16777216) (part w) x y z / 1| ≤ dl
  by_cases p : v = 0 <;> by_cases q : z = 0 <;> simp [p, q, Rnd.Xi, Rnd.xi, gau_le, apply_ite dec, gq, dl0.le]

end SB
end
end

section -- S.Site

open MeasureTheory ProbabilityTheory Finset Function
open Real (exp)
open MeasureTheory.Measure (infinitePi) set_option autoImplicit false set_option maxHeartbeats 1000000
open scoped NNReal ENNReal RealInnerProductSpace
noncomputable section
namespace SB
open Numerics Chance Sys
variable {w : Draw} {L k u v c e i j p n s ty : ℕ} {f f' : ℕ → ℝ} {a b : ℝ}
lemma n2_tri (g : ℕ → ℝ) (h : n2 n (fun a => f a - g a) ≤ a) (k : n2 n (fun a => g a - f' a) ≤ b) : n2 n (fun a => f a - f' a) ≤ a + b := by
  grw [← h, ← k, ← n2_add]; /-> ⊢ (n2 n fun a => f a - f' a) ≤ n2 n fun c => f c - g c + (g c - f' c) -/ simp
lemma n2_le (k : n ≤ 64) (p : 0 ≤ a) (h : ∀ c < n, |f c| ≤ a) : n2 n f ≤ 8 * a := by grw [n2_mono h, n2_const p, k]; /-> ⊢ √↑64 * a ≤ 8 * a -/ norm_num
lemma n2_cs (n) (f g : ℕ → ℝ) : |∑ c ∈ range n, f c * g c| ≤ n2 n f * n2 n g :=
  (Real.abs_le_sqrt (sum_mul_sq_le_sq_mul_sq ..)).trans_eq (Real.sqrt_mul pz _)
lemma n2_gram (K : ℕ → ℕ → ℝ) (p : 0 ≤ a) (h : ∀ g < n, |f g| ≤ a) :
    n2 nS (fun a => ∑ g ∈ range n, K g a * f g) ≤ a * √(∑ g ∈ range n, ∑ h ∈ range n, |∑ a ∈ range nS, K g a * K h a|) := by
  rw [← Real.sqrt_mul_self p, ← Real.sqrt_mul pz, n2]; simp only [sq, sum_mul_sum, sum_comm (s := range nS)]; simp only [mul_sum]
  --> ⊢ √(∑ x ∈ range n, ∑ y ∈ range n, ∑ x_1 ∈ range nS, K x x_1 * f x * (K y x_1 * f y)) ≤ √(∑ x ∈ range n, ∑ i ∈ range n, a * a * |∑ a ∈ range nS, K x a * K i a|)
  gcongr with g x k y; simp only [mul_mul_mul_comm _ (f g), ← sum_mul]; rw [mul_comm]; rw [mem_range] at x y
  --> g : ℕ;  x : g < n;  k : ℕ;  y : k < n
  --> ⊢ f g * f k * ∑ i ∈ range nS, K g i * K k i ≤ a * a * |∑ a ∈ range nS, K g a * K k a|
  exact le_of_abs_le (norm_mul_le_of_le (norm_mul_le_of_le (α := ℝ) (h g x) (h k y)) le_rfl)
def cm (f h : ℕ → ℝ) (g) := ∑ q ∈ range 2, (if ng 13 q g = 0 then 1 else -1) * (f (sw g (q % 2) 1) * h (ev g q))
lemma kn_eq (c o p g a) : kn c o 0 p g a = ∑ h ∈ range (nG o), cf o 5 a h * cm (cf o 4 · p) (cf (c * nC + o) 3 · g) h ∧ kn c o 1 p g a = cm (cf c 2 · a) (cf c 1 · p) g := by
  have this g : 1 - g % 2 = 0 ↔ ¬g % 2 = 0 := by omega
  simp [kn, cm, sum_range_succ, ng, this, -Nat.mod_two_not_eq_zero]
def EE (w : Draw) (L c : ℕ) : Env := fun b i a => if i.1 < 4 then
  if b then TT w (tid L 0 i.1 16) i.2 c a else if a = 0 then TT w (tid L 0 i.1 18) c 0 i.2 else 0 else 0
lemma near_tv (h : ty % 32 < 6) : Near w (tid L u v ty) i j p (tv (tid L u v ty) i j p) 0 := TT_tv h ▸ near_self
lemma near_cf (h : ty % 32 < 6) : Near w (tid L 0 0 ty) i 0 p (cf L ty i p) 0 := near_tv h
open Lean.Parser.Tactic in
macro "stg" "[" a:simpLemma,* "]" : tactic => `(tactic| simp +contextual [nq, nom, ta, tb, xa, ya, xb, yb, ng, live, near_self, near_tv, near_cf, $a,*])
macro "stage" g:term:max A:term:max B:term:max : tactic => `(tactic| refine SB.stage $g (A := $A) (B := $B) ⟨by omega, by omega, by omega, if_pos (by omega)⟩ ?_ ?_)
def e0 (w L u v ty) := je w L u v ty (fun _ => 0) fun _ => 0
def eQ (w L v) := je w L 0 v 13 (fun _ => e0 w L 0 (ys (L / 2) v) 11) (fun _ => e0 w L 0 v 12) * scd L 0 v 13
def eU (w L u v) := e0 w L u v 14 * scd L u v 14
def eO (w L u v) := je w L u v 15 (fun q => eA (desc (tid (L / 2) v (q / 2) 6))) fun _ => 0
def eT (w L v) := je w L 0 v 16 (if · = 4 then dl else 0) (if · = 4 then dl else 0)
def eP (w L v) := je w L 0 v 18 (if · = 0 then dl else e0 w L 0 v 17) fun _ => dl
def rc (w) (z L k I : ℕ) := if z = 0 then sgs (k + 1) I (tid L 0 I 16) * (√nS * eT w L I) else if z = 1 then ∑ u ∈ range 4, eO w L u I * sgo (k + 1) I (tid L u I 15) (cls k (4 + u)) else
  if z < 4 then ∑ J ∈ range 4, imk k I J (z - 2) * if z = 2 then eU w L (max I J) J else eQ w L J else sgs k I (tid L 0 I 18) * eP w L I
lemma n2_all (h : ∀ c, |f c| ≤ a) : n2 n f ≤ √n * a := by grw [n2_mono fun c _ => h c, n2_const ((abs_nonneg _).trans (h 0))]
variable [Fact Facts]
lemma cls_lt (k u) : cls k u < nC := Nat.mod_lt _ (by simp [par])
lemma dk_le (k) : dk k ≤ nD := ((fact 4).2.2.2.2.1 _ (Nat.mod_lt _ nn)).2.2.2.2.1
set_option allowUnsafeReducibility true in
attribute [irreducible] cls nG nS nM nL dk imp tv
@[reducible] def W : S.Loc where
  w b k I j p e a q := if b then wc (cls (k % nL) (j.1 % 4)) (cls (k % nL) (4 + max (I % 4) (j.1 % 4))) p e a q else if p = q then if e = a then 1 else 0 else 0
  ρ b k I j p e := if b then rhoc (cls (k % nL) (j.1 % 4)) (cls (k % nL) (4 + max (I % 4) (j.1 % 4))) p e else 0
  ρ0 _ _ _ _ _ _ := ite_nonneg (rhoc0 ..) le_rfl; slot := by grind
  ms0 := by simp [par]
  rem b k I j p hp a ha := by
    --> ⊢ S.Rem b p a (fun a_1 q => if b = true then wc (cls (k % nL) (j.fst % 4)) (cls (k % nL) (4 + max (I % 4) (j.fst % 4))) p a a_1 q else if p = q then if a = a_1 then 1 else 0 else 0) (if b = true then rhoc (cls (k % nL) (j.fst % 4)) (cls (k % nL) (4 + max (I % 4) (j.fst % 4))) p a else 0)
    rw [mem_range] at hp ha; cases b; swap; /-> b : ℝ;  hp : p < S.m;  ha : a < S.ms  ⊢ S.Rem true p a (fun a_1 q => if true = true then … else …) (if true = true then … else 0) -/ exact ((cls_ok (cls_lt ..) (cls_lt ..) ((fact 1).2 _ (Nat.mod_lt _ (by simp [par])) _ (by omega) _ (by omega)) hp).1 a ha).1
    --> b : ℝ;  hp : p < S.m;  ha : a < S.ms
    --> ⊢ S.Rem false p a (fun a_1 q => if false = true then … else …) (if false = true then … else 0)
    simp [Rem, cel, nx, hp, ha, mul_mul_mul_comm _ (ff 1 ..), integral_const_mul, integral_mul_const]
def Xi (w L) := G.Xi (L / 2) (rb (L + 2) * 16777216) (part w)
def xi (w L) := G.xi (L / 2) (rb (L + 2) * 16777216) (part w)
def Phi (w L c u v j p a) := ∑ g ∈ range (nG (cls (L / 2) (4 + u))), cf (cls (L / 2) (4 + u)) 5 a g * cm (cf (cls (L / 2) (4 + u)) 4 · p) (TT w (tid L u v 14) c · j) g
section
variable (g : Good w) (hL : L < 2 * nL) (hc : c < dk (L / 2)) (hv : v < 4)
include g hL hc
lemma near_xi (h : n < 8) : Near w (tid L 0 1 9) c 0 n (xi w L c 0 n) dl := by
  have a := ((fact 7).2.1 L hL 0 nn).1; have b := G.dm (L / 2); dsimp at b
  --> a : dk (L / 2) ≤ d1 (desc (tid L 0 1 9)) ∧ 1 ≤ d2 (desc (tid L 0 1 9)) ∧ 8 ≤ d3 (desc (tid L 0 1 9))
  --> b : 0 < dk (L / 2) ∧ dk (L / 2) < 256 ∧ 0 < nM ∧ nM < 256
  exact xi_le g hL one_lt_two (by omega) (by omega)
lemma near_Xi (he : e < dk (L / 2 + 1)) (hn : n < nM) (h : n < d3 (desc (tid L 0 0 9))) : Near w (tid L 0 0 9) c e n (Xi w L c e n) dl := by
  have a := ((fact 7).2.1 L hL 0 nn).2.1; have b := G.dm (L / 2); have d := G.dm (L / 2 + 1); dsimp at b d
  --> a : dk (L / 2) ≤ d1 (desc (tid L 0 0 9)) ∧ dk (L / 2 + 1) ≤ d2 (desc (tid L 0 0 9)) ∧ max (d3 (desc (tid (cls (L / 2) 0) 0 0 2))) (d3 (desc (tid L 0 0 17))) ≤ d3 (desc (tid L 0 0 9))
  --> b : 0 < dk (L / 2) ∧ dk (L / 2) < 256 ∧ 0 < nM ∧ nM < 256
  --> d : 0 < dk (L / 2 + 1) ∧ dk (L / 2 + 1) < 256 ∧ 0 < nM ∧ nM < 256
  exact xi_le g hL two_pos (by omega) (by omega)
include hv
lemma inner (hu : u < 4) (h : v ≤ u) (hp : p < nM) (j) : n2 nS (fun a => Phi w L c u v j p a - ∑ b ∈ range nS, ∑ q ∈ range nM,
    wc (cls (L / 2) v) (cls (L / 2) (4 + u)) p b a q * ∑ e ∈ range (dk (L / 2 + 1)), Xi w L c e q * TT w (tid (L + 2) 0 v 16) j e b) ≤
    2 * eU w L u v * gan (cls (L / 2) (4 + u)) + eQ w L v * kapd (cls (L / 2) v) (cls (L / 2) (4 + u)) p + ∑ b ∈ range nS, 12 * (√nD * dl * n2 (dk (L / 2 + 1)) (TT w (tid (L + 2) 0 v 16) j · b)) := by
  obtain ⟨X, x1, x2⟩ : ∃ X : ℕ → ℕ → ℝ, (∀ e, ∀ q < d3 (desc (tid (cls (L / 2) v) 0 0 2)), Near w (tid L 0 0 9) c e q (X e q) 0) ∧
      ∀ q < nM, ∀ e < dk (L / 2 + 1), |X e q - Xi w L c e q| ≤ dl := by
    have := ((fact 7).2.1 L hL v hv).2.1
    --> this : dk (L / 2) ≤ d1 (desc (tid L 0 0 9)) ∧ dk (L / 2 + 1) ≤ d2 (desc (tid L 0 0 9)) ∧ max (d3 (desc (tid (cls (L / 2) v) 0 0 2))) (d3 (desc (tid L 0 v 17))) ≤ d3 (desc (tid L 0 0 9))
    refine ⟨fun e q => if q < d3 (desc (tid L 0 0 9)) then TT w (tid L 0 0 9) c e q else Xi w L c e q, fun e q h => ?_, fun q a e b => ?_⟩ <;> dsimp <;> split
    --> e q : ℕ;  h : q < d3 (desc (tid (cls (L / 2) v) 0 0 2));  h✝ : q < d3 (desc (tid L 0 0 9))
    --> ⊢ Near w (tid L 0 0 9) c e q (TT w (tid L 0 0 9) c e q) 0
    exacts [near_self, by omega, (near_Xi g hL hc b a ‹_›).le.trans (by rw [exo0, mul_one]), by simp [dl0.le]]
  obtain ⟨k1, k2, k3⟩ := cls_ok (cls_lt (L / 2) v) (cls_lt (L / 2) (4 + u)) (max_eq_left h ▸ (fact 1).2 _ (by omega) u hu v hv) hp
  --> k1 : ∀ e < nS, S.Rem true p e (wc (cls (L / 2) v) (cls (L / 2) (4 + u)) p e) (rhoc (cls (L / 2) v) (cls (L / 2) (4 + u)) p e) ∧ ∑ q ∈ range nM, ∑ a ∈ range nS, wc (cls (L / 2) v) (cls (L / 2) (4 + u)) p e a q ^ 2 ≤ 9 / 4
  --> k2 : √(∑ g ∈ range (nG (cls (L / 2) v)), ∑ h ∈ range (nG (cls (L / 2) v)), |gg (cls (L / 2) v) (cls (L / 2) (4 + u)) 0 p g h|) ≤ kapd (cls (L / 2) v) (cls (L / 2) (4 + u)) p
  --> k3 : ∀ g < nG (cls (L / 2) (4 + u)), |cf (cls (L / 2) (4 + u)) 4 g p| ≤ 1
  obtain ⟨y1, y2⟩ : ys (L / 2) v < 4 ∧ ys (L / 2) (ys (L / 2) v) = ys (L / 2) v ∧ cls (L / 2) (ys (L / 2) v) = cls (L / 2) v := by clear * - hv; unfold ys; /-> ⊢ (if cls (L / 2) v = cls (L / 2) 1 then 1 else v) < 4 ∧ ((if cls (L / 2) (if cls (L / 2) v = cls (L / 2) 1 then 1 else v) = cls (L / 2) 1 then 1 else if cls (L / 2) v = cls (L / 2) 1 then 1 else v) = if cls (L / 2) v = cls (L / 2) 1 then 1 else v) ∧ cls (L / 2) (if cls (L / 2) v = cls (L / 2) 1 then 1 else v) = cls (L / 2) v -/ split <;> simp [*]
  have Y h e : Near w (tid L 0 (ys (L / 2) v) 11) c h e (∑ q ∈ range nM, cf (cls (L / 2) v) 2 h q * X e q) (e0 w L 0 (ys (L / 2) v) 11) := by
    stage g (fun _ => cf (cls (L / 2) v) 2 h) (fun _ => X e) <;> stg [x1, y2]
  have P h e : Near w (tid L 0 v 12) j h e (∑ a ∈ range nS, cf (cls (L / 2) v) 1 h a * TT w (tid (L + 2) 0 v 16) j e a) (e0 w L 0 v 12) := by
    stage g (fun _ => cf (cls (L / 2) v) 1 h) (fun _ => TT w (tid (L + 2) 0 v 16) j e) <;> stg [‹v ≤ u›]
  have Q h : |TT w (tid L 0 v 13) j c h - ∑ b ∈ range nS, ∑ q ∈ range nM, kn (cls (L / 2) v) (cls (L / 2) (4 + u)) 1 b h q *
      ∑ e ∈ range (dk (L / 2 + 1)), X e q * TT w (tid (L + 2) 0 v 16) j e b| ≤ eQ w L v := by
    refine Near.le' <| SB.stage g (u := 0) (ty := 13) ⟨hL, nn, hv, rfl⟩ (fun _ _ _ _ => ⟨Y _ _, fun _ => P _ _⟩) ?_
    --> ⊢ ∑ q ∈ range (nq L 13), (if ng 13 q h = 0 then 1 else -1) * ∑ n ∈ range (nom L 0 v 13 q), (∑ q_1 ∈ range nM, cf (cls (L / 2) v) 2 (ya 13 q h 1) q_1 * X n q_1) * ∑ a ∈ range nS, cf (cls (L / 2) v) 1 (yb 13 q j c h 1) a * TT w (tid (L + 2) 0 v 16) j n a = …
    simp only [kn_eq, cm, nom, ya, yb, Nat.reduceLT, ↓reduceIte, mul_sum]; simp only [sum_mul, mul_sum, sum_comm (s := range (dk _))]
    simp only [nq, Nat.reduceLT, ↓reduceIte, sum_comm (s := range 2)]; congr! 4; ring
  have U h : Near w (tid L u v 14) c h j (∑ n ∈ range (nG (cls (L / 2) v)), cf (cls (L / 2) v * nC + cls (L / 2) (4 + u)) 3 h n * TT w (tid L 0 v 13) j c n) (e0 w L u v 14) :=
    SB.stage g ⟨hL, hu, hv, rfl⟩ (fun _ _ _ _ => ⟨(near_cf (ty := 3) nn).mask (v ≤ u), fun _ => near_self⟩) (by stg [‹v ≤ u›])
  replace U h : _ ≤ eU w L u v := (U h).le'
  --> U : ∀ (h : ℕ), |TT w (tid L u v 14) c h j - ∑ n ∈ range (nG (cls (L / 2) v)), …| ≤ eU w L u v
  have d := dl0; have u0 := (abs_nonneg _).trans (U 0); have q0 := (abs_nonneg _).trans (Q 0)
  --> d : 0 < dl;  u0 : 0 ≤ eU w L u v;  q0 : 0 ≤ eQ w L v
  refine n2_tri (fun a => ∑ b ∈ range nS, ∑ q ∈ range nM, wc (cls (L / 2) v) (cls (L / 2) (4 + u)) p b a q * ∑ e ∈ range (dk (L / 2 + 1)), X e q * TT w (tid (L + 2) 0 v 16) j e b)
    (n2_tri (fun a => ∑ h ∈ range (nG (cls (L / 2) v)), kn (cls (L / 2) v) (cls (L / 2) (4 + u)) 0 p h a * TT w (tid L 0 v 13) j c h) ?_ ?_) ?_
  --> ⊢ (n2 nS fun a => Phi w L c u v j p a - ∑ h ∈ range (nG (cls (L / 2) v)), kn (cls (L / 2) v) (cls (L / 2) (4 + u)) 0 p h a * TT w (tid L 0 v 13) j c h) ≤ …
  · simp only [kn_eq, sum_mul]; conv in ∑ _ ∈ _, _ => rw [sum_comm]
    --> ⊢ (n2 nS fun a => Phi w L c u v j p a - ∑ y ∈ range (nG (cls (L / 2) (4 + u))), ∑ x ∈ range (nG (cls (L / 2) v)), cf (cls (L / 2) (4 + u)) 5 a y * cm (fun x => cf (cls (L / 2) (4 + u)) 4 x p) (fun x_1 => cf (cls (L / 2) v * nC + cls (L / 2) (4 + u)) 3 x_1 x) y * TT w (tid L 0 v 13) j c x) ≤ …
    simp only [Phi, mul_assoc (cf ..), ← mul_sum, ← sum_sub_distrib, ← mul_sub]
    --> ⊢ (n2 nS fun a => ∑ x ∈ range (nG (cls (L / 2) (4 + u))), cf (cls (L / 2) (4 + u)) 5 a x * (cm … (fun x => TT w (tid L u v 14) c x j) x - ∑ i ∈ range (nG (cls (L / 2) v)), cm (fun x => cf (cls (L / 2) (4 + u)) 4 x p) (fun x => cf … 3 x i) x * TT w (tid L 0 v 13) j c i)) ≤ …
    refine n2_gram _ pz fun h l => ?_
    --> h : ℕ;  l : h < nG (cls (L / 2) (4 + u))
    --> ⊢ |cm … … h - ∑ i ∈ range (nG (cls (L / 2) v)), cm … … h * TT w (tid L 0 v 13) j c i| ≤ 2 * eU w L u v
    simp only [cm, sum_mul, sum_comm (t := range 2), mul_assoc, ← mul_sum, ← sum_sub_distrib, ← mul_sub]
    --> ⊢ |∑ x ∈ range 2, (if ng 13 x h = 0 then 1 else -1) * (cf (cls (L / 2) (4 + u)) 4 (sw h (x % 2) 1) p * (TT w (tid L u v 14) c (ev h x) j - ∑ i ∈ range (nG (cls (L / 2) v)), cf … 3 (ev h x) i * TT w (tid L 0 v 13) j c i))| ≤ 2 * eU w L u v
    grw [abs_sum_le_sum_abs]; simp only [abs_mul]; grw [U, k3]; /-> ⊢ ∑ x ∈ range 2, |if ng 13 x h = 0 then 1 else -1| * (1 * eU w L u v) ≤ 2 * eU w L u v -/ simp [apply_ite abs]
    --> x : ℕ;  a✝ : x ∈ range 2  ⊢ sw h (x % 2) 1 < nG (cls (L / 2) (4 + u))
    unfold sw nG d3 at *; omega
  --> ⊢ (n2 nS fun a => ∑ h ∈ range (nG (cls (L / 2) v)), kn (cls (L / 2) v) (cls (L / 2) (4 + u)) 0 p h a * TT w (tid L 0 v 13) j c h - ∑ b ∈ range nS, ∑ q ∈ range nM, … * ∑ e ∈ range (dk (L / 2 + 1)), X e q * TT w (tid (L + 2) 0 v 16) j e b) ≤ …
  · grw [← k2]; refine le_of_eq_of_le ?_ (n2_gram _ q0 fun h _ => Q h)
    --> ⊢ … = n2 nS fun a => ∑ g ∈ range (nG (cls (L / 2) v)), kn (cls (L / 2) v) (cls (L / 2) (4 + u)) 0 p g a * (TT w (tid L 0 v 13) j c g - ∑ b ∈ range nS, ∑ q ∈ range nM, kn (cls (L / 2) v) (cls (L / 2) (4 + u)) 1 b g q * ∑ e ∈ range (dk (L / 2 + 1)), X e q * TT w (tid (L + 2) 0 v 16) j e b)
    simp only [mul_sub, sum_sub_distrib, wc, sum_mul, mul_sum, sum_comm (s := range (nG _)), mul_assoc]
  --> ⊢ (n2 nS fun a => ∑ b ∈ range nS, ∑ q ∈ range nM, … * ∑ e ∈ range (dk (L / 2 + 1)), X e q * TT w (tid (L + 2) 0 v 16) j e b - ∑ b ∈ range nS, ∑ q ∈ range nM, wc (cls (L / 2) v) (cls (L / 2) (4 + u)) p b a q * …) ≤ …
  · simp only [← sum_sub_distrib, ← mul_sub, ← sub_mul]; grw [n2_sum]; gcongr with b l
    --> b : ℕ;  l : b ∈ range nS
    --> ⊢ (n2 nS fun a => ∑ x ∈ range nM, wc (cls (L / 2) v) (cls (L / 2) (4 + u)) p b a x * ∑ x_1 ∈ range (dk (L / 2 + 1)), (X x_1 x - Xi w L c x_1 x) * TT w (tid (L + 2) 0 v 16) j x_1 b) ≤ …
    have := n2_0 (dk (L / 2 + 1)) (TT w (tid (L + 2) 0 v 16) j · b)
    --> this : 0 ≤ n2 (dk (L / 2 + 1)) fun x => TT w (tid (L + 2) 0 v 16) j x b
    grw [n2_mono fun _ _ => (n2_cs ..).trans_eq (mul_comm ..), n2_mul (n2_0 ..)]
    --> ⊢ ((n2 nM fun x => …) * n2 nS fun x => n2 nM (wc (cls (L / 2) v) (cls (L / 2) (4 + u)) p b x)) ≤ …
    refine (mul_le_mul (n2_le (a := √nD * dl * n2 (dk (L / 2 + 1)) (TT w (tid (L + 2) 0 v 16) j · b)) (by simp [par]) pz fun q h => ?_) (?_ : _ ≤ (3 / 2 : ℝ)) (n2_0 ..) pz).trans (by linarith)
    --> q : ℕ;  h : q < nM
    --> ⊢ |∑ x ∈ range (dk (L / 2 + 1)), (X x q - Xi w L c x q) * TT w (tid (L + 2) 0 v 16) j x b| ≤ √↑nD * dl * …
    · grw [n2_cs, n2_mono (x2 q h), n2_const d.le]; gcongr; /-> ⊢ dk (L / 2 + 1) ≤ nD -/ exact dk_le _
    --> ⊢ (n2 nS fun x => n2 nM (wc (cls (L / 2) v) (cls (L / 2) (4 + u)) p b x)) ≤ 3 / 2
    · rw [n2]; simp only [n2_sq]; grw [sum_comm, (k1 b (mem_range.1 l)).2]; /-> ⊢ √(9 / 4) ≤ 3 / 2 -/ norm_num
lemma outer (hi : i < dd (1 + L / 2) v) : ∃ δ : ℕ → ℕ → ℝ, (∀ u < 4, ∀ h, |δ u h| ≤ eO w L u v * scl (exo (tid L u v 15) i)) ∧ n2 nS (fun a => TT w (tid L 0 v 16) i c a - (∑ J ∈ range 4, ∑ j ∈ range (dd (L / 2 + 2) J), ∑ p ∈ range nM,
    Phi w L c (max v J) J j p a * tv (tid (L / 2 + 1) v J 0) i p j + if a = 0 then mtv (L / 2) 1 v i * xi w L c 0 0 else 0) -
    ∑ u ∈ range 4, ∑ h ∈ range (nG (cls (L / 2) (4 + u))), cf (cls (L / 2) (4 + u)) 5 a h * δ u h) ≤ √nS * (eT w L v * scl (exo (tid L 0 v 16) i)) := by
  have O u (hu : u < 4) h : Near w (tid L u v 15) i c h (∑ J ∈ range 4, if max v J = u then ∑ j ∈ range (dd (L / 2 + 2) J), ∑ p ∈ range nM,
      cm (cf (cls (L / 2) (4 + max v J)) 4 · p) (TT w (tid L u J 14) c · j) h * tv (tid (L / 2 + 1) v J 0) i p j else 0) (eO w L u v) := by
    refine SB.stage g ⟨hL, hu, hv, rfl⟩ (fun q (_ : q < 8) _ _ => ⟨(near_ah g (by omega) hv (by omega : q / 2 < 4) i _ _).mask (max v (q / 2) = u), fun _ => near_self⟩)
      ((sum_flat 4 2 _).trans (sum_congr rfl fun J _ => ?_))
    --> J : ℕ;  x✝ : J ∈ range 4
    --> ⊢ ∑ j ∈ range 2, (if ng 15 (2 * J + j) h = 0 then 1 else -1) * ∑ n ∈ range (nom L u v 15 (2 * J + j)), (if max v ((2 * J + j) / 2) = u then ∑ p ∈ range nM, cf (cls (L / 2) (4 + max v ((2 * J + j) / 2))) 4 (ya 15 (2 * J + j) h 1) p * tv (tid (L / 2 + 1) v ((2 * J + j) / 2) 0) i p n else 0) * TT w (tb L u v 15 (2 * J + j)) (xb u v 15 (2 * J + j) i c h) (yb 15 (2 * J + j) i c h 1) n = …
    simp only [cm, sum_range_succ, (by omega : (2 * J + 1) / 2 = J), tb]; by_cases m : max v J = u <;> by_cases n : 1 - h % 2 = 0 <;> stg [m, n, (by omega : (2 * J + 1) / 2 = J), ev, sum_mul]
    --> m : max v J = u;  n : 1 - h % 2 = 0  ⊢ (long)
    any_goals simp only [← sum_add_distrib, ← sum_neg_distrib]; congr! 2; ring
  have E a : Near w (tid L 0 v 16) i c a (∑ u ∈ range 4, ∑ h ∈ range (nG (cls (L / 2) (4 + u))), cf (cls (L / 2) (4 + u)) 5 a h * (if v ≤ u then TT w (tid L u v 15) i c h else 0) +
      if a = 0 then mtv (L / 2) 1 v i * xi w L c 0 0 else 0) (eT w L v) := by
    stage g (fun u h => if u < 4 then if v ≤ u then cf (cls (L / 2) (4 + u)) 5 a h else 0 else if a = 0 then if h = 0 then mtv (L / 2) 1 v i else 0 else 0)
      (fun u h => if u < 4 then TT w (tid L u v 15) i c h else xi w L c 0 h)
    · intro u (h : u < 5); /-> u : ℕ;  h : u < 5  ⊢ (long) -/ interval_cases u <;> stg [ dl0.le, (near_cf _).mask, (near_mt g (by omega) one_lt_two hv hi _).mask, near_xi g hL hc]
    --> ⊢ (∑ q ∈ range (nq L 16), (if ng 16 q a = 0 then 1 else -1) * ∑ n ∈ range (nom L 0 v 16 q), (if q < 4 then if v ≤ q then cf (cls (L / 2) (4 + q)) 5 a n else 0 else if a = 0 then if n = 0 then mtv (L / 2) 1 v i else 0 else 0) * if q < 4 then TT w (tid L q v 15) i c n else xi w L c 0 n) = … + …
    · stg [sum_range_succ]
  have m (p) [Decidable p] {a b : ℝ} (h : |a| ≤ b) : |if p then a else 0| ≤ b := by grw [← h]; /-> ⊢ |if p then a else 0| ≤ |a| -/ split <;> simp
  refine ⟨_, fun u h k => m (v ≤ u) (O u h k).le, n2_all fun a => le_of_eq_of_le (congrArg abs ?_) (E a).le⟩
  --> a : ℕ  ⊢ (long)
  have m u (a : ℝ) (f : ℕ → ℝ) : (if v ≤ u then a - ∑ J ∈ range 4, if max v J = u then f J else 0 else 0) = (if v ≤ u then a else 0) - ∑ J ∈ range 4, if max v J = u then f J else 0 := by
    split; rfl; /-> h✝ : ¬v ≤ u  ⊢ 0 = 0 - ∑ J ∈ range 4, if max v J = u then f J else 0 -/ rw [sum_eq_zero fun _ _ => if_neg (by omega), sub_zero]
  simp only [m, mul_sub, sum_sub_distrib]; refine (by intros; linarith : ∀ T A B C D : ℝ, A = D → T - (A + B) - (C - D) = T - (C + B)) _ _ _ _ _ ?_
  --> ⊢ … = ∑ x ∈ range 4, ∑ x_1 ∈ range (nG (cls (L / 2) (4 + x))), cf (cls (L / 2) (4 + x)) 5 a x_1 * ∑ J ∈ range 4, if max v J = x then ∑ j ∈ range (dd (L / 2 + 2) J), ∑ p ∈ range nM, cm (fun x => cf (cls (L / 2) (4 + max v J)) 4 x p) (fun x_2 => TT w (tid L x J 14) c x_2 j) x_1 * tv (tid (L / 2 + 1) v J 0) i p j else 0
  simp only [mul_sum, sum_comm (s := range (nG _))]; rw [sum_comm]
  --> ⊢ … = ∑ y ∈ range 4, ∑ x ∈ range 4, ∑ x_1 ∈ range (nG (cls (L / 2) (4 + x))), cf (cls (L / 2) (4 + x)) 5 a x_1 * if max v y = x then ∑ j ∈ range (dd (L / 2 + 2) y), ∑ p ∈ range nM, cm (fun x => cf (cls (L / 2) (4 + max v y)) 4 x p) (fun x_2 => TT w (tid L x y 14) c x_2 j) x_1 * tv (tid (L / 2 + 1) v y 0) i p j else 0
  simp +contextual [hv, Phi, sum_mul, mul_sum, sum_comm (s := range (nG _)), mul_assoc, sum_ite_of_true]
lemma branchP (hi : i < dd (0 + L / 2) v) : |TT w (tid L 0 v 18) c 0 i - (∑ e ∈ range (dk (L / 2 + 1)), ∑ p ∈ range nM, (∑ J ∈ range 4, ∑ j ∈ range (dd (L / 2 + 1) J),
    tv (tid (L / 2) v J 0) i p j * TT w (tid (L + 2) 0 J 18) e 0 j) * Xi w L c e p + mtv (L / 2) 0 v i * xi w L c 0 0)| ≤ eP w L v := by
  let X e p := ∑ J ∈ range 4, ∑ j ∈ range (dd (L / 2 + 1) J), tv (tid (L / 2) v J 0) i p j * TT w (tid (L + 2) 0 J 18) e 0 j
  have V e p : Near w (tid L 0 v 17) i e p (X e p) (e0 w L 0 v 17) :=
    SB.stage g ⟨hL, nn, hv, rfl⟩ (fun _ _ _ _ => ⟨near_tv (ty := 0) nn, fun _ => near_self⟩) (by stg [X])
  refine (Near.le (δ := eP w L v) ?_).trans (by rw [exo0, mul_one])
  --> ⊢ Near w (tid L 0 v 18) c 0 i … (eP w L v)
  stage g (fun e p => if 0 < e then X (e - 1) p else if p = 0 then mtv (L / 2) 0 v i else 0) (fun e p => if 0 < e then Xi w L c (e - 1) p else xi w L c 0 p)
  --> ⊢ ∀ q < nq L 18, ∀ n < nom L 0 v 18 q, Near w (ta L 0 v 18 q) (xa 0 v 18 q c 0 i) (ya 18 q i 1) n (if 0 < q then X (q - 1) n else if n = 0 then mtv (L / 2) 0 v i else 0) (if q = 0 then dl else e0 w L 0 v 17) ∧ (n < d3 (desc (ta L 0 v 18 q)) → Near w (tb L 0 v 18 q) (xb 0 v 18 q c 0 i) (yb 18 q c 0 i 1) n (if 0 < q then Xi w L c (q - 1) n else xi w L c 0 n) dl)
  · have := near_mt g (by omega) two_pos hv hi
    --> this : ∀ (z : ℕ), Near w (tid (L / 2) 0 v 7) i 0 z (if z = 0 then mtv (L / 2) 0 v i else 0) dl
    have d := le_of_max_le_right ((fact 7).2.1 L hL v hv).2.1.2.2
    --> d : d3 (desc (tid L 0 v 17)) ≤ d3 (desc (tid L 0 0 9))
    rintro (_ | e) h <;> simp [nq] at h <;> stg [this, near_xi g hL hc, V]
    --> e : ℕ;  h : e < dk (L / 2 + 1)
    --> ⊢ ∀ n < nM, n < d3 (desc (tid L 0 v 17)) → Near w (tid L 0 0 9) c e n (Xi w L c e n) dl
    exacts [fun _ b h => near_Xi g hL hc ‹_› b (h.trans_le d)]
  --> ⊢ (∑ q ∈ range (nq L 18), (if ng 18 q i = 0 then 1 else -1) * ∑ n ∈ range (nom L 0 v 18 q), (if 0 < q then X (q - 1) n else if n = 0 then mtv (L / 2) 0 v i else 0) * if 0 < q then Xi w L c (q - 1) n else xi w L c 0 n) = … + mtv (L / 2) 0 v i * xi w L c 0 0
  · stg [sum_range_succ' _ (dk _), X]
end
lemma sm_rows {E : Row → ℕ → ℝ} {f : ℕ → ℕ → ℝ} (hk : k ≤ nL + 1) (h : ∀ i : Row, i.1 < 4 → i.2 < dd k i.1 → n2 nS (E i) ≤ f i.1 i.2) : S.Sm k E (∑ I ∈ range 4, ∑ i ∈ range (dd k I), sig k I i * f I i) := by
  refine S.sm_mono (S.sm_sum fun i a => S.sm_one (fun j => if i = j then 1 else 0) (h _ (mem_II.1 a).1 (mem_II.1 a).2)) ?_ ?_
  --> ⊢ ∀ i ∈ S.I k, ∀ a < S.ms, E i a = ∑ q ∈ II k, E q a * if q = i then 1 else 0
  all_goals simp +contextual [-mem_II, hk, sn, (sg0 _ _).le]
  --> ⊢ ∑ x ∈ II k, sg k x * f x.fst x.snd ≤ ∑ I ∈ range 4, ∑ i ∈ range (dd k I), sig k I i * f I i
  simp [sum_II, sgs, sum_mul, SB.sg]
lemma sm_cols {y : Row → ℕ → ℝ} (t : ℕ → ℕ) (hk : k ≤ nL + 1) (p : ∀ I, 0 ≤ f I) (h : ∀ i : Row, i.1 < 4 → i.2 < dd k i.1 → ∀ g, |y i g| ≤ f i.1 * scl (exo (t i.1) i.2)) :
    S.Sm k (fun i a => ∑ g ∈ range (nG c), cf c 5 a g * y i g) (∑ I ∈ range 4, f I * sgo k I (t I) c) := by
  refine S.sm_mono (S.sm_sum (E := fun I i a => ∑ g ∈ range (nG c), cf c 5 a g * mask I (y · g) i) fun I l => ?_) (fun i a _ _ => by simp [mask, (mem_II.1 a).1]) le_rfl
  --> I : ℕ;  l : I ∈ range 4
  --> ⊢ S.Sm k (fun i a => ∑ g ∈ range (nG c), cf c 5 a g * mask I (fun x => y x g) i) (f I * sgo k I (t I) c)
  rw [mem_range] at l; have q i := mul_nonneg (p I) (scl0 i).le
  --> l : I < 4;  q : ∀ (i : ℕ), 0 ≤ f I * scl i
  rw [sgo, min_def]; split
  --> h✝ : sgs k I (t I) * gan c ≤ √(∑ i ∈ range (dd k I), (sig k I i * scl (exo (t I) i)) ^ 2) * ga1 c
  --> ⊢ S.Sm k (fun i a => ∑ g ∈ range (nG c), cf c 5 a g * mask I (fun x => y x g) i) (f I * (sgs k I (t I) * gan c))
  · refine S.sm_mono (sm_rows (f := fun J i => (if J = I then f I * scl (exo (t I) i) else 0) * gan c) hk fun i a b =>
      n2_gram (f := fun g => mask I (y · g) i) _ (ite_nonneg (q _) le_rfl) fun g _ => ?_) (fun _ _ _ _ => rfl) (le_of_eq ?_)
    --> i : Row;  a : i.fst < 4;  b : i.snd < dd k i.fst;  g : ℕ;  x✝ : g < nG c
    --> ⊢ |mask I (fun x => y x g) i| ≤ if i.fst = I then f I * scl (exo (t I) i.snd) else 0
    · unfold mask; split; subst I; exact h i a b g; /-> h✝ : ¬i.fst = I  ⊢ |0| ≤ 0 -/ simp
    --> ⊢ ∑ I_1 ∈ range 4, ∑ i ∈ range (dd k I_1), sig k I_1 i * ((if I_1 = I then f I * scl (exo (t I) i) else 0) * gan c) = f I * (sgs k I (t I) * gan c)
    simp [l, sgs, sum_mul, mul_sum]; congr! 1; /-> a✝ : x✝ ∈ range (dd k I)  ⊢ sig k I x✝ * (f I * scl (exo (t I) x✝) * gan c) = f I * (sig k I x✝ * scl (exo (t I) x✝) * gan c) -/ ring
  --> h✝ : ¬sgs k I (t I) * gan c ≤ √(∑ i ∈ range (dd k I), (sig k I i * scl (exo (t I) i)) ^ 2) * ga1 c
  --> ⊢ S.Sm k … (f I * (√(∑ i ∈ range (dd k I), (sig k I i * scl (exo (t I) i)) ^ 2) * ga1 c))
  refine S.sm_mono (S.sm_sum fun g _ => S.sm_one (f := (cf c 5 · g)) (mask I (y · g)) le_rfl) (fun _ _ _ _ => rfl) ?_
  --> ⊢ (∑ q ∈ range (nG c), S.sn k (mask I fun x => y x q) * n2 S.ms fun x => cf c 5 x q) ≤ f I * …
  rw [← mul_assoc, ga1, mul_sum, ← n2, ← n2_mul (p I)]; refine sum_le_sum fun g _ => mul_le_mul_of_nonneg_right ?_ (n2_0 ..)
  --> g : ℕ;  x✝ : g ∈ range (nG c)
  --> ⊢ S.sn k (mask I fun x => y x g) ≤ n2 (dd k I) fun c => f I * (sig k I c * scl (exo (t I) c))
  refine le_of_eq_of_le (by simp [sn, n2, mask, hk, sum_II, l, SB.sg]) (n2_mono (f := fun i => sig k I i * y ⟨I, i⟩ g) fun i a => ?_)
  --> i : ℕ;  a : i < dd k I  ⊢ |sig k I i * y ⟨I, i⟩ g| ≤ f I * (sig k I i * scl (exo (t I) i))
  rw [mul_left_comm]; /-> ⊢ |sig k I i * y ⟨I, i⟩ g| ≤ sig k I i * (f I * scl (exo (t I) i)) -/ exact norm_mul_le_of_le (α := ℝ) (abs_of_pos (sg0 k ⟨I, i⟩)).le (h _ l a g)
def TS (s : Fin 2) : Sweep W G where
  E k y := EE (unp y) (2 * k + s); p k := rb (2 * k + s) * 16777216
  err k y := √(dk k) * ∑ z ∈ range 5, ∑ I ∈ range 4, rc (unp y) z (2 * k + s) k I + ∑ J ∈ range 4, ∑ j ∈ range (dd (k + 2) J), ∑ a ∈ range nS, prc (ro (k + 2) J + j) a * n2 (dk (k + 1)) (TT (unp y) (tid (2 * k + s + 2) 0 J 16) j · a)
  inc k (h : k < nL) := ⟨by have := ((fact 7).2.1 (2 * k + s) (by omega) 0 nn).2.2.2; grind, (fact 4).2.2.2.2.2 k h⟩
  dep k (h : k ≤ nL) x y a := by
    --> ⊢ EE (unp x) (2 * k + ↑s) = EE (unp y) (2 * k + ↑s)
    ext c b i; refine ite_congr rfl (fun l => ?_) fun _ => rfl
    --> b : Bool;  i : Row;  l : i.fst < 4
    --> ⊢ (if b = true then TT (unp x) (tid (2 * k + ↑s) 0 i.fst 16) i.snd c x✝ else if x✝ = 0 then TT (unp x) (tid (2 * k + ↑s) 0 i.fst 18) c 0 i.snd else 0) = if b = true then TT (unp y) (tid (2 * k + ↑s) 0 i.fst 16) i.snd c x✝ else if x✝ = 0 then TT (unp y) (tid (2 * k + ↑s) 0 i.fst 18) c 0 i.snd else 0
    have := (fact 7).2.2.1 (2 * k + s) (by omega) _ l
    --> this : ∀ b < 2, d1 (desc (tid (2 * k + ↑s) 0 i.fst (16 + 2 * b))) = 0 ∨ dend (desc (tid (2 * k + ↑s) 0 i.fst (16 + 2 * b))) ≤ rb (2 * k + ↑s)
    rw [@TT_dep (unp x) (unp y) _ _ _ a (this 0 nn), @TT_dep (unp x) (unp y) (tid _ _ _ 18) _ _ a (this 1 nn)]
  site k (h : k < nL) y (g : Good _) := by
    have hL : 2 * k + s < 2 * nL := by omega
    obtain ⟨e, e1, e2, e3, e4⟩ : (2 * k + s) / 2 = k ∧ 2 * (k + 1) + s = 2 * k + s + 2 ∧ sh true k = k + 1 ∧ sh false k = k ∧ k ≤ nL + 1 := by simp [sh]; /-> ⊢ (2 * k + ↑s) / 2 = k ∧ 2 * (k + 1) + ↑s = 2 * k + ↑s + 2 ∧ 1 + k = k + 1 ∧ k ≤ nL + 1 -/ omega
    have I {u v c p} := @inner _ _ u v c p _ g hL; have O {v c i} := @outer _ _ v c i _ g hL; have P {v c i} := @branchP _ _ v c i _ g hL
    simp only [e, add_comm 1 k, show part (unp y) = y from rfl, zero_add, Xi, xi] at I O P
    --> P : ∀ {v c i : ℕ}, c < dk k → v < 4 → i < dd k v → |TT (unp y) (tid (2 * k + ↑s) 0 v 18) c 0 i - (∑ x ∈ range (dk (k + 1)), ∑ x_1 ∈ range nM, (∑ x_2 ∈ range 4, ∑ x_3 ∈ range (dd (k + 1) x_2), tv (tid k v x_2 0) i x_1 x_3 * TT (unp y) (tid (2 * k + ↑s + 2) 0 x_2 18) x 0 x_3) * G.Xi k (rb (2 * k + ↑s + 2) * 16777216) y c x x_1 + mtv k 0 v i * G.xi k (rb (2 * k + ↑s + 2) * 16777216) y c 0 0)| ≤ eP (unp y) (2 * k + ↑s) v
    --> ⊢ (long)
    let N (j : Row) a := n2 (dk (k + 1)) (TT (unp y) (tid (2 * k + s + 2) 0 j.1 16) j.2 · a)
    have m J (hJ : J < 4) j (hj : j < dd (k + 2) J) p I (hI : I < 4) : S.sn (k + 1) (mask I (AA (k + 1) · p ⟨J, j⟩)) = imp (ro (k + 2) J + j) p I := by
      simp [imp, rs_ro (by omega) hJ hj, impf, sn, mask, AA, h, h.le, sum_II, hI, SB.sg]
      --> ⊢ √(∑ x ∈ range (dd (k + 1) I), (sig (k + 1) I x * tv (tid (k + 1) I J 0) x p j) ^ 2) = if d2 (desc (tid (k + 1) I J 0)) ≤ p then 0 else √(∑ x ∈ range (dd (k + 1) I), ((↑(raw (tid (k + 1) I J 0) x p j) - rH) * sgx (ro (k + 1) I + x) J) ^ 2)
      split_ifs with c; /-> c : d2 (desc (tid (k + 1) I J 0)) ≤ p  ⊢ √(∑ x ∈ range (dd (k + 1) I), (sig (k + 1) I x * tv (tid (k + 1) I J 0) x p j) ^ 2) = 0 -/ simp [tv0, In, c.not_gt]
      --> c : ¬d2 (desc (tid (k + 1) I J 0)) ≤ p
      --> ⊢ √(∑ x ∈ range (dd (k + 1) I), (sig (k + 1) I x * tv (tid (k + 1) I J 0) x p j) ^ 2) = √(∑ x ∈ range (dd (k + 1) I), ((↑(raw (tid (k + 1) I J 0) x p j) - rH) * sgx (ro (k + 1) I + x) J) ^ 2)
      congr! 3 with i l; simp only [sgx, rs_ro (by omega) hI (mem_range.1 l), tv_eq, sig, Nat.add_sub_cancel_left]; /-> l : i ∈ range (dd (k + 1) I)  ⊢ sgr (ro (k + 1) I + i) * ((↑(raw (tid (k + 1) I J 0) i p j) - rH) * (un * scl (exo (tid (k + 1) I J 0) i))) = (↑(raw (tid (k + 1) I J 0) i p j) - rH) * (sgr (ro (k + 1) I + i) * (un * scl (exo (tid (k + 1) I J 0) i))) -/ ring
    refine ⟨fun b => if b then ∑ z ∈ range 4, ∑ I ∈ range 4, rc (unp y) z (2 * k + s) k I + ∑ j ∈ II (k + 2), ∑ p ∈ range nM, ∑ I ∈ range 4, imp (ro (k + 2) j.1 + j.2) p I *
      ∑ a ∈ range nS, 12 * (√nD * dl * N j a) else ∑ I ∈ range 4, rc (unp y) 4 (2 * k + s) k I, fun c hc b => ?_, ?_⟩
    --> hc : c < G.dk k;  b : Bool
    --> ⊢ S.Sm (sh b k) (fun i a => EE (unp y) (2 * k + ↑s) c b i a - ideal W G k (rb (2 * (k + 1) + ↑s) * 16777216) y c (EE (unp y) (2 * (k + 1) + ↑s)) b i a) ((fun b => if b = true then ∑ z ∈ range 4, ∑ I ∈ range 4, rc (unp y) z (2 * k + ↑s) k I + ∑ j ∈ II (k + 2), ∑ p ∈ range nM, ∑ I ∈ range 4, imp (ro (k + 2) j.fst + j.snd) p I * ∑ a ∈ range nS, 12 * (√↑nD * dl * N j a) else ∑ I ∈ range 4, rc (unp y) 4 (2 * k + ↑s) k I) b)
    · cases b <;> simp only [ideal, pull, e1, e2, e3]
      --> b : ℝ  ⊢ (long)
      · refine S.sm_mono (sm_rows (f := fun I _ => eP (unp y) (2 * k + s) I) e4 fun i hv hi => ?_) (fun _ _ _ _ => rfl) (sum_le_sum fun I h => ?_); swap
        --> I : ℕ;  h : I ∈ range 4
        --> ⊢ ∑ i ∈ range (dd k I), sig k I i * eP (unp y) (2 * k + ↑s) I ≤ rc (unp y) 4 (2 * k + ↑s) k I
        rw [mem_range] at h; /-> h : I < 4 -/ simp (disch := omega) [rc, sgs, exo0, sum_mul]
        --> i : Row;  hv : i.fst < 4;  hi : i.snd < dd k i.fst  ⊢ (long)
        rw [n2, sum_eq_single_of_mem 0 (by simp [par]) (by simp +contextual [EE]), Real.sqrt_sq_eq_abs]
        convert P hc hv hi using 3 <;> simp +contextual [EE, hv, par, AA, MM, mtv, h.le, e4, sum_II, sum_ite_of_true]
        rw [add_comm]; congr 1 <;> simp only [mul_comm] <;> rfl
      --> b : ℝ  ⊢ (long)
      replace O (i : Row) := @O i.1 c i.2 hc; choose! δ O' O using O
      --> δ : Row → ℕ → ℕ → ℝ
      --> O' : ∀ (i : Row), i.fst < 4 → i.snd < dd (k + 1) i.fst → ∀ u < 4, ∀ (h : ℕ), |δ i u h| ≤ eO (unp y) (2 * k + ↑s) u i.fst * scl (exo (tid (2 * k + ↑s) u i.fst 15) i.snd)
      --> ⊢ (long)
      refine S.sm_mono (S.sm_add (S.sm_add (sm_rows (f := fun I i => √nS * (eT (unp y) (2 * k + s) I * scl (exo (tid (2 * k + s) 0 I 16) i))) (by omega) O)
        (S.sm_sum fun u l => sm_cols (c := cls k (4 + u)) (f := eO (unp y) (2 * k + s) u) (tid (2 * k + s) u · 15) (by omega) (fun _ => je0) fun i a b => O' i a b u (mem_range.1 l)))
        (S.sm_sum (s := II (k + 2)) fun j hj => S.sm_sum fun p hp => S.sm_sum (s := range 4) fun v hv => S.sm_one (mask v (AA (k + 1) · p j))
        (I hc (mem_II.1 hj).1 (max_lt (mem_range.1 hv) (mem_II.1 hj).1) (le_max_right ..) (mem_range.1 hp) j.2))) (fun i hi a _ => ?_) ?_ <;> clear I O P
      --> i : Row;  hi : i ∈ S.I (k + 1);  a : ℕ;  x✝ : a < S.ms  ⊢ (long)
      · replace hi := (mem_II.1 hi).1
        --> hi : i.fst < 4  ⊢ (long)
        simp +contextual [-mem_range, mem_range.1, mem_range.2 hi, Nat.mod_eq_of_lt, EE, hi, mask, AA, MM, mtv, h, h.le, sum_II, sub_mul, sum_mul, mul_sum, sum_comm (s := range (dk _))]
        refine (by intros; linarith : ∀ T A B C D E : ℝ, A = C → B = E → T - (A + B) = T - (D + C) + (D - E)) _ _ _ _ _ _ (by rw [mul_comm, add_comm 1]) ?_
        simp only [sum_comm (s := range nS)]; iterate 3 rw [sum_comm]; refine sum_congr rfl fun _ _ => ?_
        --> x✝⁴ : x✝⁵ ∈ range 4;  x✝² : x✝³ ∈ range (dd (k + 2) x✝⁵);  x✝ : x✝¹ ∈ range nM  ⊢ (long)
        congr! 3; /-> x✝⁷ : x✝⁸ ∈ range 4;  x✝⁵ : x✝⁶ ∈ range (dd (k + 2) x✝⁸);  x✝³ : x✝⁴ ∈ range nM;  a✝² : x✝² ∈ range nM;  a✝¹ : x✝¹ ∈ range (dk (k + 1));  a✝ : x✝ ∈ range nS  ⊢ (long) -/ ring
      · simp +contextual only [sum_II, m, mem_range.1, if_true, mul_add (imp ..), sum_add_distrib, ← add_assoc, add_le_add_iff_right, N]
        iterate 4 rw [sum_range_succ fun z => ∑ I ∈ range 4, rc _ z _ k I]
        simp [rc, sgs, imk, mul_add (sig ..), sum_add_distrib, sum_mul, mul_sum, sum_comm (s := range (dd _ _)) (t := range 4), sum_comm (s := range nM) (t := range 4)]
        apply le_of_eq; congr 1; congr 1; congr 1; rotate_left 2; /-> ⊢ ∑ x ∈ range 4, ∑ y_1 ∈ range 4, ∑ x_1 ∈ range (dd (k + 2) x), ∑ x_2 ∈ range nM, imp (ro (k + 2) x + x_1) x_2 y_1 * (2 * eU (unp y) (2 * k + ↑s) (max y_1 x) x * gan (cls k (4 + max y_1 x))) = ∑ x ∈ range 4, ∑ x_1 ∈ range 4, ∑ x_2 ∈ range (dd (k + 2) x_1), ∑ i ∈ range nM, imp (ro (k + 2) x_1 + x_2) i x * (2 * gan (cls k (4 + max x x_1))) * eU (unp y) (2 * k + ↑s) (max x x_1) x_1 -/ iterate 2 rw [sum_comm]; congr! 4; ring
        --> ⊢ ∑ I ∈ range 4, ∑ i ∈ range (dd (k + 1) I), sig (k + 1) I i * (√↑nS * (eT (unp y) (2 * k + ↑s) I * scl (exo (tid (2 * k + ↑s) 0 I 16) i))) = ∑ x ∈ range 4, ∑ i ∈ range (dd (k + 1) x), sig (k + 1) x i * scl (exo (tid (2 * k + ↑s) 0 x 16) i) * (√↑nS * eT (unp y) (2 * k + ↑s) x)
        congr! 2; ring; /-> ⊢ ∑ q ∈ range 4, ∑ I ∈ range 4, eO (unp y) (2 * k + ↑s) q I * sgo (k + 1) I (tid (2 * k + ↑s) q I 15) (cls k (4 + q)) = ∑ x ∈ range 4, ∑ u ∈ range 4, eO (unp y) (2 * k + ↑s) u x * sgo (k + 1) x (tid (2 * k + ↑s) u x 15) (cls k (4 + u)) -/ exact sum_comm
    clear I O P
    have f J (hJ : J < 4) j (hj : j < dd (k + 2) J) a I c o : prf (ro (k + 2) J + j) a I c o = ∑ p ∈ range nM, imp (ro (k + 2) J + j) p I * (rhoc c o p a + rho0) := by
      simp only [prf, ims, add_sub_cancel_right, mul_add, sum_add_distrib, sum_mul]; congr 1
      --> ⊢ ∑ p ∈ range (min nM (d2 (desc (tid (rs (ro (k + 2) J + j) / 4 - 1) I (rs (ro (k + 2) J + j) % 4) 0)))), imp (ro (k + 2) J + j) p I * rhoc c o p a = ∑ p ∈ range nM, imp (ro (k + 2) J + j) p I * rhoc c o p a
      refine sum_subset (range_mono inf_le_left) fun p a b => ?_; /-> a : p ∈ range nM;  b : p ∉ range (min nM (d2 (desc (tid (rs (ro (k + 2) J + j) / 4 - 1) I (rs (ro (k + 2) J + j) % 4) 0))))  ⊢ imp (ro (k + 2) J + j) p I * rhoc c o p a✝ = 0 -/ rw [imp, impf, if_pos (by simpa [mem_range.1 a] using b), zero_mul]
    rw [sum_range_succ _ 4]; generalize ∑ I ∈ range 4, rc _ 4 _ k I = rP
    --> rP : ℝ  ⊢ (long)
    simp +contextual [-mem_range, trunc, price, e2, h, sum_II, m, mem_range.1, f, prc, rs_ro, sum_comm (s := range nS), add_right_comm _ _ rP, mul_add _ (_ + rP), add_assoc (√_ * _),
      Nat.mod_eq_of_lt, sum_comm (s := range 4) (t := range nM)]
    simp only [mul_sum, sum_mul, sum_comm (s := range nS), ← sum_add_distrib]; gcongr with J _ j _ p _ I _ a
    --> J : ℕ;  a✝⁴ : J ∈ range 4;  a✝³ : j ∈ range (dd (k + 2) J);  a✝² : p ∈ range nM;  I : ℕ
    --> a✝¹ : I ∈ range 4;  a : ℕ;  a✝ : a ∈ range nS
    --> ⊢ (√↑(dk k) * (imp (ro (k + 2) J + j) p I * (12 * (√↑nD * dl * N ⟨J, j⟩ a))) + imp (ro (k + 2) J + j) p I * rhoc (cls k J) (cls k (4 + max I J)) p a * n2 (dk (k + 1)) fun x => EE (unp y) (2 * (k + 1) + ↑s) x true ⟨J, j⟩ a) ≤ imp (ro (k + 2) J + j) p I * (rhoc (cls k J) (cls k (4 + max I J)) p a + rho0) * n2 (dk (k + 1)) fun x => TT (unp y) (tid (2 * k + ↑s + 2) 0 J 16) j x a
    have := dl0; grw [show dk k ≤ nD from dk_le _, rho0]
    --> this : 0 < dl  ⊢ (√↑nD * … + …) ≤ imp (ro (k + 2) J + j) p I * (… + ↑nD * (12 * dl)) * …
    · simp only [EE, e1, mem_range.1 ‹J ∈ _›, if_true]; /-> ⊢ (… + … * …) ≤ imp (ro (k + 2) J + j) p I * (rhoc (cls k J) (cls k (4 + max I J)) p a + ↑nD * (12 * dl)) * n2 (dk (k + 1)) fun x => TT (unp y) (tid (2 * k + ↑s + 2) 0 J 16) j x a -/ linear_combination 12 * dl * imp (ro (k + 2) J + j) p I * n2 (dk (k + 1)) (TT (unp y) (tid (2 * k + s + 2) 0 J 16) j · a) * Real.sq_sqrt nD.cast_nonneg
    --> this : 0 < dl  ⊢ 0 ≤ imp (ro (k + 2) J + j) p I * (12 * (√↑nD * dl * N ⟨J, j⟩ a))
    · unfold imp impf N n2; simp only [add_sub_cancel_right]; positivity

end SB
end
end

section -- S.Final

open MeasureTheory ProbabilityTheory Finset Function
open Real (exp)
open MeasureTheory.Measure (infinitePi) set_option autoImplicit false set_option maxHeartbeats 400000
open scoped NNReal ENNReal RealInnerProductSpace
noncomputable section
namespace SB
open Numerics Chance Sys
variable {w : Draw} {v s : ℕ} {M N : ℕ → ℕ → ℝ} {r δ : ℝ}
def Op (M : ℕ → ℕ → ℝ) (r : ℝ) := ∀ z, n2 nD z ≤ 1 → n2 nD (fun e => ∑ c ∈ range nD, z c * M c e) ≤ r
lemma op_hs (M) : Op M √(∑ e ∈ range nD, ∑ c ∈ range nD, M c e ^ 2) := fun z h => by
  --> ⊢ (n2 nD fun e => ∑ c ∈ range nD, z c * M c e) ≤ √(∑ e ∈ range nD, ∑ c ∈ range nD, M c e ^ 2)
  grw [n2_mono fun _ _ => (n2_cs ..).trans (mul_le_of_le_one_left (n2_0 ..) h), n2]; /-> ⊢ √(∑ c ∈ range nD, (n2 nD fun c_1 => M c_1 c) ^ 2) ≤ √(∑ e ∈ range nD, ∑ c ∈ range nD, M c e ^ 2) -/ simp only [n2_sq, le_rfl]
lemma Op.quad (h : Op M r) {z} (k : n2 nD z ≤ 1) : ∑ e ∈ range nD, z e * ∑ c ∈ range nD, z c * M c e ≤ r :=
  le_of_abs_le ((n2_cs ..).trans ((mul_le_of_le_one_left (n2_0 ..) k).trans (h z k)))
lemma Op.sqr (h : Op (fun c e => ∑ t ∈ range nD, M c t * M e t) r) : Op M √r := fun z k => Real.sqrt_le_sqrt <| le_of_eq_of_le (by
  --> ⊢ ∑ c ∈ range nD, (fun e => ∑ c ∈ range nD, z c * M c e) c ^ 2 = ∑ e ∈ range nD, z e * ∑ c ∈ range nD, z c * ∑ t ∈ range nD, M c t * M e t
  simp only [sq, mul_sum]; simp only [sum_mul]; rw [sum_comm]; congr! 1; rw [sum_comm]; congr! 2; ring) (h.quad k)
lemma Op.near (h : Op N r) (k : ∀ c e, |M c e - N c e| ≤ δ) : Op M (r + nD * δ) := fun z a => by
  --> ⊢ (n2 nD fun e => ∑ c ∈ range nD, z c * M c e) ≤ r + ↑nD * δ
  have p := (abs_nonneg _).trans (k 0 0)
  --> p : 0 ≤ δ
  have := op_hs (fun c e => M c e - N c e) z a; simp only [← sq_abs (_ - _ : ℝ)] at this; grw [k] at this
  --> this : (n2 nD fun e => ∑ x ∈ range nD, z x * (M x e - N x e)) ≤ √(∑ x ∈ range nD, ∑ x ∈ range nD, δ ^ 2)
  simp [← mul_assoc, p, mul_sub] at this; grw [← h z a, ← this, ← n2_add]; /-> this : (n2 nD fun e => ∑ x ∈ range nD, z x * M x e - ∑ x ∈ range nD, z x * N x e) ≤ ↑nD * δ  ⊢ … ≤ n2 nD fun c => ∑ c_1 ∈ range nD, z c_1 * N c_1 c + (∑ x ∈ range nD, z x * M x c - ∑ x ∈ range nD, z x * N x c) -/ simp
def ep (w s I i c) := TT w (tid s 0 I 18) c 0 i * co 0 0 0
def eX (w L I) := je w L 0 I 19 (fun _ => 0) fun q => epk (desc (tid L 0 q 10))
def eC (w I) := je w 0 0 I 20 (fun _ => epk (desc (tid 0 0 I 8)) + dl) fun _ => eX w 0 I
def eM (w s I) := je w s 0 I 21 (fun _ => epk (desc (tid (1 - s) 0 I 22)) + eX w (1 - s) I) fun _ => if s = 0 then eC w I else eX w 0 I
def eMM (w s) := ∑ I ∈ range 4, ∑ i ∈ range (dd 0 I), |cw s I i| * (|cv s| * eM w s I)
variable [Fact Facts]
lemma centre (g : Good w) (hs : s < 2) (c e) : |(if s = 0 then S.BB (S.uE (EE w 1 e)) (S.uE (EE w 0 c)) else S.Gm (EE w 0 e) (EE w 0 c)) -
    ∑ I ∈ range 4, ∑ i ∈ range (dd 0 I), cw s I i * (cv s * TT w (tid s 0 I 21) i c e + ep w (1 - s) I i e * ep w 0 I i c)| ≤ eMM w s := by
  have : 0 < nL := by simp [par]
  let X s i c z := S.XE (EE w s c) i (z / nS) (z % nS)
  have x {s v} (hs : s < 2) (hv : v < 4) i c z : Near w (tid s 0 v 19) i c z (X s ⟨v, i⟩ c z) (eX w s v) :=
    SB.stage g ⟨by omega, nn, hv, if_pos (by omega)⟩ (fun _ h _ _ => ⟨near_tv (ty := 0) nn, fun _ => (near_cp g hs h ..).1⟩) (by stg [X, XE, sum_II, AA, EE, sum_ite_of_true])
  have x' {s v} (hs : s < 2) (hv : v < 4) i c z : Near w (tid s 0 v 22) i c z (X s ⟨v, i⟩ c z) (epk (desc (tid s 0 v 22)) + eX w s v) := by
    have a := (near_cp g hs hv i c z).2.1; obtain ⟨b, d⟩ := x hs hv i c z; have := ((fact 7).2.2.2.1 s hs v hv).2
    --> a : |dec (GG w (tid s 0 v 22) i c z) - TT w (tid s 0 v 19) i c z / scl (exo (tid s 0 v 22) i)| ≤ epk (desc (tid s 0 v 22))
    --> b : |dec (GG w (tid s 0 v 19) i c z) - X s ⟨v, i⟩ c z / scl (exo (tid s 0 v 19) i)| ≤ eX w s v
    --> d : ¬In (desc (tid s 0 v 19)) i c z → X s ⟨v, i⟩ c z = 0
    --> this : (d1 (desc (tid s 0 v 19)) ≤ d1 (desc (tid s 0 v 22)) ∧ d2 (desc (tid s 0 v 19)) ≤ d2 (desc (tid s 0 v 22)) ∧ d3 (desc (tid s 0 v 19)) ≤ d3 (desc (tid s 0 v 22))) ∧ d3 (desc (tid 1 0 v 22)) ≤ d1 (desc (tid 0 0 v 8)) ∧ 1 ≤ d2 (desc (tid 0 0 v 8)) ∧ d3 (desc (tid 0 0 v 19)) ≤ d3 (desc (tid 0 0 v 8))
    refine ⟨?_, fun _ => d (by omega)⟩; grw [← a, ← b, TT, exo0, exo0]; /-> ⊢ |dec (GG w (tid s 0 v 22) i c z) - X s ⟨v, i⟩ c z / 1| ≤ |dec (GG w (tid s 0 v 22) i c z) - dec (GG w (tid s 0 v 19) i c z) * 1 / 1| + |dec (GG w (tid s 0 v 19) i c z) - X s ⟨v, i⟩ c z / 1| -/ simp [abs_sub_le]
  have y {v} (hv : v < 4) i z (a : z < nM * nS) (b : z < d3 (desc (tid 1 0 v 22))) :
      Near w (tid 0 0 v 20) i c z (∑ n ∈ range (nM * nS), ccc z n * X 0 ⟨v, i⟩ c n) (eC w v) := by
    have := ((fact 7).2.2.2.1 0 nn v hv).2.2
    --> this : d3 (desc (tid 1 0 v 22)) ≤ d1 (desc (tid 0 0 v 8)) ∧ 1 ≤ d2 (desc (tid 0 0 v 8)) ∧ d3 (desc (tid 0 0 v 19)) ≤ d3 (desc (tid 0 0 v 8))
    stage g (fun _ n => if n < d3 (desc (tid 0 0 v 19)) then ccc z n else TT w (tid 0 0 v 8) z 0 n) (fun _ => X 0 ⟨v, i⟩ c) <;> stg [x two_pos hv]
    --> ⊢ ∀ n < nM * nS, Near w (tid 0 0 v 8) z 0 n (if n < d3 (desc (tid 0 0 v 19)) then ccc z n else TT w (tid 0 0 v 8) z 0 n) (epk (desc (tid 0 0 v 8)) + dl)
    · intro n _; split; exact near_cc g hv (by omega); /-> n : ℕ;  a✝ : n < nM * nS;  h✝ : ¬n < d3 (desc (tid 0 0 v 19))  ⊢ Near w (tid 0 0 v 8) z 0 n (TT w (tid 0 0 v 8) z 0 n) (epk (desc (tid 0 0 v 8)) + dl) -/ exact near_self (by have := dl0; unfold epk; /-> this : 0 < dl  ⊢ 0 ≤ ↑(dp (desc (tid 0 0 v 8))) / 1073741824 + dl -/ positivity)
    --> ⊢ (∑ x ∈ range (nM * nS), if x < d3 (desc (tid 0 0 v 19)) then ccc z x * X 0 ⟨v, i⟩ c x else TT w (tid 0 0 v 8) z 0 x * X 0 ⟨v, i⟩ c x) = ∑ n ∈ range (nM * nS), ccc z n * X 0 ⟨v, i⟩ c n
    · congr! 1 with n; split; rfl; /-> n : ℕ;  a✝ : n ∈ range (nM * nS);  h✝ : ¬n < d3 (desc (tid 0 0 v 19))  ⊢ TT w (tid 0 0 v 8) z 0 n * X 0 ⟨v, i⟩ c n = ccc z n * X 0 ⟨v, i⟩ c n -/ simp [(x two_pos hv i c n).2 (by omega)]
  have u {v} (hv : v < 4) s i c : ub (S.uE (EE w s c)) ⟨v, i⟩ = ep w s v i c := by simp [ub, uE, EE, hv, par, ff0, ep]
  have f (F : ℕ → ℕ → ℕ → ℝ) : ∑ z ∈ range (nM * nS), F z (z / nS) (z % nS) = ∑ p ∈ range nM, ∑ a ∈ range nS, F (nS * p + a) p a := by
    rw [mul_comm, sum_flat]; /-> ⊢ ∑ t ∈ range nM, ∑ j ∈ range nS, F (nS * t + j) ((nS * t + j) / nS) ((nS * t + j) % nS) = … -/ congr! 3 with _ _ _ h _ _ _ h <;> simp [Nat.mul_add_div, par, mem_range.1 h, Nat.mod_eq_of_lt]
  have k (m : Row → ℝ) (h : ∀ v < 4, ∀ i, Near w (tid s 0 v 21) i c e (m ⟨v, i⟩) (eM w s v)) {r}
      (k : r = ∑ I ∈ range 4, ∑ i ∈ range (dd 0 I), cw s I i * (cv s * m ⟨I, i⟩ + ep w (1 - s) I i e * ep w 0 I i c)) :
      |r - ∑ I ∈ range 4, ∑ i ∈ range (dd 0 I), cw s I i * (cv s * TT w (tid s 0 I 21) i c e + ep w (1 - s) I i e * ep w 0 I i c)| ≤ eMM w s := by
    simp only [k, ← sum_sub_distrib, ← mul_sub, add_sub_add_right_eq_sub]
    --> ⊢ |∑ x ∈ range 4, ∑ x_1 ∈ range (dd 0 x), cw s x x_1 * (cv s * (m ⟨x, x_1⟩ - TT w (tid s 0 x 21) x_1 c e))| ≤ eMM w s
    refine norm_sum_le_of_le (E := ℝ) _ fun v a => norm_sum_le_of_le _ fun i _ => ?_
    --> v : ℕ;  a : v ∈ range 4;  i : ℕ;  x✝ : i ∈ range (dd 0 v)
    --> ⊢ ‖cw s v i * (cv s * (m ⟨v, i⟩ - TT w (tid s 0 v 21) i c e))‖ ≤ |cw s v i| * (|cv s| * eM w s v)
    rw [mem_range] at a; have := (h v a i).le; rw [exo0, mul_one] at this; grw [← this, abs_sub_comm]; /-> a : v < 4;  this : |TT w (tid s 0 v 21) i c e - m ⟨v, i⟩| ≤ eM w s v  ⊢ … ≤ |cw s v i| * (|cv s| * |m ⟨v, i⟩ - TT w (tid s 0 v 21) i c e|) -/ simp
  interval_cases s
  --> hs : 0 < 2
  --> k : ∀ (m : Row → ℝ), (∀ v < 4, ∀ (i : ℕ), Near w (tid 0 0 v 21) i c e (m ⟨v, i⟩) (eM w 0 v)) → ∀ {r : ℝ}, r = ∑ I ∈ range 4, ∑ i ∈ range (dd 0 I), cw 0 I i * (cv 0 * m ⟨I, i⟩ + ep w (1 - 0) I i e * ep w 0 I i c) → |r - ∑ I ∈ range 4, ∑ i ∈ range (dd 0 I), cw 0 I i * (cv 0 * TT w (tid 0 0 I 21) i c e + ep w (1 - 0) I i e * ep w 0 I i c)| ≤ eMM w 0
  --> ⊢ |(if 0 = 0 then … else S.Gm (EE w 0 e) (EE w 0 c)) - ∑ I ∈ range 4, ∑ i ∈ range (dd 0 I), cw 0 I i * (cv 0 * TT w (tid 0 0 I 21) i c e + ep w (1 - 0) I i e * ep w 0 I i c)| ≤ eMM w 0
  · refine k (fun i => ∑ z ∈ range (nM * nS), X 1 i e z * ∑ n ∈ range (nM * nS), ccc z n * X 0 i c n) (fun v hv i =>
      SB.stage g ⟨by omega, nn, hv, rfl⟩ (fun _ _ _ a => ⟨x' one_lt_two hv .., y hv _ _ a⟩) (by stg [])) ?_
    --> ⊢ … = ∑ I ∈ range 4, ∑ i ∈ range (dd 0 I), cw 0 I i * (cv 0 * ∑ z ∈ range (nM * nS), X 1 ⟨I, i⟩ e z * ∑ n ∈ range (nM * nS), ccc z n * X 0 ⟨I, i⟩ c n + ep w (1 - 0) I i e * ep w 0 I i c)
    have l E E' i : Cf (S.Xf (S.uE E) i) (S.Xf (S.uE E') i) = 4 * ∑ z ∈ range (nM * nS), S.XE E i (z / nS) (z % nS) *
        ∑ n ∈ range (nM * nS), ccc z n * S.XE E' i (n / nS) (n % nS) := by
      have a E : S.Xf (S.uE E) i = fun x s => ∑ z ∈ range (nM * nS), S.XE E i (z / nS) (z % nS) * (ff 0 (z % nS) s * ff 1 (z / nS) x) := by
        ext x s; rw [f fun _ p a => S.XE E i p a * (ff 0 a s * ff 1 p x)]; /-> x s : ℝ≥0  ⊢ S.Xf (S.uE E) i x s = ∑ p ∈ range nM, ∑ a ∈ range nS, S.XE E i p a * (ff 0 a s * ff 1 p x) -/ simp only [Xf_uE, sum_mul, mul_assoc]
      have b z n := ccc_eq (z / nS) (z % nS) (n / nS) (n % nS) (Nat.mod_lt _ W.ms0) (Nat.mod_lt _ W.ms0)
      --> b : ∀ (z n : ℕ), (Cf (fun x s => ff 0 (z % nS) s * ff 1 (z / nS) x) fun x s => ff 0 (n % nS) s * ff 1 (n / nS) x) = 4 * ccc (nS * (z / nS) + z % nS) (nS * (n / nS) + n % nS)
      simp only [Nat.div_add_mod, Cf, cel] at b
      --> b : ∀ (z n : ℕ), ∫ (x : ℝ≥0), ∫ (y : ℝ≥0), ∫ (w : ℝ≥0), ff 0 (z % nS) (nx true y x w) * ff 1 (z / nS) x * (ff 0 (n % nS) (nx true x y w) * ff 1 (n / nS) y) ∂ex (1 / 3) ∂Mu ∂Mu = 4 * ccc z n
      lin [a, Cf, cel, sum_mul_sum, mul_mul_mul_comm _ _ (S.XE ..), b]; simp only [mul_sum]; congr! 2; /-> a✝¹ : x✝¹ ∈ range (nM * nS);  a✝ : x✝ ∈ range (nM * nS)  ⊢ S.XE E i (x✝¹ / nS) (x✝¹ % nS) * S.XE E' i (x✝ / nS) (x✝ % nS) * (4 * ccc x✝¹ x✝) = 4 * (S.XE E i (x✝¹ / nS) (x✝¹ % nS) * (ccc x✝¹ x✝ * S.XE E' i (x✝ / nS) (x✝ % nS))) -/ ring
    simp +contextual only [if_true, BB, l, sum_II, u, mem_range.1, cw, cv, X, zero_min]; congr! 2; ring
  --> hs : 1 < 2
  --> k : ∀ (m : Row → ℝ), (∀ v < 4, ∀ (i : ℕ), Near w (tid 1 0 v 21) i c e (m ⟨v, i⟩) (eM w 1 v)) → ∀ {r : ℝ}, r = ∑ I ∈ range 4, ∑ i ∈ range (dd 0 I), cw 1 I i * (cv 1 * m ⟨I, i⟩ + ep w (1 - 1) I i e * ep w 0 I i c) → |r - ∑ I ∈ range 4, ∑ i ∈ range (dd 0 I), cw 1 I i * (cv 1 * TT w (tid 1 0 I 21) i c e + ep w (1 - 1) I i e * ep w 0 I i c)| ≤ eMM w 1
  --> ⊢ |(if 1 = 0 then … else S.Gm (EE w 0 e) (EE w 0 c)) - ∑ I ∈ range 4, ∑ i ∈ range (dd 0 I), cw 1 I i * (cv 1 * TT w (tid 1 0 I 21) i c e + ep w (1 - 1) I i e * ep w 0 I i c)| ≤ eMM w 1
  · refine k (fun i => ∑ z ∈ range (nM * nS), X 0 i e z * X 0 i c z) (fun v hv i =>
      SB.stage g ⟨by omega, nn, hv, rfl⟩ (fun _ _ _ _ => ⟨x' two_pos hv .., fun _ => x two_pos hv ..⟩) (by stg [])) ?_
    --> ⊢ … = ∑ I ∈ range 4, ∑ i ∈ range (dd 0 I), cw 1 I i * (cv 1 * ∑ z ∈ range (nM * nS), X 0 ⟨I, i⟩ e z * X 0 ⟨I, i⟩ c z + ep w (1 - 1) I i e * ep w 0 I i c)
    simp +contextual only [one_ne_zero, if_false, Gm, sum_II, u, mem_range.1, cw, cv, X, zero_min,
      fun i => f fun _ p a => S.XE (EE w 0 e) i p a * S.XE (EE w 0 c) i p a, SB.sg]
lemma n2_nat (f : ℕ → ℕ) (n e : ℕ) : n2 n (fun y => dec (f y)) ≤ √(∑ y ∈ range n, ((f y - HH + (HH - f y)) / (e + 1) + 1) ^ 2 : ℕ) * ((e + 1 : ℕ) * un) := by
  have := un0; rw [← Real.sqrt_sq (x := _ * un) pz, ← Real.sqrt_mul pz, Nat.cast_sum, sum_mul, n2]; gcongr √(∑ _ ∈ _, ?_) with y
  --> this : 0 < un;  y : ℕ;  a✝ : y ∈ range n  ⊢ dec (f y) ^ 2 ≤ ↑(… ^ 2) * (↑(e + 1) * un) ^ 2
  rw [Nat.cast_pow, ← mul_pow, ← mul_assoc, ← Nat.cast_mul, mul_comm _ (e + 1)]
  --> ⊢ dec (f y) ^ 2 ≤ (↑((e + 1) * …) * un) ^ 2
  have := Nat.lt_mul_div_succ (f y - HH + (HH - f y)) e.add_one_pos; generalize (e + 1) * _ = k at *
  --> k : ℕ;  this : f y - 3458764513820540928 + (3458764513820540928 - f y) < k
  --> ⊢ dec (f y) ^ 2 ≤ (↑k * un) ^ 2
  have h : f y ≤ HH + k ∧ HH ≤ f y + k := by omega
  rify at h; /-> h : ↑(f y) ≤ 3458764513820540928 + ↑k ∧ 3458764513820540928 ≤ ↑(f y) + ↑k -/ apply sq_le_sq' <;> rw [dec, un] <;> linarith
lemma prc0 (r a) : 0 ≤ prc r a := by
  have := dl0; simp only [prc, prf, ims, imp, impf, add_sub_cancel_right, rhoc, rhot, scl, rho0]; /-> this : 0 < dl  ⊢ (long) -/ positivity
lemma rep_out (w) : (¬Good w → rep w = un * (goal + 1)) ∧ ∀ y, unp y = w → Good w → Out (TS 0) (TS 1) y (rep w) := by
  generalize hr : rep w = r; unfold rep at hr; extract_lets -underBinder _ nr tw en _ _ _ _ _ _ _ _ _ _ rc ep op er at hr; subst hr
  --> descW4505_0✝ : ℕ → ℕ → ℕ;  nr : ℕ → ℕ;  tw en : ℕ → ℕ → ℕ → ℕ → ℝ;  eX✝ : ℕ → ℕ → ℝ;  eC✝ : ℕ → ℝ
  --> eM✝ : ℕ → ℕ → ℝ;  eMM✝ : ℕ → ℝ;  e0✝ : ℕ → ℕ → ℕ → ℕ → ℝ;  eQ✝ : ℕ → ℕ → ℝ;  eU✝ eO✝ : ℕ → ℕ → ℕ → ℝ
  --> eT✝ eP✝ : ℕ → ℕ → ℝ;  rc ep : ℕ → ℕ → ℕ → ℕ → ℝ;  op er : ℕ → ℝ
  --> ⊢ (¬Good w → (if ∀ t < nT, nr t < 1099511627776 then max (op 0 + √(op 1) * er 1 + theta * nu1 * er 0) un else un * (goal + 1)) = un * (goal + 1)) ∧ ∀ (y : Om), unp y = w → Good w → Out (TS 0) (TS 1) y (if ∀ t < nT, nr t < 1099511627776 then max (op 0 + √(op 1) * er 1 + theta * nu1 * er 0) un else un * (goal + 1))
  have a : nr = nrm w := by ext; /-> x✝ : ℕ  ⊢ nr x✝ = nrm w x✝ -/ geo [nr, nrm]
  have b L u v ty x y z (h : L < 2 * nL + 2 ∧ u < 4 ∧ v < 4 ∧ (ty = 16 ∨ ty = 18 ∨ ty = 21)) : tw (tid L u v ty) x y z = TT w (tid L u v ty) x y z := by
    rw [TT, exo0, mul_one, GG, mem, tid_mod, if_neg (by omega), if_neg (by omega)]; geo [tw, dec, r32]; krfl
  have c L v x z n (h : L < 2 * nL + 2 ∧ v < 4) : n2 n (TT w (tid L 0 v 16) x · z) ≤ en (tid L 0 v 16) x z n := by
    unfold TT; rw [exo0]; simp only [mul_one]; rw [GG, mem, tid_mod, if_neg nn, if_neg nn]; generalize tid .. = t
    --> t : ℕ  ⊢ (n2 n fun x_1 => dec (gt (rep.m w) t x x_1 z)) ≤ en t x z n
    refine (n2_nat _ n (∑ y ∈ range n, (gt (rep.m w) t x y z - HH + (HH - gt (rep.m w) t x y z)) / 268435456)).trans_eq ?_; geo [en]; krfl
  have := Classical.dec (Good w); clear_value en tw nr; subst a; rw [if_congr (Q := Good w) (by rfl) rfl rfl]
  --> this : Decidable (Good w)
  --> ⊢ (¬Good w → (if Good w then … else un * (goal + 1)) = un * (goal + 1)) ∧ ∀ (y : Om), unp y = w → Good w → Out (TS 0) (TS 1) y (if Good w then … else un * (goal + 1))
  have a : rc = SB.rc w := rfl
  clear_value rc; subst a; have : 0 < nL := by simp [par]
  by_cases g : Good w <;> [rw [if_pos g]; rw [if_neg g]]; swap; /-> g : ¬Good w  ⊢ (¬Good w → un * (goal + 1) = un * (goal + 1)) ∧ ∀ (y : Om), unp y = w → Good w → Out (TS 0) (TS 1) y (un * (goal + 1)) -/ exact ⟨fun _ => rfl, fun _ _ h => (g h).elim⟩
  --> g : Good w
  --> ⊢ (¬Good w → … = un * (goal + 1)) ∧ ∀ (y : Om), unp y = w → Good w → Out (TS 0) (TS 1) y (max … un)
  refine ⟨fun h => (h g).elim, fun y e _ => ⟨rpar 6, fun z h => le_sup_of_le_left ?_⟩⟩
  --> y : Om;  e : unp y = w;  z : ℕ → ℝ;  h : ∑ c ∈ range G.d, z c ^ 2 ≤ 1
  --> ⊢ (n2 G.d fun e => ∑ c ∈ range G.d, z c * S.BB (S.uE ((TS 1).E 0 y e)) (S.uE ((TS 0).E 0 y c))) + √(∑ e ∈ range G.d, z e * ∑ c ∈ range G.d, z c * S.Gm ((TS 0).E 0 y e) ((TS 0).E 0 y c)) * (TS 1).tot 0 y + G.θ * S.nu0 (rpar 6) * (TS 0).tot 0 y ≤ op 0 + √(op 1) * er 1 + theta * nu1 * er 0
  subst e; replace h := Real.sqrt_le_one.2 h
  --> b : ∀ (L u v ty x y_1 z : ℕ), … → tw (tid L u v ty) x y_1 z = TT (unp y) (tid L u v ty) x y_1 z
  --> c : ∀ (L v x z n : ℕ), L < 2 * nL + 2 ∧ v < 4 → (n2 n fun x_1 => TT (unp y) (tid L 0 v 16) x x_1 z) ≤ en (tid L 0 v 16) x z n
  --> this : Decidable (Good (unp y));  g x✝ : Good (unp y);  h : √(∑ c ∈ range G.d, z c ^ 2) ≤ 1
  have o s (hs : s < 2) := ((op_hs _).sqr.sqr.sqr.sqr.sqr.near fun c e => le_of_eq_of_le (by congr! 3 with I l; rw [mem_range] at l; simp (disch := omega) only [ep, b]; rfl) (centre g hs c e) :
    Op (fun c e => if s = 0 then S.BB (S.uE (EE (unp y) 1 e)) (S.uE (EE (unp y) 0 c)) else S.Gm (EE (unp y) 0 e) (EE (unp y) 0 c)) (op s))
  have t s : (TS s).tot 0 y ≤ er s := by
    simp only [Sweep.tot, er, ← range_eq_Ico, tailerr]; refine add_le_add ?_ (le_of_eq ?_)
    --> ⊢ ∑ x ∈ range nL, (TS s).err x y ≤ ∑ I ∈ range 4, (∑ z ∈ range 5, ∑ k ∈ range nL, √↑(dk k) * rc (unp y) z (2 * k + ↑s) k I + ∑ k ∈ range nL, ∑ j ∈ range (dd (k + 2) I), ∑ a ∈ range nS, prc (ro (k + 2) I + j) a * if d3 (desc (tid (2 * k + ↑s + 2) 0 I 16)) ≤ a ∨ d1 (desc (tid (2 * k + ↑s + 2) 0 I 16)) ≤ j then 0 else en (tid (2 * k + ↑s + 2) 0 I 16) j a (dk (k + 1)))
    · simp only [TS, sum_add_distrib, sum_comm (s := range 4) (t := range nL), mul_sum, sum_comm (s := range 4) (t := range 5)]; rw [sum_comm (s := range 5)]; refine add_le_add le_rfl ?_; gcongr with k h I l j _ a; /-> k : ℕ;  h : k ∈ range nL;  I : ℕ;  l : I ∈ range 4;  j : ℕ;  a✝¹ : j ∈ range (dd (k + 2) I);  a : ℕ;  a✝ : a ∈ range nS  ⊢ 0 ≤ prc (ro (k + 2) I + j) a -/ exact prc0 ..
      --> k : ℕ;  h : k ∈ range nL;  I : ℕ;  l : I ∈ range 4;  j : ℕ;  a✝¹ : j ∈ range (dd (k + 2) I);  a : ℕ
      --> a✝ : a ∈ range nS  ⊢ (n2 (dk (k + 1)) fun x => TT (unp y) (tid (2 * k + ↑s + 2) 0 I 16) j x a) ≤ …
      rw [mem_range] at h l; split_ifs with e; swap; /-> h : k < nL;  l : I < 4;  e : ¬(d3 (desc (tid (2 * k + ↑s + 2) 0 I 16)) ≤ a ∨ d1 (desc (tid (2 * k + ↑s + 2) 0 I 16)) ≤ j)  ⊢ (n2 (dk (k + 1)) fun x => TT (unp y) (tid (2 * k + ↑s + 2) 0 I 16) j x a) ≤ en (tid (2 * k + ↑s + 2) 0 I 16) j a (dk (k + 1)) -/ exact c _ _ _ _ _ (by omega)
      --> h : k < nL;  l : I < 4
      --> e : d3 (desc (tid (2 * k + ↑s + 2) 0 I 16)) ≤ a ∨ d1 (desc (tid (2 * k + ↑s + 2) 0 I 16)) ≤ j
      --> ⊢ (n2 (dk (k + 1)) fun x => TT (unp y) (tid (2 * k + ↑s + 2) 0 I 16) j x a) ≤ 0
      obtain e | e := e <;> simp [n2, TT0, In, e.not_gt]
    --> ⊢ theta * √(∑ x, ∑ x_1 ∈ II (min (sh x nL) (nL + 1)), 2 * sg (sh x nL) x_1 ^ 2) = theta * √(∑ b ∈ range 2, ∑ I ∈ range 4, ∑ i ∈ range (dd (b + nL) I), 2 * sig (b + nL) I i ^ 2)
    congr 2
    --> ⊢ ∑ x, … = ∑ b ∈ range 2, …
    simp [sum_II, sh, sum_range_succ _ 1, add_comm, SB.sg]
  have n : S.nu0 (rpar 6) = nu1 := by simp +contextual [-mem_range, mem_range.1, AA, nu0, nu1, sum_II, cw, SB.sg]
  refine add_le_add (add_le_add (o 0 nn z h) ?_) (n ▸ mul_le_mul_of_nonneg_left (t 0) (mul_nonneg G.θ0.le (Real.sqrt_nonneg _)))
  --> ⊢ … ≤ √(op 1) * er 1
  exact mul_le_mul (Real.sqrt_le_sqrt ((o 1 nn).quad h)) (t 1) (tot0 (TS 1) 0 g) pz
theorem final {H Y K} (c : Cert law (nP * conf) Y H) (H0 : 0 < H) (hY : ∀ d, Y d ≤ mcv d) (hH : ∀ N ≥ K, HBd (S.wt 0) N H) :
    total / (reward + bnd) ≤ value ∧ value ≤ total / (reward - bnd) := by
  obtain ⟨m, r, z, -⟩ := fact 11
  --> m : 0 < total;  r : bnd < reward;  z : 0 < goal
  obtain ⟨b, θ⟩ : 0 < bnd ∧ 0 < theta := by simp [par]
  have t := (fact 4).2.1; have u := un0
  --> t : 0 < conf;  u : 0 < un
  rw [← one_div_div, ← one_div_div (_ - _)]
  --> ⊢ 1 / ((reward + bnd) / total) ≤ value ∧ value ≤ 1 / ((reward - bnd) / total)
  refine bounds (TS 0) (TS 1) (by simp [TS, (fact 7).2.2.2.2]) (by simp [TS, (fact 7).2.2.2.2]) (fun y => (rep_out _).2 y rfl) (by simp [par]) c H0 hH (fact 12)
    (z := goal * (un * un) ^ nP) (by unfold goal; positivity) b ?_ (fun d h => ?_) (by simp [total, sum_II, MM]) m (fun i x => ∑ b ∈ range nE, (∑ p ∈ range nM,
    (∑ j ∈ II 1, AA 0 i p j * MM 1 j) * co 1 p b) * Ex (ea 1 b) x) ?_ ?_ (div_pos (sub_pos.2 r) m) (mul_div_cancel₀ _ m.ne').le (mul_div_cancel₀ _ m.ne').ge
  --> ⊢ Real.log (10 ^ 9) ≤ Real.log ((G.θ ^ 2 * bnd) ^ nP / (goal * (un * un) ^ nP)) * G.t
  · dsimp only; rw [goal, div_mul_cancel₀ _ pz, div_div_cancel₀ pz]; /-> ⊢ Real.log (10 ^ 9) ≤ Real.log (exp (Real.log 1000000000 / conf)) * conf -/ norm_num [t.ne']
  --> d : Draw;  h : Passes d
  --> ⊢ (∀ i < nP, G.good (part (part d i))) ∧ (∏ i ∈ range nP, rep (unp (part (part d i)))) * Y (part d nP) ^ nP ≤ goal * (un * un) ^ nP
  · have e w : rep (unp (part w)) = rep w := by
      have e : rep.m (unp (part w)) = rep.m w := funext fun o => causal (fun _ _ _ => rfl) o.lt_succ_self
      have k : rep.mr (unp (part w)) = rep.mr w := by ext t r; induction r <;> rw [rep.mr, rep.mr.eq_1 w]; rfl; /-> t : ℕ;  a✝ : rep.mr (unp (part w)) t n✝ = rep.mr w t n✝  ⊢ (long) -/ simp only [Nat.add_sub_cancel, e, ‹rep.mr .. = _›]
      delta rep; rw [e, k]
    refine ⟨fun i (l : i < nU * nV) => by_contra fun n => ?_, ?_⟩
    --> i : ℕ;  l : i < nU * nV;  n : ¬G.good (part (part d i))  ⊢ False
    · have v := Nat.pos_of_mul_pos_left l.pos; rw [← Nat.div_lt_iff_lt_mul v] at l
      --> l : i / nV < nU;  v : 0 < nV
      replace h := item_le (a := i / nV) h (by omega)
      --> h : item d (i / nV) ≤ goal
      grw [item, if_pos l, ← le_prod (fun _ => rep1 _) (i.mod_lt v), Nat.div_add_mod, ← e, (rep_out _).1 n, mul_div_cancel_left₀ _ u.ne'] at h; /-> h : goal + 1 ≤ goal -/ linarith
    --> ⊢ (∏ i ∈ range nP, rep (unp (part (part d i)))) * Y (part d nP) ^ nP ≤ goal * (un * un) ^ nP
    have p w i := zero_le_one.trans (item1 w i)
    --> p : ∀ (w : Draw) (i : ℕ), 0 ≤ item w i
    have k n : ∏ i ∈ range (nV * n), rep (part d i) = (∏ i ∈ range n, ∏ j ∈ range nV, rep (part d (nV * i + j)) / un) * un ^ (nV * n) := by
      simp [← pow_mul, u.ne']; clear * -; /-> ⊢ ∏ i ∈ range (nV * n), rep (part d i) = ∏ x ∈ range n, ∏ x_1 ∈ range nV, rep (part d (nV * x + x_1)) -/ induction n <;> simp [mul_add, prod_range_add, *]
    specialize k nU; rw [mul_comm nV, ← nP, prod_congr rfl (g := item d) (s₂ := range nU) fun _ h => (if_pos (mem_range.1 h)).symm] at k
    --> k : ∏ i ∈ range nP, rep (part d i) = (range nU).prod (item d) * un ^ nP
    have q := prod_nonneg (s := range nU) fun i _ => p d i
    --> q : 0 ≤ ∏ i ∈ range nU, item d i
    simp only [e]; grw [← (div_le_one z).1 h.1, prod_range_add, prod_range_succ, item, if_neg nn, if_pos rfl, ← one_le_prod (s := range 16) fun _ _ => item1 .., k]
    --> ⊢ (range nU).prod (item d) * un ^ nP * Y (part d nP) ^ nP ≤ (∏ x ∈ range nU, item d x) * (max (mcv (part d nP)) un / un) ^ nP * 1 * (un * un) ^ nP
    simp only [mul_one, mul_assoc, ← mul_pow]; have := c.z0 (part d nP); gcongr _ * ?_ ^ _; grw [hY, ← le_max_left]; field_simp; /-> this : 0 ≤ Y (part d nP)  ⊢ mcv (part d nP) ≤ mcv (part d nP) -/ rfl
  --> ⊢ (fun i x => ∑ b ∈ range nE, (∑ p ∈ range nM, (∑ j ∈ II 1, AA 0 i p j * MM 1 j) * co 1 p b) * Ex (ea 1 b) x) = fun i x => ∑ j ∈ S.I 1, S.Am 0 i j x * S.M 1 j
  · ext; simp [Am, ff, sum_mul, mul_sum, sum_comm (s := II 1)]; rw [sum_comm]; congr! 3; /-> x✝⁴ : Row;  x✝³ : ℝ≥0;  a✝² : x✝² ∈ range nM;  a✝¹ : x✝¹ ∈ range nE;  x✝ : Row;  a✝ : x✝ ∈ II 1  ⊢ AA 0 x✝⁴ x✝² x✝ * MM 1 x✝ * co 1 x✝² x✝¹ * Ex (ea 1 x✝¹) x✝³ = AA 0 x✝⁴ x✝² x✝ * (co 1 x✝² x✝¹ * Ex (ea 1 x✝¹) x✝³) * MM 1 x✝ -/ ring
  --> ⊢ reward = ∑ i ∈ S.I 0, S.Pi i * ∫ (x : ℝ≥0), (∑ b ∈ range nE, (∑ p ∈ range nM, (∑ j ∈ II 1, AA 0 i p j * MM 1 j) * co 1 p b) * Ex (ea 1 b) x) * ∫ (y : ℝ≥0), (∑ b ∈ range nE, (∑ p ∈ range nM, (∑ j ∈ II 1, AA 0 i p j * MM 1 j) * co 1 p b) * Ex (ea 1 b) y) * (max ↑x ↑y + 3) ∂Mu ∂Mu
  · simp only [rww_eq]; /-> ⊢ reward = ∑ x ∈ II (min 0 (nL + 1)), pid x.fst x.snd * ∑ b ∈ range nE, (∑ p ∈ range nM, (∑ j ∈ II 1, AA 0 x p j * MM 1 j) * co 1 p b) * ∑ l ∈ range nE, (∑ p ∈ range nM, (∑ j ∈ II 1, AA 0 x p j * MM 1 j) * co 1 p l) * rww l b -/ simp +contextual [reward, sum_II, acf, amm, AA, MM, -mem_range, mem_range.1]

end SB
end
end

section -- S.Sim


open MeasureTheory ProbabilityTheory Finset Function
open Real (exp)
open MeasureTheory.Measure (infinitePi) set_option autoImplicit false set_option maxHeartbeats 400000
open scoped NNReal ENNReal RealInnerProductSpace
noncomputable section
namespace SB
open Numerics Chance
open ENNReal (ofReal)
variable {x y e f : ℝ} {η : Wt} {a b i j n r K : ℕ} {D : Draw}
def Apx (a : ℕ) (x e : ℝ) := a ≤ 1099511627776 * x + e ∧ 1099511627776 * x ≤ a + e
lemma cast_ts (a b : ℕ) : (a - b : ℕ) = max (a - b : ℝ) 0 := by obtain h | h := le_total a b <;> simp [h]
lemma Apx.mono (h : Apx a x e) (k : e ≤ f) : Apx a x f := by grind [Apx]
lemma Apx.add (h : Apx a x e) (k : Apx b y f) : Apx (a + b) (x + y) (e + f) := by unfold Apx at *; push_cast; /-> h : ↑a ≤ 1099511627776 * x + e ∧ 1099511627776 * x ≤ ↑a + e;  k : ↑b ≤ 1099511627776 * y + f ∧ 1099511627776 * y ≤ ↑b + f  ⊢ ↑a + ↑b ≤ 1099511627776 * (x + y) + (e + f) ∧ 1099511627776 * (x + y) ≤ ↑a + ↑b + (e + f) -/ grind
lemma Apx.sub (h : Apx a x e) (k : Apx b y e) : Apx (a - b) (max (x - y) 0) (2 * e) := by unfold Apx at *; rw [cast_ts]; /-> h : ↑a ≤ 1099511627776 * x + e ∧ 1099511627776 * x ≤ ↑a + e;  k : ↑b ≤ 1099511627776 * y + e ∧ 1099511627776 * y ≤ ↑b + e  ⊢ max (↑a - ↑b) 0 ≤ 1099511627776 * max (x - y) 0 + 2 * e ∧ 1099511627776 * max (x - y) 0 ≤ max (↑a - ↑b) 0 + 2 * e -/ grind
lemma Apx.max (h : Apx a x e) (k : Apx b y e) : Apx (max a b) (max x y) e := by unfold Apx at *; push_cast; /-> h : ↑a ≤ 1099511627776 * x + e ∧ 1099511627776 * x ≤ ↑a + e;  k : ↑b ≤ 1099511627776 * y + e ∧ 1099511627776 * y ≤ ↑b + e  ⊢ Max.max ↑a ↑b ≤ 1099511627776 * Max.max x y + e ∧ 1099511627776 * Max.max x y ≤ Max.max ↑a ↑b + e -/ grind
lemma Apx.min (h : Apx a x e) (k : Apx b y e) : Apx (min a b) (min x y) e := by unfold Apx at *; push_cast; /-> h : ↑a ≤ 1099511627776 * x + e ∧ 1099511627776 * x ≤ ↑a + e;  k : ↑b ≤ 1099511627776 * y + e ∧ 1099511627776 * y ≤ ↑b + e  ⊢ Min.min ↑a ↑b ≤ 1099511627776 * Min.min x y + e ∧ 1099511627776 * Min.min x y ≤ Min.min ↑a ↑b + e -/ grind
lemma Apx.zero (h : 0 ≤ e := by positivity) : Apx 0 0 e := by simpa [Apx]
lemma Apx.div (h : Apx a x 16) (k : 13 ≤ b) : Apx (a * 48 / b) (x * 48 / b) 64 := by
  obtain ⟨p, q⟩ := cast_dv (a * 48) b; generalize a * 48 / b = c at *; rify at k p q
  --> c : ℕ;  k : 13 ≤ ↑b;  p : ↑c ≤ ↑a * 48 / ↑b;  q : ↑a * 48 / ↑b < ↑c + 1  ⊢ Apx c (x * 48 / ↑b) 64
  constructor <;> field_simp at p q ⊢ <;> linarith [h.1, h.2]
lemma apx_flo (h : 0 ≤ x) (k : x < 64) : Apx (flo 46 (1099511627776 * x)) x 1 := by
  have m n (x : ℝ) (h : 0 ≤ x) (k : x < 2 ^ n) : flo n x ≤ x + 1 ∧ x ≤ flo n x + 1 := by
    induction n generalizing x with rw [flo]
    --> k : x < 2 ^ 0
    --> ⊢ ↑(if 0 = 0 then 0 else if x < pwr (0 - 1) then flo (0 - 1) x else pw (0 - 1) + flo (0 - 1) (x - pwr (0 - 1))) ≤ x + 1 ∧ x ≤ ↑(if 0 = 0 then 0 else if x < pwr (0 - 1) then flo (0 - 1) x else pw (0 - 1) + flo (0 - 1) (x - pwr (0 - 1))) + 1
    | zero => simp; /-> ⊢ 0 ≤ x + 1 ∧ x ≤ 1 -/ grind
    --> ih : ∀ (x : ℝ), 0 ≤ x → x < 2 ^ n → ↑(flo n x) ≤ x + 1 ∧ x ≤ ↑(flo n x) + 1;  k : x < 2 ^ (n + 1)
    --> ⊢ ↑(if n + 1 = 0 then 0 else if x < pwr (n + 1 - 1) then flo (n + 1 - 1) x else pw (n + 1 - 1) + flo (n + 1 - 1) (x - pwr (n + 1 - 1))) ≤ x + 1 ∧ x ≤ ↑(if n + 1 = 0 then 0 else if x < pwr (n + 1 - 1) then flo (n + 1 - 1) x else pw (n + 1 - 1) + flo (n + 1 - 1) (x - pwr (n + 1 - 1))) + 1
    | succ n ih => have := ih x; have := ih (x - 2 ^ n); clear ih; simp [pwr, pw]; rw [pow_succ] at k; generalize (2 : ℝ) ^ n = y at *; /-> y : ℝ;  k : x < y * 2;  this✝ : 0 ≤ x → x < y → ↑(flo n x) ≤ x + 1 ∧ x ≤ ↑(flo n x) + 1;  this : 0 ≤ x - y → x - y < y → ↑(flo n (x - y)) ≤ x - y + 1 ∧ x - y ≤ ↑(flo n (x - y)) + 1  ⊢ (if x < y then ↑(flo n x) else y + ↑(flo n (x - y))) ≤ x + 1 ∧ x ≤ (if x < y then ↑(flo n x) else y + ↑(flo n (x - y))) + 1 -/ split <;> grind
  exact m _ _ pz (by linarith)
lemma apx_ser (h : Apx a x 2) (p : 0 ≤ x) (q : x ≤ 1 / 128) : Apx (ser a) (-(1 - x).log) 15 := by
  have m {b} n (k : Apx b (x ^ (n + 1)) 2) : Apx (b * a / 1099511627776) (x ^ (n + 2)) 2 := by
    have u := (pow_le_of_le_one p (by linarith) n.add_one_ne_zero).trans q; have v := pow_nonneg p (n + 1)
    --> u : x ^ (n + 1) ≤ 1 / 128;  v : 0 ≤ x ^ (n + 1)
    obtain ⟨c, d⟩ := cast_dv (b * a) 1099511627776; push_cast at c d; rw [pow_succ]; generalize x ^ (n + 1) = y at *
    --> c : ↑(b * a / 1099511627776) ≤ ↑b * ↑a / 1099511627776
    --> d : ↑b * ↑a / 1099511627776 < ↑(b * a / 1099511627776) + 1;  y : ℝ;  k : Apx b y 2;  u : y ≤ 1 / 128
    --> v : 0 ≤ y  ⊢ Apx (b * a / 1099511627776) (y * x) 2
    obtain ⟨_, _⟩ := h; obtain ⟨_, _⟩ := k; have := a.cast_nonneg (α := ℝ); /-> left✝¹ : ↑a ≤ 1099511627776 * x + 2;  right✝¹ : 1099511627776 * x ≤ ↑a + 2;  left✝ : ↑b ≤ 1099511627776 * y + 2;  right✝ : 1099511627776 * y ≤ ↑b + 2;  this : 0 ≤ ↑a -/ constructor <;> nlinarith
  have u := m 0 (b := a) (by simpa); have v := m 1 u; have w := m 2 v
  --> u : Apx (a * a / 1099511627776) (x ^ (0 + 2)) 2
  --> v : Apx (a * a / 1099511627776 * a / 1099511627776) (x ^ (1 + 2)) 2
  --> w : Apx (a * a / 1099511627776 * a / 1099511627776 * a / 1099511627776) (x ^ (2 + 2)) 2
  have := pow_nonneg p 5; have := pow_le_pow_left₀ p q 5
  --> this✝ : 0 ≤ x ^ 5;  this : x ^ 5 ≤ (1 / 128) ^ 5
  have l : x ^ 6 / (1 - x) ≤ 1 / 1099511627776 := by rw [div_le_iff₀ (by linarith)]; grw [q]; /-> ⊢ (1 / 128) ^ 6 ≤ 1 / 1099511627776 * (1 - 1 / 128) -/ norm_num
  have := abs_le.1 (Real.abs_log_sub_add_sum_range_le (x := x) (by rw [abs_of_nonneg p]; linarith) 5)
  --> this : -(|x| ^ (5 + 1) / (1 - |x|)) ≤ ∑ i ∈ range 5, x ^ (i + 1) / (↑i + 1) + Real.log (1 - x) ∧ ∑ i ∈ range 5, x ^ (i + 1) / (↑i + 1) + Real.log (1 - x) ≤ |x| ^ (5 + 1) / (1 - |x|)
  norm_num [sum_range_succ, abs_of_nonneg p] at this
  --> this : -(x ^ 6 / (1 - x)) ≤ x + x ^ 2 / 2 + x ^ 3 / 3 + x ^ 4 / 4 + x ^ 5 / 5 + Real.log (1 - x) ∧ x + x ^ 2 / 2 + x ^ 3 / 3 + x ^ 4 / 4 + x ^ 5 / 5 + Real.log (1 - x) ≤ x ^ 6 / (1 - x)
  rw [ser]; generalize a * a / _ = b at *; generalize b * a / _ = c at *; generalize c * a / _ = d at *
  --> b : ℕ;  u : Apx b (x ^ (0 + 2)) 2;  c : ℕ;  v : Apx c (x ^ (1 + 2)) 2;  d : ℕ
  --> w : Apx d (x ^ (2 + 2)) 2  ⊢ Apx (a + b / 2 + c / 3 + d / 4) (-Real.log (1 - x)) 15
  have := cast_dv b 2; have := cast_dv c 3; have := cast_dv d 4; unfold Apx at *; push_cast at *; constructor <;> linarith
def yy (D j) := (-(uf D j).log).toNNReal
lemma apx_lg (h : yy D j < 64) : Apx (lg D j) (yy D j) 16 := by
  have e : (uniform D j).log = (uf D j).log := by
    obtain h | h := (uniform_mem D j).2.eq_or_lt; simp [uf, h]; /-> h : uniform D j < 1 -/ rw [uf, Int.fract_eq_self.2 ⟨(uniform_mem D j).1, h⟩]
  obtain ⟨p, q⟩ : 0 ≤ uf D j ∧ uf D j < 1 := ⟨Int.fract_nonneg _, Int.fract_lt_one _⟩
  have l := neg_nonneg.2 (Real.log_nonpos p q.le)
  --> l : 0 ≤ -Real.log (uf D j)
  obtain ⟨a, b⟩ := (Nat.floor_eq_iff pz).1 (randint_eq D j 9223372036854775808).symm
  --> a : ↑(randint D j 9223372036854775808) ≤ ↑9223372036854775808 * uf D j
  --> b : ↑9223372036854775808 * uf D j < ↑(randint D j 9223372036854775808) + 1
  delta lg; rw [yy, Real.coe_toNNReal _ l, e]; rw [yy, Real.toNNReal_lt_ofNat] at h
  --> h : -Real.log (uf D j) < 64
  --> ⊢ Apx (have n := randint D j 9223372036854775808; have a := lgt (n / 35184372088832); if n < 9007199254740992 then flo 46 (1099511627776 * -Real.log (uf D j)) else a + ser ((35184372088831 - n % 35184372088832) / (32 * (n / 35184372088832 + 1)))) (-Real.log (uf D j)) 16
  generalize uf D j = u, randint _ _ _ = n at *; dsimp only; split; /-> u : ℝ;  n : ℕ;  h : -Real.log u < 64;  e : Real.log (uniform D j) = Real.log u;  p : 0 ≤ u;  q : u < 1;  l : 0 ≤ -Real.log u;  a : ↑n ≤ ↑9223372036854775808 * u;  b : ↑9223372036854775808 * u < ↑n + 1;  h✝ : n < 9007199254740992  ⊢ Apx (flo 46 (1099511627776 * -Real.log u)) (-Real.log u) 16 -/ exact (apx_flo l h).mono nn
  --> u : ℝ;  n : ℕ;  h : -Real.log u < 64;  e : Real.log (uniform D j) = Real.log u;  p : 0 ≤ u;  q : u < 1
  --> l : 0 ≤ -Real.log u;  a : ↑n ≤ ↑9223372036854775808 * u;  b : ↑9223372036854775808 * u < ↑n + 1
  --> h✝ : ¬n < 9007199254740992  ⊢ Apx (lgt (n / 35184372088832) + …) (-Real.log u) 16
  push_cast at a b; have : n < 2 ^ 63 := by rify; /-> a : ↑n ≤ 9223372036854775808 * u;  b : 9223372036854775808 * u < ↑n + 1  ⊢ ↑n < 2 ^ 63 -/ linarith
  --> a : ↑n ≤ 9223372036854775808 * u;  b : 9223372036854775808 * u < ↑n + 1
  generalize hc : n / 35184372088832 = c, hd : 35184372088831 - _ = d
  --> c d : ℕ;  hc : n / 35184372088832 = c;  hd : 35184372088831 - n % 35184372088832 = d
  --> ⊢ Apx (lgt c + ser (d / (32 * (c + 1)))) (-Real.log u) 16
  obtain ⟨s, t, v⟩ : 128 ≤ c ∧ c ≤ 262143 ∧ n + d = c * 35184372088832 + 35184372088831 := by omega
  have w : d < 2 ^ 45 := by omega
  obtain ⟨f, g⟩ := cast_dv d (32 * (c + 1)); generalize d / _ = X at *; rify at s t v w f g; field_simp at f g
  --> X : ℕ;  s : 128 ≤ ↑c;  t : ↑c ≤ 262143;  v : ↑n + ↑d = ↑c * 35184372088832 + 35184372088831
  --> w : ↑d < 2 ^ 45;  f : ↑X * 32 * (↑c + 1) ≤ ↑d;  g : ↑d < 32 * (↑c + 1) * (↑X + 1)
  --> ⊢ Apx (lgt c + ser X) (-Real.log u) 16
  have u0 : 0 < u := by linarith
  have u1 : u ≤ (c + 1) / 262144 := by linarith [d.cast_nonneg (α := ℝ)]
  convert ((@apx_flo (-((c + 1) / 262144 : ℝ).log) (neg_nonneg.2 (Real.log_nonpos pz (by linarith))) (by grw [← u1]; exact h)).add
    (@apx_ser (1 - u / ((c + 1) / 262144)) X ⟨?_, ?_⟩ ?_ ?_)).mono (f := 16) nn using 1
  --> ⊢ lgt c + ser X = flo 46 (1099511627776 * -Real.log ((↑c + 1) / 262144)) + ser X
  · rw [lgt, Nat.cast_succ]
  --> ⊢ -Real.log u = -Real.log ((↑c + 1) / 262144) + -Real.log (1 - (1 - u / ((↑c + 1) / 262144)))
  · rw [sub_sub_cancel, Real.log_div u0.ne' pz]; /-> ⊢ -Real.log u = -Real.log ((↑c + 1) / 262144) + -(Real.log u - Real.log ((↑c + 1) / 262144)) -/ ring
  --> ⊢ ↑X ≤ 1099511627776 * (1 - u / ((↑c + 1) / 262144)) + 2
  all_goals field_simp; linarith [d.cast_nonneg (α := ℝ)]
def Sim (D n r) (η : Wt) := ∀ i < 1030, ∀ j < 1024, Apx (smp D n r i j) (η (i, j)) 64
section
variable (s : Sim D n r η) (hK : K < 1024)
include s
lemma apx_s (i j) (h : i < 2 ∧ j < 1024) : Apx (env.s D n r i j) (SS η i j) (64 * j) := by
  induction j with rw [env.s]
  --> h : i < 2 ∧ 0 < 1024
  --> ⊢ Apx (if 0 = 0 then 0 else env.s D n r i (0 - 1) + smp D n r i (0 - 1)) (↑(SS η i 0)) (64 * ↑0)
  | zero => exact .zero
  --> ih : i < 2 ∧ j < 1024 → Apx (env.s D n r i j) (↑(SS η i j)) (64 * ↑j);  h : i < 2 ∧ j + 1 < 1024
  --> ⊢ Apx (if j + 1 = 0 then 0 else env.s D n r i (j + 1 - 1) + smp D n r i (j + 1 - 1)) (↑(SS η i (j + 1))) (64 * ↑(j + 1))
  | succ j ih => rw [SS, sum_range_succ]; /-> ⊢ Apx … (↑(∑ x ∈ range j, η (i, x) + η (i, j))) (64 * ↑(j + 1)) -/ exact ((ih (by omega)).add (s i (by omega) j (by omega))).mono (by simp [mul_add])
lemma apx_s' (i j) (h : i < 2 ∧ j < 1024 := by omega) : Apx (env.s D n r i j) (SS η i j) 65536 := (apx_s s i j h).mono (by norm_cast; /-> ⊢ 64 * j ≤ 65536 -/ omega)
include hK
lemma apx_p (i j) (h : i ≤ K ∧ j ≤ K := by omega) : Apx (env.p D n r i j) (PP η i j) (128 * K) := by
  refine .mono (e := 64 * (i + j)) ?_ (by norm_cast; /-> ⊢ 64 * (i + j) ≤ 128 * K -/ omega)
  --> ⊢ Apx (env.p D n r i j) (↑(PP η i j)) (64 * (↑i + ↑j))
  induction i, j using PP.induct with (unfold PP env.p; simp only [*, if_true, if_false])
  --> h : 0 ≤ K ∧ j ≤ K  ⊢ Apx (env.s D n r 1 j) (↑(SS η 1 j)) (64 * (↑0 + ↑j))
  | case1 j => simpa using apx_s s 1 j (by omega)
  --> h✝¹ : ¬i✝ = 0;  h✝ : j✝ < i✝;  h : i✝ ≤ K ∧ j✝ ≤ K  ⊢ Apx 0 (↑0) (64 * (↑i✝ + ↑j✝))
  | case2 => exact .zero
  | case3 i j _ _ a b =>
    --> h✝¹ : ¬i = 0;  h✝ : ¬j < i
    --> a : i ≤ K ∧ j - 1 ≤ K → Apx (env.p D n r i (j - 1)) (↑(PP η i (j - 1))) (64 * (↑i + ↑(j - 1)))
    --> b : i - 1 ≤ K ∧ j ≤ K → Apx (env.p D n r (i - 1) j) (↑(PP η (i - 1) j)) (64 * (↑(i - 1) + ↑j))
    --> ⊢ Apx (smp D n r (i + 2) (j - 1) + max (env.p D n r i (j - 1)) (env.p D n r (i - 1) j)) (↑(η (i + 2, j - 1) + max (PP η i (j - 1)) (PP η (i - 1) j))) (64 * (↑i + ↑j))
    refine ((s _ ?_ _ ?_).add (((a ?_).mono ?_).max (b ?_))).mono ?_ <;> (try norm_cast) <;> omega
lemma apx_v (f a b : ℕ) (h : a ≤ K ∧ b ≤ K := by omega) : Apx (env.v D n r K f (fun i j => if j < i then smp D n r (i + 3) j else
    (if i = j then env.p D n r i (j + 1) else min (env.p D n r i (j + 1)) (env.p D n r (i + 1) j)) - env.p D n r i j) a b) (VV η K f a b) ((K + K + 1) * (256 * K) : ℕ) := by
  refine .mono (e := (a + b + 1 : ℕ) * (2 * (128 * K))) ?_ (by grw [h.1, h.2]; push_cast; /-> ⊢ (↑K + ↑K + 1) * (2 * (128 * ↑K)) ≤ (↑K + ↑K + 1) * (256 * ↑K) -/ linarith)
  --> ⊢ Apx … (↑(VV η K f a b)) (↑(a + b + 1) * (2 * (128 * ↑K)))
  have p i j (h : i ≤ K ∧ j ≤ K := by omega) := apx_p s hK i j h
  --> p : ∀ (i j : ℕ), autoParam (i ≤ K ∧ j ≤ K) apx_v._auto_1_1 → Apx (env.p D n r i j) (↑(PP η i j)) (128 * ↑K)
  induction a, b using VV.induct f with (rw [VV, env.v]; simp only [*, if_true, if_false])
  | case1 | case2 => exact .zero
  --> h✝¹ : ¬a✝ = 0;  h✝ : ¬f = 0;  h : a✝ ≤ K ∧ 0 ≤ K
  --> ⊢ Apx (env.p D n r K K - env.p D n r (K - a✝) K) (↑(PP η K K - PP η (K - a✝) K)) (↑(a✝ + 0 + 1) * (2 * (128 * ↑K)))
  | case3 => exact ((p K K).sub (p _ K)).mono (le_mul_of_one_le_left pz (by simp))
  | case4 a b _ _ c d =>
    --> h✝¹ : ¬a = 0;  h✝ : ¬b = 0
    --> c : a - 1 ≤ K ∧ b ≤ K → Apx (env.v D n r K f (fun i j => if j < i then smp D n r (i + 3) j else (if i = j then env.p D n r i (j + 1) else min (env.p D n r i (j + 1)) (env.p D n r (i + 1) j)) - env.p D n r i j) (a - 1) b) (↑(VV η K f (a - 1) b)) (↑(a - 1 + b + 1) * (2 * (128 * ↑K)))
    --> d : a ≤ K ∧ b - 1 ≤ K → Apx (env.v D n r K f (fun i j => if j < i then smp D n r (i + 3) j else (if i = j then env.p D n r i (j + 1) else min (env.p D n r i (j + 1)) (env.p D n r (i + 1) j)) - env.p D n r i j) a (b - 1)) (↑(VV η K f a (b - 1))) (↑(a + (b - 1) + 1) * (2 * (128 * ↑K)))
    --> ⊢ (long)
    rw [show a + b + 1 = 1 + (a - 1 + b + 1) by omega, Nat.cast_add, add_mul, Nat.cast_one, one_mul]
    refine .add ?_ ((c (by omega)).max ((d (by omega)).mono (by gcongr 2; /-> ⊢ a + (b - 1) + 1 ≤ a - 1 + b + 1 -/ omega)))
    --> ⊢ Apx (if K - b < K - a then smp D n r (K - a + 3) (K - b) else (if K - a = K - b then env.p D n r (K - a) (K - b + 1) else min (env.p D n r (K - a) (K - b + 1)) (env.p D n r (K - a + 1) (K - b))) - env.p D n r (K - a) (K - b)) (↑(WW η (K - a, K - b))) (2 * (128 * ↑K))
    rw [WW]; split_ifs; /-> h✝ : K - b < K - a  ⊢ Apx (smp D n r (K - a + 3) (K - b)) (↑(η (K - a + 3, K - b))) (2 * (128 * ↑K)) -/ refine (s _ ?_ _ ?_).mono (by norm_cast; omega) <;> omega
    --> h✝¹ : ¬K - b < K - a;  h✝ : K - a = K - b
    --> ⊢ Apx (env.p D n r (K - a) (K - b + 1) - env.p D n r (K - a) (K - b)) (↑(PP η (K - a) (K - b + 1) - PP η (K - a) (K - b))) (2 * (128 * ↑K))
    exacts [(p _ _).sub (p _ _), ((p _ _).min (p _ _)).sub (p _ _)]
lemma env1 (hn : n < 700) (h : ∀ j < n, a ≤ 1099511627776 * (SB.hK η K n - SB.hK η K j)) : env D n r K 1 a = 0 := by
  simp only [env, one_ne_zero, ↓reduceIte]; refine sum_eq_zero fun j k => Nat.sub_eq_zero_of_le ?_; rw [mem_range] at k; specialize h j k
  --> j : ℕ;  h : ↑a ≤ 1099511627776 * (SB.hK η K n - SB.hK η K j);  k : j < n  ⊢ (long)
  have := apx_s' s 0 j; have := apx_s' s 0 n; have := apx_s' s 1 (max j K); have := apx_s' s 1 (max n K)
  --> this✝² : Apx (env.s D n r 0 j) (↑(SS η 0 j)) 65536
  --> this✝¹ : Apx (env.s D n r 0 n) (↑(SS η 0 n)) 65536
  --> this✝ : Apx (env.s D n r 1 (max j K)) (↑(SS η 1 (max j K))) 65536
  --> this : Apx (env.s D n r 1 (max n K)) (↑(SS η 1 (max n K))) 65536  ⊢ (long)
  have := apx_v s hK 1 K (K - j); have := apx_v s hK 1 K (K - n); unfold Apx SB.hK at *; rw [← Nat.cast_le (α := ℝ)]; push_cast at *; linarith
omit hK
lemma env0 : env D n r nK0 0 0 = lamd (min n 1) (scr (WW η)) (scr (tr (WW η))) ∨ env D n r nK0 0 0 = 1024 := by
  have v K i j : V (box K) (WW η) i j = VV η K 0 (K - i) (K - j) := by
    fun_induction V <;> rw [VV] <;> simp_all [box, Nat.sub_eq_zero_iff_le, Nat.sub_sub_self, le_of_lt, not_le_of_gt, Nat.sub_sub]
    --> h✝ : i✝ < K → K ≤ j✝
    --> ⊢ 0 = ↑(if K ≤ i✝ then 0 else if K ≤ j✝ then 0 else WW η (K - (K - i✝), K - (K - j✝)) + max (VV η K 0 (K - (i✝ + 1)) (K - j✝)) (VV η K 0 (K - i✝) (K - (j✝ + 1))))
    split; rfl; /-> h✝ : ¬K ≤ i✝  ⊢ 0 = ↑(if K ≤ j✝ then 0 else …) -/ simp_all
  generalize e : env D n r nK0 0 0 = o; unfold env at e; extract_lets u st sc at e
  --> o : ℕ;  u : ℕ → ℕ → ℕ;  st : ℕ → ℕ → ℕ → ℕ;  sc : ℕ → ℕ
  --> e : (if 0 = 0 then if ∑ z ∈ range 2, ∑ j ∈ range nK1, (st z j 2 - st z j 0) = 0 then lamd (min n 1) (sc 0) (sc 1) else 1024 else ∑ j ∈ range n, (0 + (env.s D n r 0 j + env.v D n r nK0 0 u nK0 (nK0 - j) + env.s D n r 1 (max n nK0)) - (env.s D n r 0 n + env.v D n r nK0 0 u nK0 (nK0 - n) + env.s D n r 1 (max j nK0) + 2 * ((nK0 + nK0 + 1) * (256 * nK0)) + 4194304))) = o
  --> ⊢ o = lamd (min n 1) (scr (WW η)) (scr (tr (WW η))) ∨ o = 1024
  rw [if_pos rfl] at e; split_ifs at e with h; swap; /-> h : ¬∑ z ∈ range 2, ∑ j ∈ range nK1, (st z j 2 - st z j 0) = 0;  e : 1024 = o -/ omega
  --> h : ∑ z ∈ range 2, ∑ j ∈ range nK1, (st z j 2 - st z j 0) = 0;  e : lamd (min n 1) (sc 0) (sc 1) = o
  have k z (hz : z < 2) j (hj : j ∈ range nK1) : st z j 0 = ⌊V (box nK0) (if z = 0 then WW η else tr (WW η)) 0 j⌋₊ := by
    have a {a x} {e : ℕ} (h : Apx a x e) : (a + 0 * e - e) / 1099511627776 ≤ ⌊x⌋₊ ∧ ⌊x⌋₊ ≤ (a + 2 * e - e) / 1099511627776 := by
      rw [← Nat.floor_div_eq_div (K := ℝ), ← Nat.floor_div_eq_div (K := ℝ), cast_ts, cast_ts, show ⌊x⌋₊ = ⌊max x 0⌋₊ by simp [Nat.floor_mono.map_max]]
      --> ⊢ ⌊max (↑(a + 0 * e) - ↑e) 0 / ↑1099511627776⌋₊ ≤ ⌊max x 0⌋₊ ∧ ⌊max x 0⌋₊ ≤ ⌊max (↑(a + 2 * e) - ↑e) 0 / ↑1099511627776⌋₊
      clear * - h; constructor <;> gcongr <;> push_cast <;> grind [Apx]
    have b : st z j 0 ≤ _ ∧ _ ≤ st z j 2 := a (x := V (box nK0) (if z = 0 then WW η else tr (WW η)) 0 j) (by
      --> ⊢ Apx (if z = 0 then env.v D n r nK0 0 u nK0 (nK0 - j) else env.v D n r nK0 0 u (nK0 - j) nK0) (V (box nK0) (if z = 0 then WW η else tr (WW η)) 0 j) ↑((nK0 + nK0 + 1) * (256 * nK0))
      split <;> simp only [V_tr, v] <;> exact apx_v (K := nK0) s (Nat.mod_lt _ nn) _ _ _)
    --> b : st z j 0 ≤ ⌊V (box nK0) (if z = 0 then WW η else tr (WW η)) 0 j⌋₊ ∧ ⌊V (box nK0) (if z = 0 then WW η else tr (WW η)) 0 j⌋₊ ≤ st z j 2
    have := sum_eq_zero_iff.1 (sum_eq_zero_iff.1 h z (mem_range.2 hz)) j hj; /-> this : st z j 2 - st z j 0 = 0 -/ omega
  left; subst e; /-> ⊢ lamd (min n 1) (sc 0) (sc 1) = lamd (min n 1) (scr (WW η)) (scr (tr (WW η))) -/ simp +contextual [sc, scr, k 0 nn, k 1 nn]
variable [Fact Facts]
lemma hit0 (hn : n < 700) (h : Ok n η x) (k : a ≤ 1099511627776 * x) (q) : casc D n r a q = 0 ∧ last D n r a = 0 := by
  obtain ⟨p, u, v⟩ := h; have l0 := LL0 n (WW η); have l1 := LL1 n (WW η); have m q : lev0 n q % 1024 < 1024 := by omega
  --> p : 0 ≤ x;  u : n = 0 → x < LL n (WW η)
  --> v : ∀ K < 1024, ∀ j < n, x < LL n (WW η) * (hK η K n - hK η K j);  l0 : 0 ≤ LL n (WW η)
  --> l1 : LL n (WW η) ≤ 1
  have b {y} (h : x < LL n (WW η) * y) := (pos_of_mul_pos_right (p.trans_lt h) l0).le
  --> b : ∀ {y : ℝ}, x < LL n (WW η) * y → 0 ≤ y
  constructor
  --> ⊢ casc D n r a q = 0
  · have this K (h : K < 1024) := env1 (a := a) s h hn fun j k => by nlinarith only [b (v K h j k), v K h j k, l1, ‹a ≤ _ * x›]
    --> this : ∀ K < 1024, env D n r K 1 a = 0
    induction q <;> rw [casc]; rfl; /-> a✝ : casc D n r a n✝ = 0  ⊢ (if n✝ + 1 = 0 then 0 else if env D n r (lev0 n (n✝ + 1) % 1024) 1 a = 0 then casc D n r a (n✝ + 1 - 1) else 1) = 0 -/ rwa [if_neg nn, if_pos (this _ (m _))]
  --> ⊢ last D n r a = 0
  have c {y} (h : x < LL n (WW η) * y) : (a * 1024 / env D n r nK0 0 0 : ℕ) ≤ 1099511627776 * y := by
    have e : LL n (WW η) ≤ env D n r nK0 0 0 / 1024 := by obtain e | e := env0 s <;> rw [e]; rfl; /-> e : env D n r nK0 0 0 = 1024  ⊢ LL n (WW η) ≤ ↑1024 / 1024 -/ simpa
    have := b h; refine Nat.cast_div_le.trans (div_le_of_le_mul₀ pz pz ?_); push_cast; /-> this : 0 ≤ y  ⊢ ↑a * 1024 ≤ 1099511627776 * y * ↑(env D n r nK0 0 0) -/ nlinarith
  delta last; dsimp only; split
  --> h✝ : n = 0  ⊢ a * 1024 / env D n r nK0 0 0 - 1099511627776 = 0
  · exact Nat.sub_eq_zero_of_le (mod_cast @c 1 (by simpa using u ‹_›))
  --> h✝ : ¬n = 0  ⊢ env D n r (lev0 n 0 % 1024) 1 (a * 1024 / env D n r nK0 0 0) = 0
  · exact env1 s (m _) hn fun j h => c (v _ (m _) j h)
end
def pt (n : ℕ) (y : Sq) : Wt × ℝ≥0 × ℝ≥0 := (fun c => y (pair c.1 c.2 + 2) * 48 / rat n c.1 c.2, y 0 * 48 / 13, y 1 * 48 / 13)
lemma mp_yy : MP yy law (iid (ex 1)) := (mp_map _ fun _ => mp_log).comp mp_uf
lemma mp_pt (n) : MP (pt n) (iid (ex 1)) ((PE n).prod ((ex (13 / 48)).prod (ex (13 / 48)))) :=
  mp_of_comp (((mp_cons _).comp (.prod (.id _) (mp_cons _))).comp ((measurePreserving_prodAssoc ..).comp Measure.measurePreserving_swap))
    (((mp_map _ fun c : ℕ × ℕ => @mp_scale (rat n c.1 c.2) (by unfold rat; positivity)).comp (mp_comp (fun _ => ex 1)
    (fun c : ℕ × ℕ => Nat.pair c.1 c.2) (by simp [Injective]) fun _ => rfl)).prod ((@mp_scale 13 nn).prod (@mp_scale 13 nn))) (fun _ => by simp [pt, cons, MeasurableEquiv.prodAssoc, pair, Nat.pair]; rfl) (by unfold pt; /-> ⊢ Measurable fun y => (fun c => y (pair c.1 c.2 + 2) * 48 / ↑(rat n c.1 c.2), y 0 * 48 / 13, y 1 * 48 / 13) -/ fun_prop)
variable [Fact Facts]
lemma trial1 (hn : n < 700) (g : ∀ j < 2097152, yy D j < 64) (hr : r < max n 1) (h : Hit n r (pt n (yy D))) : 1 ≤ trial D n := by
  have s r (h : r < max n 1) : Sim D n r (rot n r (pt n (yy D)).1) := fun i a j b => (apx_lg (g _ (by
    --> hr : r✝ < max n 1;  h✝ : Hit n r✝ (pt n (yy D));  h : r < max n 1;  i : ℕ;  a : i < 1030;  j : ℕ
    --> b : j < 1024  ⊢ pair i (shf n r i j) + 2 < 2097152
    have : shf n r i j < 1030 := by grind [shf]
    unfold pair; split <;> nlinarith))).div (by unfold rat; split_ifs <;> omega : 13 ≤ rat n i j) |> cast (by unfold smp; rw [show rat n i j = rat n i (shf n r i j) by grind [rat, shf]]; /-> hr : r✝ < max n 1;  h✝ : Hit n r✝ (pt n (yy D));  h : r < max n 1;  i : ℕ;  a : i < 1030;  j : ℕ;  b : j < 1024  ⊢ Apx (lg D (?m.60 r h i a j b) * 48 / rat n i (shf n r i j)) (↑(yy D (?m.60 r h i a j b)) * 48 / ↑(rat n i (shf n r i j))) 64 = Apx (lg D (pair i (shf n r i j) + 2) * 48 / rat n i (shf n r i j)) (↑(rot n r (pt n (yy D)).1 (i, j))) 64 -/ rfl)
  have a : Apx _ (pt n (yy D)).2.1 _ := (apx_lg (g 0 nn)).div le_rfl
  --> a : Apx (lg D 0 * 48 / 13) (↑(pt n (yy D)).2.1) 64
  have b : Apx _ (pt n (yy D)).2.2 _ := (apx_lg (g 1 nn)).div le_rfl
  --> b : Apx (lg D 1 * 48 / 13) (↑(pt n (yy D)).2.2) 64
  generalize pt _ _ = p at *; obtain ⟨η, x, y⟩ := p
  --> η : Wt;  x y : ℝ≥0;  h : Hit n r (η, x, y);  s : ∀ r < max n 1, Sim D n r (rot n r (η, x, y).1)
  --> a : Apx (lg D 0 * 48 / 13) (↑(η, x, y).2.1) 64;  b : Apx (lg D 1 * 48 / 13) (↑(η, x, y).2.2) 64
  have e i j : smq D n i j = smp D n 0 i j := by unfold smq; split_ifs with h; simp [smp, shf, pair, rat, h]; /-> h : ¬(i < 2 ∧ j < n ∧ i < j)  ⊢ smp D n 0 i j = smp D n 0 i j -/ rfl
  have e i j : trial.s D n i j = env.s D n 0 i j := by induction j <;> rw [trial.s, env.s] <;> simp [*]
  have u i j (h : i < 2 ∧ j < 1024 := by omega) := apx_s' (by convert s 0 (by omega); ext1; simp +contextual [rot, shf] : Sim D n 0 η) i j h
  --> u : ∀ (i j : ℕ), autoParam (i < 2 ∧ j < 1024) trial1._auto_1_14 → Apx (env.s D n 0 i j) (↑(SS η i j)) 65536
  have m {j} (h : j ≤ n) : env.s D n 0 1 j ≤ env.s D n 0 1 n := monotone_nat_of_le_succ (fun j => by simp [env.s.eq_1 _ _ _ _ (j + 1)]) h
  have q j (h : j ≤ n) : Apx (trial.q D n (j + 1)) (rmax 0 (walk η) (j + 1) + SS η 1 n) 200000 := by
    have z j (h : j ≤ n) : Apx (env.s D n 0 0 j + env.s D n 0 1 n - env.s D n 0 1 j) (walk η j + SS η 1 n) 200000 := by
      have := u 0 j; have := u 1 j; have := u 1 n; unfold Apx walk at *; push_cast [le_add_left (m h)]; constructor <;> linarith
    induction j with rw [trial.q, rmax]
    --> h : 0 ≤ n
    --> ⊢ Apx (if 0 + 1 = 0 then 0 else max (trial.q D n (0 + 1 - 1)) (trial.s D n 0 (0 + 1 - 1) + trial.s D n 1 n - trial.s D n 1 (0 + 1 - 1))) (max (rmax 0 (walk η) 0) (∑ k ∈ range (0 + 1), ↑(0 k) + walk η 0) + ↑(SS η 1 n)) 200000
    | zero => simpa [e, trial.q.eq_1 _ _ 0, rmax] using z 0 h
    --> ih : j ≤ n → Apx (trial.q D n (j + 1)) (rmax 0 (walk η) (j + 1) + ↑(SS η 1 n)) 200000;  h : j + 1 ≤ n
    --> ⊢ Apx (if j + 1 + 1 = 0 then 0 else max (trial.q D n (j + 1 + 1 - 1)) (trial.s D n 0 (j + 1 + 1 - 1) + trial.s D n 1 n - trial.s D n 1 (j + 1 + 1 - 1))) (max (rmax 0 (walk η) (j + 1)) (∑ k ∈ range (j + 1 + 1), ↑(0 k) + walk η (j + 1)) + ↑(SS η 1 n)) 200000
    | succ j ih => simpa [e, max_add_add_right] using (ih (by omega)).max (z _ h)
  replace q j (h : j ≤ n + 1 ∧ (j = 0 → n = 0) := by omega) : Apx (trial.q D n j) (rmax 0 (walk η) j + SS η 1 n) 200000 := by
    cases j; rw [trial.q, h.2 rfl]; simp [Apx, rmax, SS]; /-> h : n✝ + 1 ≤ n + 1 ∧ (n✝ + 1 = 0 → n = 0)  ⊢ Apx (trial.q D n (n✝ + 1)) (rmax 0 (walk η) (n✝ + 1) + ↑(SS η 1 n)) 200000 -/ exact q _ (by omega)
  obtain ⟨c, d⟩ := h.first hr; obtain ⟨h, k⟩ := h
  --> c : ↑x ≤ tot n η;  d : ∀ j < r, walk η j < rmax 0 (walk η) n - ↑x
  --> h : Ok n (rot n r (η, x, y).1) (↑(η, x, y).2.1 + (walk (η, x, y).1 r - rmax 0 (walk (η, x, y).1) n))
  --> k : tot n (η, x, y).1 - ↑(η, x, y).2.1 ≤ ↑(η, x, y).2.2
  have t : Apx (if n = 0 then 1099511627776 else env.s D n 0 0 n) (tot n η + SS η 1 n) 65536 := by
    unfold tot; split_ifs with h; simp [h, SS, Apx]; /-> h : ¬n = 0  ⊢ Apx (env.s D n 0 0 n) (walk η n + ↑(SS η 1 n)) 65536 -/ simpa [walk] using u 0 n
  have p := h.1; have := q n; have := q (r + 1); have := u 1 n; have := max_ge (walk η) r.lt_add_one
  --> p : 0 ≤ ↑(η, x, y).2.1 + (walk (η, x, y).1 r - rmax 0 (walk (η, x, y).1) n)
  --> this✝² : Apx (trial.q D n n) (rmax 0 (walk η) n + ↑(SS η 1 n)) 200000
  --> this✝¹ : Apx (trial.q D n (r + 1)) (rmax 0 (walk η) (r + 1) + ↑(SS η 1 n)) 200000
  --> this✝ : Apx (env.s D n 0 1 n) (↑(SS η 1 n)) 65536;  this : walk η r ≤ rmax 0 (walk η) (r + 1)
  have : rmax 0 (walk η) (r + 1) ≤ walk η r := le_of_forall_gt fun t _ => wmax_lt fun j _ => by
    --> t : ℝ;  x✝¹ : walk η r < t;  j : ℕ;  x✝ : j < max (r + 1) 1  ⊢ walk η j < t
    obtain rfl | h : j = r ∨ j < r := (by omega); assumption; linarith [d j h]
  delta trial; simp only [e]; generalize lg D 0 * 48 / 13 = A, lg D 1 * 48 / 13 = B, ite (n = 0) 1099511627776 _ = C at *
  --> A B C : ℕ;  a : Apx A (↑(η, x, y).2.1) 64;  b : Apx B (↑(η, x, y).2.2) 64
  --> t : Apx C (tot n η + ↑(SS η 1 n)) 65536
  --> ⊢ 1 ≤ if C + 1048576 < A + env.s D n 0 1 n ∨ A + env.s D n 0 1 n + B + 1048576 < C then 0 else ∑ x ∈ range (max n 1), if trial.q D n n ≤ A + trial.q D n (x + 1) + 1048576 ∧ (x = 0 ∨ A + trial.q D n x ≤ trial.q D n n + 1048576) then if (n = 0 ∨ casc D n x (A + trial.q D n (x + 1) - (trial.q D n n + 1048576)) 5 = 0) ∧ last D n x (A + trial.q D n (x + 1) - (trial.q D n n + 1048576)) = 0 then 1 else 0 else 0
  dsimp only [Apx] at *; rw [if_neg (by rintro (h | h) <;> rify at h <;> linarith)]
  --> s : ∀ r < max n 1, Sim D n r (rot n r η)
  --> u : ∀ (i j : ℕ), … → ↑(env.s D n 0 i j) ≤ 1099511627776 * ↑(SS η i j) + 65536 ∧ 1099511627776 * ↑(SS η i j) ≤ ↑(env.s D n 0 i j) + 65536
  --> q : ∀ (j : ℕ), … → ↑(trial.q D n j) ≤ 1099511627776 * (rmax 0 (walk η) j + ↑(SS η 1 n)) + 200000 ∧ 1099511627776 * (rmax 0 (walk η) j + ↑(SS η 1 n)) ≤ ↑(trial.q D n j) + 200000
  --> h : Ok n (rot n r η) (↑x + (walk η r - rmax 0 (walk η) n));  k : tot n η - ↑x ≤ ↑y
  --> p : 0 ≤ ↑x + (walk η r - rmax 0 (walk η) n)
  --> this✝³ : ↑(trial.q D n n) ≤ 1099511627776 * (rmax 0 (walk η) n + ↑(SS η 1 n)) + 200000 ∧ 1099511627776 * (rmax 0 (walk η) n + ↑(SS η 1 n)) ≤ ↑(trial.q D n n) + 200000
  --> this✝² : ↑(trial.q D n (r + 1)) ≤ 1099511627776 * … + 200000 ∧ 1099511627776 * (rmax 0 (walk η) (r + 1) + ↑(SS η 1 n)) ≤ ↑(trial.q D n (r + 1)) + 200000
  --> this✝¹ : ↑(env.s D n 0 1 n) ≤ 1099511627776 * ↑(SS η 1 n) + 65536 ∧ 1099511627776 * ↑(SS η 1 n) ≤ ↑(env.s D n 0 1 n) + 65536
  --> a : ↑A ≤ 1099511627776 * ↑x + 64 ∧ 1099511627776 * ↑x ≤ ↑A + 64
  --> b : ↑B ≤ 1099511627776 * ↑y + 64 ∧ 1099511627776 * ↑y ≤ ↑B + 64
  --> t : ↑C ≤ 1099511627776 * (tot n η + ↑(SS η 1 n)) + 65536 ∧ 1099511627776 * (tot n η + ↑(SS η 1 n)) ≤ ↑C + 65536
  --> ⊢ 1 ≤ ∑ x ∈ range (max n 1), if trial.q D n n ≤ A + trial.q D n (x + 1) + 1048576 ∧ (x = 0 ∨ A + trial.q D n x ≤ trial.q D n n + 1048576) then if (n = 0 ∨ casc D n x (A + trial.q D n (x + 1) - (trial.q D n n + 1048576)) 5 = 0) ∧ last D n x (A + trial.q D n (x + 1) - (trial.q D n n + 1048576)) = 0 then 1 else 0 else 0
  grw [← single_le_sum_of_canonicallyOrdered (mem_range.2 hr), if_pos]
  --> ⊢ 1 ≤ if (n = 0 ∨ casc D n r (A + trial.q D n (r + 1) - (trial.q D n n + 1048576)) 5 = 0) ∧ last D n r (A + trial.q D n (r + 1) - (trial.q D n n + 1048576)) = 0 then 1 else 0
  refine (if_pos (.imp_left .inr (hit0 (s r hr) hn h ?_ 5))).ge; rw [cast_ts]; push_cast; /-> ⊢ max (↑A + ↑(trial.q D n (r + 1)) - (↑(trial.q D n n) + 1048576)) 0 ≤ 1099511627776 * (↑x + (walk η r - rmax 0 (walk η) n)) -/ apply max_le <;> linarith
  --> ⊢ trial.q D n n ≤ A + trial.q D n (r + 1) + 1048576 ∧ (r = 0 ∨ A + trial.q D n r ≤ trial.q D n n + 1048576)
  · refine ⟨by rify; linarith, or_iff_not_imp_left.2 fun _ => ?_⟩
    --> x✝ : ¬r = 0  ⊢ A + trial.q D n r ≤ trial.q D n n + 1048576
    rify; /-> ⊢ ↑A + ↑(trial.q D n r) ≤ ↑(trial.q D n n) + 1048576 -/ linarith [q r, wmax_lt (n := r) fun j _ => d j (by omega)]
def Cq (c n : ℕ) (x : ℝ) := (c / TW : ℕ) ≤ 16384 * x ∧ 16384 * x ≤ (c % TW : ℕ) ∧ c % TW ≤ n * 1048576
lemma cq1 (z : uf D j ≠ 0) (h : yy D j < 64) : Cq (cqt (randint D j 16384)) 1 (yy D j) := by
  obtain ⟨p, q⟩ : 0 ≤ uf D j ∧ uf D j < 1 := ⟨Int.fract_nonneg _, Int.fract_lt_one _⟩
  have l := neg_nonneg.2 (Real.log_nonpos p q.le)
  --> l : 0 ≤ -Real.log (uf D j)
  obtain ⟨a, b⟩ := (Nat.floor_eq_iff pz).1 (randint_eq D j 16384).symm
  --> a : ↑(randint D j 16384) ≤ ↑16384 * uf D j;  b : ↑16384 * uf D j < ↑(randint D j 16384) + 1
  rw [yy, Real.coe_toNNReal _ l]; rw [yy, Real.toNNReal_lt_ofNat] at h; generalize randint D j _ = n, uf D j = u at *; push_cast at a b

  --> n : ℕ;  u : ℝ;  z : u ≠ 0;  h : -Real.log u < 64;  p : 0 ≤ u;  q : u < 1;  l : 0 ≤ -Real.log u
  --> a : ↑n ≤ 16384 * u;  b : 16384 * u < ↑n + 1  ⊢ Cq (cqt n) 1 (-Real.log u)
  have k (n : ℕ) (a : 1 ≤ n) (b : n ≤ 16384) : Apx (lgq n) (-(n / 16384 : ℝ).log) 1 := apx_flo (neg_nonneg.2 (Real.log_nonpos pz (by grw [b]; norm_num))) (by
    --> a✝ : ↑n✝ ≤ 16384 * u;  b✝ : 16384 * u < ↑n✝ + 1;  a : 1 ≤ n;  b : n ≤ 16384
    --> ⊢ -Real.log (↑n / 16384) < 64
    grw [← a, ← Real.log_inv, show (((1 : ℕ) : ℝ) / 16384)⁻¹ = 2 ^ 14 by norm_num, Real.log_pow, Real.log_two_lt_d9]; /-> ⊢ ↑14 * 0.6931471808 ≤ 64 -/ norm_num)
  have : n < 16384 := by rify; /-> ⊢ ↑n < 16384 -/ linarith
  have d := (k (n + 1) nn this).1
  --> d : ↑(lgq (n + 1)) ≤ 1099511627776 * -Real.log (↑(n + 1) / 16384) + 1
  have f z := @Real.log_le_log u ((n + 1) / 16384) z (by linarith)
  --> f : 0 < u → Real.log u ≤ Real.log ((↑n + 1) / 16384)
  obtain ⟨r, s, t⟩ : (cqt n / TW = 0 ∨ cqt n / TW * 67108864 + 1 ≤ lgq (n + 1)) ∧ (cqt n % TW = 1048576 ∨ 0 < n ∧ lgq n + 1 ≤ cqt n % TW * 67108864) ∧ cqt n % TW ≤ 1048576 := by
    unfold cqt; split <;> omega
  refine ⟨?_, ?_, t⟩
  --> ⊢ ↑(cqt n / 4294967296) ≤ 16384 * -Real.log u
  · generalize cqt n / TW = x at *; push_cast at d; /-> x : ℕ;  r : x = 0 ∨ x * 67108864 + 1 ≤ lgq (n + 1);  d : ↑(lgq (n + 1)) ≤ 1099511627776 * -Real.log ((↑n + 1) / 16384) + 1  ⊢ ↑x ≤ 16384 * -Real.log u -/ obtain r | r := r <;> rify at r <;> linarith [f pz]
  --> ⊢ 16384 * -Real.log u ≤ ↑(cqt n % 4294967296)
  · generalize cqt n % TW = x at *; obtain r | ⟨z, r⟩ := s <;> rify at r; /-> x : ℕ;  t : x ≤ 1048576;  r : ↑x = 1048576  ⊢ 16384 * -Real.log u ≤ ↑x -/ linarith
    --> x : ℕ;  t : x ≤ 1048576;  z : 0 < n;  r : ↑(lgq n) + 1 ≤ ↑x * 67108864  ⊢ 16384 * -Real.log u ≤ ↑x
    linarith [(k n z this.le).2, @Real.log_le_log (n / 16384) u pz (by linarith)]
set_option allowUnsafeReducibility true in
attribute [irreducible] cqt
lemma quick1 (o : ∀ j, uf D j ≠ 0) (hn : n < 700) (g : ∀ j < 2097152, yy D j < 64) (hr : r < max n 1) (h : Hit n r (pt n (yy D))) : 1 ≤ quick D n := by
  refine (trial1 hn g hr h).trans (if_pos (or_iff_not_imp_left.2 fun z => ?_)).ge
  --> z : ¬n = 0
  --> ⊢ 29 * (cqt (randint D 0 16384) / 4294967296) + 13 * (cqs D n 1 / 4294967296) ≤ 13 * (cqs D n 0 % 4294967296) ∧ 13 * (cqs D n 0 / 4294967296) ≤ 29 * (cqt (randint D 0 16384) % 4294967296 + cqt (randint D 1 16384) % 4294967296) + 13 * (cqs D n 1 % 4294967296)
  have s i (l : i < 2) : Cq (cqs D n i) n (∑ j ∈ range n, (yy D (pair i j + 2) : ℝ)) := by
    clear h hr z; induction n with
    --> hn : 0 < 700  ⊢ Cq (cqs D 0 i) 0 (∑ j ∈ range 0, ↑(yy D (pair i j + 2)))
    | zero => simp [Cq, cqs]
    | succ n ih =>
      --> ih : n < 700 → Cq (cqs D n i) n (∑ j ∈ range n, ↑(yy D (pair i j + 2)));  hn : n + 1 < 700
      --> ⊢ Cq (cqs D (n + 1) i) (n + 1) (∑ j ∈ range (n + 1), ↑(yy D (pair i j + 2)))
      obtain ⟨a, b, c⟩ := ih (by omega); obtain ⟨d, e, f⟩ := cq1 (o _) (g (pair i n + 2) (by clear * - hn l; unfold pair; /-> ⊢ (if i < n then n * n + i else i * i + i + n) + 2 < 2097152 -/ split <;> nlinarith))
      --> a : ↑(cqs D n i / 4294967296) ≤ 16384 * ∑ j ∈ range n, ↑(yy D (pair i j + 2))
      --> b : 16384 * ∑ j ∈ range n, ↑(yy D (pair i j + 2)) ≤ ↑(cqs D n i % 4294967296)
      --> c : cqs D n i % 4294967296 ≤ n * 1048576
      --> d : ↑(cqt (randint D (pair i n + 2) 16384) / 4294967296) ≤ 16384 * ↑(yy D (pair i n + 2))
      --> e : 16384 * ↑(yy D (pair i n + 2)) ≤ ↑(cqt (randint D (pair i n + 2) 16384) % 4294967296)
      --> f : cqt (randint D (pair i n + 2) 16384) % 4294967296 ≤ 1 * 1048576
      rw [cqs, sum_range_succ, sum_range_succ, ← cqs]; clear * - a b c d e f hn; generalize cqs D n i = x at a b c ⊢
      --> x : ℕ;  a : ↑(x / 4294967296) ≤ 16384 * ∑ j ∈ range n, ↑(yy D (pair i j + 2))
      --> b : 16384 * ∑ j ∈ range n, ↑(yy D (pair i j + 2)) ≤ ↑(x % 4294967296)
      --> c : x % 4294967296 ≤ n * 1048576
      --> ⊢ Cq (x + cqt (randint D (pair i n + 2) 16384)) (n + 1) (∑ x ∈ range n, ↑(yy D (pair i x + 2)) + ↑(yy D (pair i n + 2)))
      generalize cqt (randint D (pair i n + 2) 16384) = y at d e f ⊢
      --> y : ℕ;  d : ↑(y / 4294967296) ≤ 16384 * ↑(yy D (pair i n + 2))
      --> e : 16384 * ↑(yy D (pair i n + 2)) ≤ ↑(y % 4294967296);  f : y % 4294967296 ≤ 1 * 1048576
      --> ⊢ Cq (x + y) (n + 1) (∑ x ∈ range n, ↑(yy D (pair i x + 2)) + ↑(yy D (pair i n + 2)))
      have k : x % TW + y % TW < TW := by generalize x % TW = u, y % TW = v at *; rify at c f hn ⊢; /-> u v : ℕ;  b : 16384 * ∑ j ∈ range n, ↑(yy D (pair i j + 2)) ≤ ↑u;  e : 16384 * ↑(yy D (pair i n + 2)) ≤ ↑v;  c : ↑u ≤ ↑n * 1048576;  f : ↑v ≤ 1 * 1048576;  hn : ↑n + 1 < 700  ⊢ ↑u + ↑v < 4294967296 -/ linarith
      rw [Cq, Nat.add_div_eq_of_add_mod_lt k, Nat.add_mod_of_add_mod_lt k]; push_cast; /-> ⊢ ↑(x / 4294967296) + ↑(y / 4294967296) ≤ 16384 * … ∧ 16384 * (∑ x ∈ range n, ↑(yy D (pair i x + 2)) + ↑(yy D (pair i n + 2))) ≤ ↑(x % 4294967296) + ↑(y % 4294967296) ∧ x % 4294967296 + y % 4294967296 ≤ (n + 1) * 1048576 -/ exact ⟨by linarith, by linarith, (add_le_add c f).trans (add_mul ..).ge⟩
  have e i (l : i < 2) : (SS (pt n (yy D)).1 i n : ℝ) = (∑ j ∈ range n, (yy D (pair i j + 2) : ℝ)) * 48 / 29 := by
    simp +contextual [-mem_range, mem_range.1, SS, pt, rat, (by omega : i ≤ 1), sum_mul, sum_div]
  have c := (h.first hr).1; have d := h.2; change (pt n (yy D)).2.1 ≤ tot n (pt n (yy D)).1 at c; rw [tot, if_neg z, walk, e 0 nn, e 1 nn] at c d; simp only [pt] at c d; push_cast at c d
  --> d : (∑ j ∈ range n, ↑(yy D (pair 0 j + 2))) * 48 / 29 - (∑ j ∈ range n, ↑(yy D (pair 1 j + 2))) * 48 / 29 - ↑(yy D 0) * 48 / 13 ≤ ↑(yy D 1) * 48 / 13
  --> c : ↑(yy D 0) * 48 / 13 ≤ (∑ j ∈ range n, ↑(yy D (pair 0 j + 2))) * 48 / 29 - (∑ j ∈ range n, ↑(yy D (pair 1 j + 2))) * 48 / 29
  obtain ⟨_, _, -⟩ := s 0 nn; obtain ⟨_, _, -⟩ := s 1 nn; obtain ⟨_, _, -⟩ := cq1 (o _) (g 0 nn); obtain ⟨_, _, -⟩ := cq1 (o _) (g 1 nn)
  --> left✝⁷ : ↑(cqs D n 0 / 4294967296) ≤ 16384 * ∑ j ∈ range n, ↑(yy D (pair 0 j + 2))
  --> left✝⁶ : 16384 * ∑ j ∈ range n, ↑(yy D (pair 0 j + 2)) ≤ ↑(cqs D n 0 % 4294967296)
  --> left✝⁵ : ↑(cqs D n 1 / 4294967296) ≤ 16384 * ∑ j ∈ range n, ↑(yy D (pair 1 j + 2))
  --> left✝⁴ : 16384 * ∑ j ∈ range n, ↑(yy D (pair 1 j + 2)) ≤ ↑(cqs D n 1 % 4294967296)
  --> left✝³ : ↑(cqt (randint D 0 16384) / 4294967296) ≤ 16384 * ↑(yy D 0)
  --> left✝² : 16384 * ↑(yy D 0) ≤ ↑(cqt (randint D 0 16384) % 4294967296)
  --> left✝¹ : ↑(cqt (randint D 1 16384) / 4294967296) ≤ 16384 * ↑(yy D 1)
  --> left✝ : 16384 * ↑(yy D 1) ≤ ↑(cqt (randint D 1 16384) % 4294967296)
  constructor <;> rw [← Nat.cast_le (α := ℝ)] <;> push_cast <;> linarith
lemma Poi.mul {W m c} (h : Poi W m) (a : 0 < c) (b : c ≤ 1) (k : 0 ≤ m) : Poi (c * W ·) (c * m) := by
  obtain ⟨Z, p, q, r⟩ := h
  --> Z : Draw → ℝ;  p : Measurable Z;  q : ∀ (d : Draw), 0 ≤ Z d ∧ Z d ≤ W d
  --> r : ∀ u > 0, ∫⁻ (d : Draw), ofReal (exp (-(Z d * u))) ∂law ≤ ofReal (exp (-(m * u / (1 + u))))
  refine ⟨(c * Z ·), fp, by simpa [a], fun u h => ?_⟩
  --> u : ℝ;  h : u > 0
  --> ⊢ ∫⁻ (d : Draw), ofReal (exp (-((fun x => c * Z x) d * u))) ∂law ≤ ofReal (exp (-(c * m * u / (1 + u))))
  simp only [mul_comm c, mul_assoc]; grw [r _ pz]; gcongr; /-> ⊢ u * c ≤ u -/ nlinarith
theorem bracket : total / (reward + bnd) ≤ value ∧ value ≤ total / (reward - bnd) := by
  obtain ⟨u, _, _, t, L, c, -⟩ := fact 10
  --> u : 0 < mpar 0;  left✝¹ : 0 < mpar 1;  left✝ : 0 < mpar 2;  t : 0.92 ≤ tau + 1e-3;  L : nL < 700
  --> c : ∀ n < 700, 0 < ntr n ∧ cst n / ↑(ntr n) / 64 / mpar 0 ≤ 1
  let p n D := (∀ j, uf D j ≠ 0) ∧ (∀ j < 2097152, yy D j < 64) ∧ ∃ r < max n 1, Hit n r (pt n (yy D))
  let P n := law.real {D | p n D}
  let δ := 2097152 * exp (-64)
  have c0 n : 0 < cst n := by have := tt0 (n + 1); unfold cst; /-> this : 0 < tt (n + 1)  ⊢ 0 < (if n = 0 then mpar 1 * exp (13 / 48) else mpar 2 / tt (n + 1) ^ 2 * (672 / 841) ^ n / ↑n) * (48 / 13) -/ split <;> positivity
  have m := mp_yy.1; have m' := mp_uf.1
  --> m : Measurable yy;  m' : Measurable uf
  have k n : Poi (fun D => if n < 700 then cst n / ntr n / 64 / mpar 0 * ∑ i ∈ range (ntr n), (quick (part D i) n : ℝ) else 0)
      (if n < 700 then cst n * P n / 64 / mpar 0 else 0) := by
    split_ifs with h; swap; /-> h : ¬n < 700  ⊢ Poi (fun D => 0) 0 -/ exact ⟨0, fp, by simp, by simp⟩
    --> h : n < 700  ⊢ Poi (fun D => …) (cst n * P n / 64 / mpar 0)
    obtain ⟨a, b⟩ := c n h; have := (mp_pt n).1; have := c0 n
    --> a : 0 < ntr n;  b : cst n / ↑(ntr n) / 64 / mpar 0 ≤ 1;  this✝ : Measurable (pt n);  this : 0 < cst n
    convert (Poi.sum (fun _ => .event (W := (quick · n)) (p := p n) fp fun D => ⟨pz, fun ⟨o, a, _, b, c⟩ => mod_cast quick1 o h a b c⟩) (range (ntr n))).mul pz b pz using 1
    --> ⊢ cst n * P n / 64 / mpar 0 = cst n / ↑(ntr n) / 64 / mpar 0 * ∑ i ∈ range (ntr n), law.real {d | p n d}
    simp [P]; /-> ⊢ cst n * law.real {D | p n D} / 64 / mpar 0 = cst n / ↑(ntr n) / 64 / mpar 0 * (↑(ntr n) * law.real {D | p n D}) -/ field_simp
  obtain ⟨Z, a, b⟩ := (Poi.sum (fun _ => .sum k (range 700)) (range 64)).cert (mul_pos (by simp [par] : (0 : ℝ) < nP) (fact 4).2.1) (sum_nonneg' fun _ => sum_nonneg' fun n => ite_nonneg (by have := c0 n; positivity) le_rfl)
  --> Z : Draw → ℝ
  --> a : Cert law (↑nP * conf) Z (∑ i ∈ range 64, ∑ i ∈ range 700, if i < 700 then cst i * P i / 64 / mpar 0 else 0)
  --> b : ∀ (d : Draw), Z d ≤ (∑ i ∈ range 64, ∑ i_1 ∈ range 700, if i_1 < 700 then cst i_1 / ↑(ntr i_1) / 64 / mpar 0 * ∑ i_2 ∈ range (ntr i_1), ↑(quick (part (part (part d i) i_1) i_2) i_1) else 0) + (↑nP * conf + 1)
  simp only [sum_ite_of_true fun _ => mem_range.1] at a b
  --> a : Cert law (↑nP * conf) Z (∑ x ∈ range 64, ∑ x ∈ range 700, cst x * P x / 64 / mpar 0)
  --> b : ∀ (d : Draw), Z d ≤ ∑ x ∈ range 64, ∑ x_1 ∈ range 700, cst x_1 / ↑(ntr x_1) / 64 / mpar 0 * ∑ i ∈ range (ntr x_1), ↑(quick (part (part (part d x) x_1) i) x_1) + (↑nP * conf + 1)
  have m0 : 0 < mc0 := add_pos_of_nonneg_of_pos (sum_nonneg' fun n => mul_nonneg (c0 n).le pz) (mul_pos nn (c0 _))
  have d : Cert law (nP * conf) (mpar 0 * Z ·) (mpar 0 * _) := ⟨a.1, a.2.const_mul _, fun _ => mul_nonneg u.le (a.3 _), mul_nonneg u.le a.4, fun h => by
    --> h : 0 < mpar 0 * ∑ x ∈ range 64, ∑ x ∈ range 700, cst x * P x / 64 / mpar 0
    --> ⊢ ∫⁻ (x : Draw), ph (↑nP * conf) (mpar 0 * ∑ x ∈ range 64, ∑ x ∈ range 700, cst x * P x / 64 / mpar 0) (mpar 0 * Z x) ∂law ≤ 1
    simpa only [ph, ENNReal.ofReal_mul u.le, ENNReal.mul_div_mul_left _ _ (pz : ofReal (mpar 0) ≠ 0) nn] using a.5 (pos_of_mul_pos_right h u.le)⟩
  --> d : Cert law (↑nP * conf) (fun x => mpar 0 * Z x) (mpar 0 * ∑ x ∈ range 64, ∑ x ∈ range 700, cst x * P x / 64 / mpar 0)
  refine final (K := 1024) (d.add (.const a.1 m0.le)) (add_pos_of_nonneg_of_pos d.4 m0) (fun D => by grw [b, mcv]; push_cast; rfl) fun N h =>
    hbd (B := fun n => cst n * if n < 700 then P n + δ else 1) (fun n => mul_nonneg (c0 n).le pz) (fun n => ?_) h ?_
  --> N : ℕ;  h : N ≥ 1024;  n : ℕ
  --> ⊢ ofReal (wa n) * ∫⁻ (η : Wt), okv n η ∂PE 0 ≤ ofReal (cst n * if n < 700 then P n + δ else 1)
  · grw [hits, ENNReal.ofReal_mul (c0 n).le, ← ((mp_pt n).comp mp_yy).measure_preimage (measurableSet_setOf.2 fp).nullMeasurableSet]
    --> ⊢ ofReal (cst n) * law (pt n ∘ yy ⁻¹' {a | ∃ r < max n 1, Hit n r a}) ≤ ofReal (cst n) * ofReal (if n < 700 then P n + δ else 1)
    gcongr; split; swap; /-> h✝ : ¬n < 700  ⊢ law (pt n ∘ yy ⁻¹' {a | ∃ r < max n 1, Hit n r a}) ≤ ofReal 1 -/ simpa using prob_le_one
    --> h✝ : n < 700  ⊢ law (pt n ∘ yy ⁻¹' {a | ∃ r < max n 1, Hit n r a}) ≤ ofReal (P n + δ)
    trans law ({D | p n D} ∪ ⋃ j ∈ range 2097152, eval j ∘ yy ⁻¹' {x | (64 : ℝ) ≤ x})
    --> ⊢ … ≤ law ({D | p n D} ∪ ⋃ j ∈ range 2097152, eval j ∘ yy ⁻¹' {x | 64 ≤ ↑x})
    · have o j : ∀ᵐ D ∂law, uf D j ≠ 0 := ((measurePreserving_eval_infinitePi _ j).comp mp_uf).quasiMeasurePreserving.ae (UU.ae_ne 0)
      refine measure_mono_ae <| (ae_all_iff.2 o).mono fun D o h => or_iff_not_imp_right.2 fun k => ⟨o, ?_, h⟩; /-> D : Draw;  o : ∀ (i : ℕ), uf D i ≠ 0;  h : (pt n ∘ yy ⁻¹' {a | ∃ r < max n 1, Hit n r a}) D;  k : D ∉ ⋃ j ∈ range 2097152, eval j ∘ yy ⁻¹' {x | 64 ≤ ↑x}  ⊢ ∀ j < 2097152, yy D j < 64 -/ simpa [← NNReal.coe_lt_coe] using k
    --> ⊢ law ({D | p n D} ∪ ⋃ j ∈ range 2097152, eval j ∘ yy ⁻¹' {x | 64 ≤ ↑x}) ≤ ofReal (P n + δ)
    grw [measure_union_le, measure_biUnion_finset_le, sum_congr rfl fun j _ => (((measurePreserving_eval_infinitePi _ j).comp mp_yy).measure_preimage
      (measurableSet_setOf.2 fp).nullMeasurableSet).trans (@ex_tail 1 64 nn nn), ENNReal.ofReal_add pz pz]
    --> ⊢ law {D | p n D} + ∑ j ∈ range 2097152, ofReal (exp (-1 * 64)) ≤ ofReal (P n) + ofReal δ
    simp [P, δ]
  --> N : ℕ;  h : N ≥ 1024
  --> ⊢ (∑ n ∈ range N, cst n * if n < 700 then P n + δ else 1) ≤ mpar 0 * ∑ x ∈ range 64, ∑ x ∈ range 700, cst x * P x / 64 / mpar 0 + mc0
  obtain ⟨N, rfl⟩ := Nat.exists_eq_add_of_le (le_trans (nn : 700 ≤ 1024) h)
  --> h : 700 + N ≥ 1024  ⊢ (∑ n ∈ range (700 + N), …) ≤ …
  have g n (h : nL ≤ n) (_ : 0 < n) : cst (n + 1) ≤ 19 / 20 * cst n := by
    have := tt0 (n + 1); have t : 0.919 ≤ tau := by linarith
    --> this : 0 < tt (n + 1)
    rw [cst, cst, if_neg nn, if_neg pz, show tt (n + 1 + 1) = tt (n + 1) * tau by simp (disch := omega) [tt, Nat.sub_add_comm, pow_succ, mul_assoc], pow_succ _ n]
    --> ⊢ mpar 2 / (tt (n + 1) * tau) ^ 2 * ((672 / 841) ^ n * (672 / 841)) / ↑(n + 1) * (48 / 13) ≤ 19 / 20 * (mpar 2 / tt (n + 1) ^ 2 * (672 / 841) ^ n / ↑n * (48 / 13))
    grw [← t, ← (by simp : (n : ℝ) ≤ (n + 1 : ℕ))]; field_simp; /-> ⊢ 672 * 20 ≤ 0.919 ^ 2 * 841 * 19 -/ norm_num
  have : ∑ n ∈ range N, cst (700 + n) + 20 * cst (700 + N) ≤ 20 * cst 700 := by
    clear h; induction N with
    --> ⊢ ∑ n ∈ range 0, cst (700 + n) + 20 * cst (700 + 0) ≤ 20 * cst 700
    | zero => simp
    --> ih : ∑ n ∈ range N, cst (700 + n) + 20 * cst (700 + N) ≤ 20 * cst 700
    --> ⊢ ∑ n ∈ range (N + 1), cst (700 + n) + 20 * cst (700 + (N + 1)) ≤ 20 * cst 700
    | succ N ih => rw [sum_range_succ, ← add_assoc]; /-> ⊢ ∑ x ∈ range N, cst (700 + x) + cst (700 + N) + 20 * cst (700 + N + 1) ≤ 20 * cst 700 -/ linarith [g (700 + N) (by omega) pz]
  rw [sum_range_add, sum_const, card_range, nsmul_eq_mul, mc0]; have z := c0 (700 + N); generalize 700 = M at *
  --> M : ℕ;  L : nL < M;  c : ∀ n < M, 0 < ntr n ∧ cst n / ↑(ntr n) / 64 / mpar 0 ≤ 1
  --> k : ∀ (n : ℕ), Poi (fun D => if n < M then … else 0) (if n < M then cst n * P n / 64 / mpar 0 else 0)
  --> a : Cert law (↑nP * conf) Z (∑ x ∈ range 64, ∑ x ∈ range M, cst x * P x / 64 / mpar 0)
  --> b : ∀ (d : Draw), Z d ≤ ∑ x ∈ range 64, ∑ x_1 ∈ range M, … + (↑nP * conf + 1)
  --> d : Cert law (↑nP * conf) (fun x => mpar 0 * Z x) (mpar 0 * ∑ x ∈ range 64, ∑ x ∈ range M, cst x * P x / 64 / mpar 0)
  --> h : M + N ≥ 1024;  this : ∑ n ∈ range N, cst (M + n) + 20 * cst (M + N) ≤ 20 * cst M
  --> z : 0 < cst (M + N)
  --> ⊢ ((∑ x ∈ range M, cst x * if x < M then P x + δ else 1) + ∑ x ∈ range N, cst (M + x) * if M + x < M then P (M + x) + δ else 1) ≤ mpar 0 * (↑64 * ∑ x ∈ range M, cst x * P x / 64 / mpar 0) + (∑ n ∈ range M, cst n * (2097152 * exp (-64)) + 20 * cst M)
  simp +contextual [-mem_range, mem_range.1, ← sum_div, mul_add, sum_add_distrib, mul_div_cancel₀, u.ne', mul_left_comm (mpar 0)]; /-> ⊢ ∑ x ∈ range M, cst x * P x + ∑ x ∈ range M, cst x * δ + ∑ x ∈ range N, cst (M + x) ≤ ∑ x ∈ range M, cst x * P x + … -/ linarith

end SB
end
end

section -- S.Main

theorem both (h : Facts) : Lower (0.20284918462064586) ∧ Upper (0.20284918471858160) :=
  have := Fact.mk h
  ⟨(fact 11).2.2.2.1.trans SB.bracket.1, SB.bracket.2.trans (fact 11).2.2.2.2⟩

end

theorem main : Facts → Lower (0.20284918462064586) :=
  fun h => (both h).1
```

## Numerical facts for the upper bound

The proof assumes some finite numerical facts, as the proposition `Facts`, with their definitions in the namespace `Numerics`. They were checked in ball arithmetic by a generated program, which isn't shown.

Some assertions are random. `Passes d` says that those hold for a draw `d` of independent uniform numbers, whose law is `Chance.law`. Of them, `Facts` says only that they hold with probability above 10⁻⁹.

## Proof for the upper bound

What is the same as in the lower bound's proof, or nearly so, is left out.

```lean
-- Left out here: 674 repetitive declarations (Bm, meas, const, …, both).

theorem main : Facts → Upper (0.20284918471858160) :=
  fun h => (both h).2
```
